# A baryon held by a Y-shaped string: bounds proved in Lean

## Problem

I want a rigorous lower bound on the ground-state energy of three quarks joined by a Y-shaped string, the form of confinement that lattice QCD finds in baryons. The quarks are nonrelativistic, and each has a mass of 0.33 GeV. The potential is the string tension, 0.17 GeV², times the length of the shortest network that joins the three quarks, plus −0.25/r for each pair from the exchange of a gluon. The units have ħ = c = 1, and the energy leaves out the rest masses. Colour makes the state antisymmetric, and the spatial ground state is symmetric of its own accord, so no symmetry is imposed. The known value, from my own variational calculation with Laguerre functions of the three distances, is 1.59152885 GeV.

## Result

The exact value is 1.591528845319313831443565618742760600223713082074630739243597191951115608327951… The proved lower and upper bounds agree to 167 decimal places. The bounds differ by 3.0e-169 of the upper one. The known value quoted above is only approximate.

## The claim in Lean 4

```lean
import Mathlib

open MeasureTheory

abbrev Space := EuclideanSpace ℝ (Fin 3)

/-- The mass of each of the first two quarks, in GeV. -/
noncomputable def pairMass : ℝ := 0.33

/-- The mass of the third quark, in GeV. -/
noncomputable def thirdMass : ℝ := 0.33

/-- The string tension, in GeV². -/
noncomputable def tension : ℝ := 0.17

/-- The strength of each pair's Coulomb attraction. -/
noncomputable def coulomb : ℝ := 0.25

noncomputable def kinetic {N : ℕ} (mass : Fin N → ℝ) (ψ : (Fin N → Space) → ℝ)
    (x : Fin N → Space) : ℝ :=
  ∑ i, ∑ k, fderiv ℝ ψ x (Pi.single i (EuclideanSpace.single k 1)) ^ 2 / (2 * mass i)

/-- Every state of `N` moving particles with potential energy `V` has energy at least `E`. -/
def EnergyAtLeast (N : ℕ) (mass : Fin N → ℝ) (V : (Fin N → Space) → ℝ) (E : ℝ) : Prop :=
  ∀ ψ : (Fin N → Space) → ℝ, ContDiff ℝ (⊤ : ℕ∞) ψ → HasCompactSupport ψ →
    E * ∫ x, ψ x ^ 2 ≤ ∫ x, (kinetic mass ψ x + V x * ψ x ^ 2)

/-- The sum of a function of distance over all pairs of particles. -/
noncomputable def pairSum {N : ℕ} (v : ℝ → ℝ) (x : Fin N → Space) : ℝ :=
  ∑ i, ∑ j ∈ Finset.Iio i, v ‖x i - x j‖

/-- The total length of three strings from the quarks to a junction `y`, placed to make it least. -/
noncomputable def stringLength (x : Fin 3 → Space) : ℝ :=
  ⨅ y : Space, ∑ i, ‖x i - y‖

noncomputable def potential (x : Fin 3 → Space) : ℝ :=
  tension * stringLength x - pairSum (fun r => coulomb / r) x

def Claim (bound : ℝ) : Prop :=
  EnergyAtLeast 3 ![pairMass, pairMass, thirdMass] potential bound
```

## Numerical facts

These assertions were checked in ball arithmetic. The proof assumes them, as the proposition `Facts` about exact real numbers, with their definitions in the namespace `Numerics`. A body of `...` stands for an array in the certificate.

```python
# Written by solver/run.sh; solver/README.md gives the argument. Energies are in multiples of `unit`.
# The comment after an assertion is its name in Solution.lean.
bits = 768
unit = real(100) / 33
kp = real(1) / 2
kt = real(1) / 2
sig = real(561) / 10000
kap = real(33) / 400
upper = 1.591528845319313831443565…(178 characters) / unit
lower = 1.591528845319313831443565…(178 characters) / unit

def ang(n: Nat, a: Nat) -> Real:
    return (2 * real(a) + 1) / (2 * real(n)) * pi

def cn(n: Nat, a: Nat) -> Real:
    return (1 + cos(ang(n, a))) / 2

# PART 1. A separable operator below the Hamiltonian has its second eigenvalue above rho.
# The three radial problems j are for the pair, the third quark, and each of the other two distances.
def gp(i: Nat) -> Real: ...
def gq(j: Nat, i: Nat) -> Real: ...
def gc(j: Nat, m: Nat, i: Nat) -> Real: ...
def gn() -> Nat: ...
gam = gp(4)
rho = gq(0, 0) + gq(1, 0) + 2 * gq(2, 0) + gam

def gk(j: Nat) -> Real:
    return 2 * kp - 2 * gp(1) * (1 - gp(0)) ** 2 if j == 0 else kt + kp / 2 - gp(1) * (1 + gp(0)) ** 2 / 2 if j == 1 else gp(1)

def pl(j: Nat, m: Nat, z: Real) -> Real:
    return sum(gc(j, m, i) * (2 * z - 1) ** i for i in range(gn()))

def dpl(j: Nat, m: Nat, z: Real) -> Real:
    return sum(gc(j, m, i) * (i * (2 * z - 1) ** (i - 1) * 2) for i in range(gn()))

def ric(j: Nat, m: Nat, s: Real, d0: Real, d1: Real, wm: Real, w0: Real, z: Real) -> Real:
    n = pl(j, m, z)
    d = d0 + d1 * z
    return gk(j) * ((dpl(j, m, z) * d - n * d1) * z * (1 - z) ** 2 + 2 * n * d * (1 - z) - gq(j, 1) * z * (2 * s * n * d + n ** 2)) + d ** 2 * (wm * (1 - z) + w0 * gq(j, 1) * z)

def ground(j: Nat, wm: Real, w0: Real, w1: Real, z: Real) -> Real:
    return ric(j, 0, 0, 1, 0, wm, w0 - gq(j, 0), z) * (1 - z) + w1 * (gq(j, 1) * z) ** 2

def ineq(j: Nat, m: Nat, z: Real) -> Real:
    r = gq(j, 1) * z
    return ((ground(2, -kap, 0, -gp(2) / 2, z) if m == 0 else ric(2, 0, 0, 1, 0, -kap, -gp(3) - gq(2, 0), z)) if j == 2 else
            ric(j, 1, pl(j, 0, z), -gq(j, 3), 1, 0, -gam, z) if m == 0 else
            ric(j, 2, pl(j, 0, z), -gq(j, 4), 1, 0, -gam, z) if m == 1 else
            0 - pl(j, 2, z) if m == 2 else
            (gq(j, 5) - 3 * gq(j, 6)) * (1 - z) ** 2 - r ** 2 - 4 * gq(j, 7) * r * (1 - z) + 2 * pl(j, 0, z) * r * (gq(j, 6) * (1 - z) + gq(j, 7) * r) if m == 3 else
            ground(0, -kap, 0, sig / 2, z) if j == 0 else
            ground(1, 0, 0, sig + gp(2), z) if m == 4 else ground(1, 0, gp(3), sig, z))

def glo(j: Nat, m: Nat) -> Real:
    return gq(j, 2) if m == 1 or m == 2 else 0

def ghi(j: Nat, m: Nat) -> Real:
    return gq(j, 2) + 0.000000001 if m == 0 else 1

@table(2 * gn() + 5, 2 * gn() + 5)
def gcos(i: Nat, a: Nat) -> Real:
    return cos(i * ang(2 * gn() + 4 + 1, a))

# On one of 512 cells, the constant Chebyshev coefficient less the sizes of the others.
def margin(j: Nat, m: Nat, c: Nat) -> Real:
    n = 2 * gn() + 4
    @table(n + 1)
    def y(a: Nat) -> Real:
        return ineq(j, m, glo(j, m) + (ghi(j, m) - glo(j, m)) * (c + cn(n + 1, a)) / 512)
    def w(i: Nat) -> Real:
        return (real(1) if i == 0 else 2) / (n + 1) * sum(y(a) * gcos(i, a) for a in range(n + 1))
    return w(0) - sum(abs(w(i + 1)) for i in range(n))

assert all(0 <= margin(j, m, c) for j in range(3) for m in range(2 if j == 2 else 6) for c in range(512))  # margins
assert all(0 <= gk(j) and 0 < gq(j, 1) and 0 < gq(j, 2) and gq(j, 2) < 1 for j in range(3))  # radial
assert all(gq(j, 2) < gq(j, 3) and gq(j, 4) < gq(j, 2) and 0 < gq(j, 5) and 0 <= gq(j, 6) and 0 <= gq(j, 7) for j in range(2))  # nodal
assert 0 <= gam and 0 <= gp(2) and 0 <= gp(3) and gam <= 1.9 * (gk(0) / gq(0, 5) + gk(1) / gq(1, 5))  # angular
assert 0 < gn()  # order0

# PART 2. The trial function is a Tucker tensor on each patch (c, o). The class c is the rank of the side that faces the
# third quark, and o = 1 if the strings have a true junction. The axes x are 0: hyperradius, 1: ratio of sides, 2 + o: angle.
pz = 5
pt = 8
nc = 1
Rm = real(123)
Hm = real(3) / 1
km = real(1) / 2
def nodes(x: Nat) -> Nat: ...
def deg(x: Nat) -> Nat: ...
def rank(x: Nat) -> Nat: ...
def tau(x: Nat) -> Real: ...
def nj(c: Nat, o: Nat, k: Nat) -> Nat: ...
def ni(c: Nat, o: Nat, k: Nat, j: Nat) -> Nat: ...
K = rank(0)
RV = max(rank(2), rank(3))
RR = max(max(K, rank(1)), RV)
NV = max(nodes(2), nodes(3))
NA = max(max(nodes(0), nodes(1)), NV)
ND = max(max(deg(0), deg(1)), max(deg(2), deg(3))) + 2

def cl(j: Nat) -> Nat:
    return 0 if nc == 1 else j

def n1(c: Nat) -> Nat:
    return cl(1 if c == 0 else 0 if c == 1 else 2)

def n2(c: Nat) -> Nat:
    return cl(0 if c == 0 else 2 if c == 1 else 1)

def kk(c: Nat, i: Nat) -> Real:
    return kt if i == c else kp

def pw(x: Nat) -> Nat:
    return pz if x == 0 else pt if x == 1 else 1

def hc(y: Real) -> Real:
    return (exp(y) + exp(-y)) / 2

def reach(x: Nat) -> Real:
    return (1 + hc(tau(x))) / 2

# Unpacking many-digit numbers. The proof never looks inside theta, weight, pre or core.
def word(i: Nat) -> Nat: ...
def stepLow(n: Nat) -> Nat: ...
def stepHigh(n: Nat) -> Nat: ...
def start(i: Nat) -> Nat: ...
def rawBits(x: Nat, k: Nat) -> Nat: ...
def rough(x: Nat, k: Nat) -> Nat: ...
def scale(x: Nat, k: Nat) -> Nat: ...
def ns(c: Nat, o: Nat, k: Nat, j: Nat) -> Nat: ...
def turns() -> Nat: ...
def turnBits(l: Nat) -> Nat: ...
def roughest() -> Nat: ...

@table(start(10))
def width(n: Nat) -> Nat:
    return 0 if n == 0 else width(n - 1) + stepLow(n) + 256 * stepHigh(n) - 2176

@table(start(10))
def offset(n: Nat) -> Nat:
    return 0 if n == 0 else offset(n - 1) + width(n - 1)

def field(at: Nat, w: Nat) -> Nat:
    return (word(at // 32) + word(at // 32 + 1) * 4294967296) // 2 ** (at % 32) % 2 ** w

@table(2048)
def two(n: Nat) -> Real:
    return real(2) ** n

def big(n: Nat) -> Real:
    w = width(n) - 1
    return 0 if width(n) == 0 else (1 - 2 * real(field(offset(n), 1))) * (two(w) + sum(field(offset(n) + 1 + 32 * j, min(32, w - 32 * j)) * two(32 * j) for j in range((w + 31) // 32)))

# Nodes 0 and 1 are the ends of the interval, and the others are those of Gauss's rule.
def theta0(x: Nat, a: Nat) -> Real:
    return big(start(x) + 2 * min(a - 2, nodes(x) - 1 - a)) / two(832)

@table(4, NA)
def theta(x: Nat, a: Nat) -> Real:
    return theta0(x, a) if a - 2 <= nodes(x) - 1 - a else pi - theta0(x, a)

@table(4, NA)
def weight(x: Nat, a: Nat) -> Real:
    return 0 if a < 2 else big(start(x) + 2 * min(a - 2, nodes(x) - 1 - a) + 1) / two(832)

@table(4, RR, ND)
def raw(x: Nat, k: Nat, i: Nat) -> Real:
    return big(start(4 + x) + k * (deg(x) + 2) + i) / two(rawBits(x, k)) if k < rank(x) and i < deg(x) + 2 else 0

def rowSize(r: Nat) -> Nat:
    return ns(r // RV // K // 2, r // RV // K % 2, r // RV % K, r % RV)

@table(nc * 2 * K * RV)
def rowStart(r: Nat) -> Nat:
    return start(8) if r == 0 else rowStart(r - 1) + rowSize(r - 1)

def entry(c: Nat, o: Nat, k: Nat, j: Nat, i: Nat) -> Real:
    return big(rowStart(((c * 2 + o) * K + k) * RV + j) + i) if i < ns(c, o, k, j) else 0

def direct(c: Nat, o: Nat, k: Nat, j: Nat, i: Nat) -> Real:
    return entry(c, o, k, j, i) * two(128) / two(max(max(rough(0, k), rough(1, i)), rough(2 + o, j)) + scale(1, i) + scale(2 + o, j))

# With equal masses the outer patch is stored in a smaller basis, and continuity fixes its first row.
@table(rank(1), turns())
def turn(i: Nat, l: Nat) -> Real:
    return big(start(9) + i * turns() + l) * two(64) / two(scale(1, i) + turnBits(l))

@table(K, rank(2), turns())
def packed(k: Nat, j: Nat, l: Nat) -> Real:
    return entry(0, 0, k, j, l) * two(64) / two(max(max(rough(0, k), roughest()), rough(2, j)) + scale(2, j))

@table(K, rank(2), rank(1))
def outer(k: Nat, j: Nat, i: Nat) -> Real:
    return sum(turn(i, l) * packed(k, j, l) for l in range(ns(0, 0, k, j))) if nc == 1 and i < ni(0, 0, k, j) else 0

@table(nc, 2, K, RV, rank(1))
def core(c: Nat, o: Nat, k: Nat, j: Nat, i: Nat) -> Real:
    return (0 if ni(c, o, k, j) <= i else direct(c, o, k, j, i) if nc == 3 or o == 1 else outer(k, j, i) if 0 < j else
            sum(direct(0, 1, k, l, i) for l in range(rank(3))) - sum(outer(k, l, i) for l in range(rank(2))))

@table(4, NA)
def node(x: Nat, a: Nat) -> Real:
    return real(a) if a < 2 else (1 + cos(theta(x, a))) / 2

def cheb(d: Nat, i: Nat, y: Real) -> Real:
    return cos(i * y) if d == 0 else 2 * real(i) * sin(i * y) / sin(y) if d == 1 else 4 * real(i) * (cos(y) * sin(i * y) / sin(y) - i * cos(i * y)) / sin(y) ** 2

def Tf(x: Nat, d: Nat, a: Nat, i: Nat) -> Real:
    return ((-1) ** (i + d) if a == 0 else 1) * prod(2 * (real(i) ** 2 - real(l) ** 2) / (2 * real(l) + 1) for l in range(d)) if a < 2 else cheb(d, i, theta(x, a))

@table(4, 3, NA, ND)
def Tn(x: Nat, d: Nat, a: Nat, i: Nat) -> Real:
    return Tf(x, d, a, i) if a < nodes(x) and i < deg(x) + 2 else 0

def qe(x: Nat) -> Real: ...
def eps(x: Nat) -> Real:
    return qe(x) * (pw(x) * reach(x) ** (pw(x) - 1))

assert all(1 < nodes(x) for x in range(4))  # ends
assert all(0 <= weight(x, a) and (a < 2 or 0 < sin(theta(x, a))) for x in range(4) for a in range(nodes(x)))  # weights
assert all(0 <= qe(x) and sum(weight(x, a) for a in range(nodes(x))) <= 2 and 3 <= qe(x) * hc(2 * nodes(x) * tau(x)) and eps(x) <= 1 for x in range(4))  # rules
assert all(abs((1 / (1 - real(i) ** 2) if i % 2 == 0 else 0) - sum(weight(x, a) * Tf(x, 0, a, i) for a in range(nodes(x)))) <= qe(x) * hc(i * tau(x)) for x in range(4) for i in range(2 * nodes(x)))  # moments

# Gram-Schmidt on the stored radial functions. The short loops keep these sequential tables from starting threads.
@table(K, nodes(0))
def rawv(k: Nat, a: Nat) -> Real:
    return sqrt(weight(0, a) * pz * node(0, a) ** (4 * pz - 1)) * sum(raw(0, k, i) * Tn(0, 0, a, i) for i in range(deg(0) + 2))

@table(K, K)
def rawg(l: Nat, k: Nat) -> Real:
    return sum(rawv(l, a) * rawv(k, a) for a in range(nodes(0))) if l <= k else 0

@table(K, K)
def chol(l: Nat, k: Nat) -> Real:
    return rawg(l, k) - sum(chol(49 * p + 7 * q + r, l) * chol(49 * p + 7 * q + r, k) / chol(49 * p + 7 * q + r, 49 * p + 7 * q + r) if 49 * p + 7 * q + r < l else 0 for p in range(l // 49 + 1) for q in range(7) for r in range(7)) if l <= k else 0

@table(K, K)
def ratio(k: Nat, l: Nat) -> Real:
    return chol(l, k) / chol(l, l)

@table(K, deg(0) + 2)
def ortho(k: Nat, i: Nat) -> Real:
    return raw(0, k, i) - sum(ratio(k, 49 * p + 7 * q + r) * ortho(49 * p + 7 * q + r, i) if 49 * p + 7 * q + r < k else 0 for p in range(k // 49 + 1) for q in range(7) for r in range(7))

def pre(x: Nat, k: Nat, i: Nat) -> Real:
    return (ortho(k, i) / sqrt(chol(k, k)) if x == 0 else raw(x, k, i)) if k < rank(x) and i < deg(x) + 2 else 0

# Chebyshev coefficients. The radial functions have a double zero at the outer radius.
@table(4, RR, ND)
def cf(x: Nat, k: Nat, i: Nat) -> Real:
    return sum(pre(0, k, j + 2) * ((real(j) + 2) ** 2 - 1 if i == 0 else -(real(j) + 2) ** 2) for j in range(deg(0))) if x == 0 and i < 2 else pre(x, k, i)

@table(4, 3, NA, RR)
def plain(x: Nat, d: Nat, a: Nat, k: Nat) -> Real:
    return sum(cf(x, k, i) * Tn(x, d, a, i) for i in range(deg(x) + 2)) if a < nodes(x) else 0

def euler(p: Nat, d: Nat, f0: Real, f1: Real, f2: Real, y: Real) -> Real:
    return f0 if d == 0 else y * f1 / p if d == 1 else y * (y * f2 + f1) / real(p) ** 2

@table(4, 3, NA, RR)
def bas(x: Nat, d: Nat, a: Nat, k: Nat) -> Real:
    return euler(pw(x), d, plain(x, 0, a, k), plain(x, 1, a, k), plain(x, 2, a, k), node(x, a)) if x < 2 else plain(x, d, a, k)

def wiener(x: Nat, d: Nat, k: Nat, y: Real) -> Real:
    def f(e: Nat) -> Real:
        return sum(abs(cf(x, k, i)) * ((2 * real(i) ** 2) ** e * hc(i * y)) for i in range(deg(x) + 2))
    return euler(pw(x), d, f(0), f(1), f(2), (1 + hc(y)) / 2) if x < 2 else f(d)

@table(2, 4, 3, RR)
def nrm(w: Nat, x: Nat, d: Nat, k: Nat) -> Real:
    return wiener(x, d, k, 0 if w == 0 else tau(x))

@table(4, NA)
def wt(x: Nat, a: Nat) -> Real:
    return weight(x, a) * (pw(x) * node(x, a) ** (pw(x) - 1))

# The trial function is exactly continuous.
def edgeV(c: Nat, o: Nat, b: Nat, k: Nat, i: Nat) -> Real:
    return sum(core(c, o, k, j, i) * bas(2 + o, 0, b, j) if i < ni(c, o, k, j) else 0 for j in range(nj(c, o, k)))

def edgeT(c: Nat, o: Nat, k: Nat, j: Nat) -> Real:
    return sum(core(c, o, k, j, i) * bas(1, 0, 1, i) for i in range(ni(c, o, k, j))) if j < nj(c, o, k) else 0

assert all(nj(c, o, k) <= RR and all(ni(c, o, k, j) <= RR for j in range(nj(c, o, k))) for c in range(nc) for o in range(2) for k in range(K))  # sizes
assert all(edgeV(c, 1, 0, k, i) == edgeV(c, 0, 0, k, i) and (n2(c) == c or edgeV(n2(c), 1, 1, k, i) == edgeV(c, 1, 1, k, i)) for c in range(nc) for k in range(K) for i in range(RR))  # joinV
assert all(n1(c) == c or edgeT(n1(c), o, k, j) == edgeT(c, o, k, j) for c in range(nc) for o in range(2) for k in range(K) for j in range(RR))  # joinT

# PART 3. The radial functions are orthonormal, and the radial operators nearly preserve their span.
def radop(i: Nat, z: Real, f0: Real, f1: Real, f2: Real) -> Real:
    return sig * Rm ** 3 * z ** 3 * f0 if i == 0 else -kap * Rm * z * f0 if i == 1 else -upper * Rm ** 2 * z ** 2 * f0 - (kp ** 2 + 2 * kp * kt) * (4 * f1 + f2)

@table(3, K, nodes(0))
def Fv(i: Nat, k: Nat, a: Nat) -> Real:
    return radop(i, node(0, a) ** pz, bas(0, 0, a, k), bas(0, 1, a, k), bas(0, 2, a, k))

@table(K, nodes(0))
def wf(l: Nat, a: Nat) -> Real:
    return wt(0, a) * (node(0, a) ** pz) ** 3 * bas(0, 0, a, l)

@table(3, K, K)
def Mx(i: Nat, l: Nat, k: Nat) -> Real:
    return sum(wf(l, a) * Fv(i, k, a) for a in range(nodes(0)))

@table(3, K, nodes(0))
def rem(i: Nat, k: Nat, a: Nat) -> Real:
    return Fv(i, k, a) - sum(Mx(i, l, k) * bas(0, 0, a, l) for l in range(K))

ZB = reach(0) ** pz

@table(3, K)
def remB(i: Nat, k: Nat) -> Real:
    f0 = nrm(1, 0, 0, k)
    return (abs(sig * Rm ** 3) * ZB ** 3 * f0 if i == 0 else abs(-kap * Rm) * ZB * f0 if i == 1 else abs(-upper * Rm ** 2) * ZB ** 2 * f0 + abs(kp ** 2 + 2 * kp * kt) * (4 * nrm(1, 0, 1, k) + nrm(1, 0, 2, k))) + sum(abs(Mx(i, l, k)) * nrm(1, 0, 0, l) for l in range(K))

@table(K, K)
def Gx(l: Nat, k: Nat) -> Real:
    return sum(wf(l, a) * bas(0, 0, a, k) for a in range(nodes(0)))

def mk(k: Nat) -> Real: ...
def nu() -> Real: ...
assert 0 < K and 0 <= nu() and all(0 < mk(k) for k in range(K))  # signs
assert all(K * (abs(Gx(l, k) - (real(1) if l == k else 0)) + eps(0) * (ZB ** 3 * (nrm(1, 0, 0, l) * nrm(1, 0, 0, k)))) <= min(mk(l), 1) / 10 for l in range(K) for k in range(K))  # orth
assert all(K * (abs(Mx(i, l, k) - sum(Mx(i, j, k) * Gx(l, j) for j in range(K))) + eps(0) * (ZB ** 3 * (nrm(1, 0, 0, l) * remB(i, k)))) <= mk(l) * mk(k) / 24 for i in range(3) for l in range(K) for k in range(K))  # perp
assert show(sum((sum(wt(0, a) * ((node(0, a) ** pz) ** 3 * (rem(i, k, a) * rem(i, k, a))) for a in range(nodes(0))) + eps(0) * (ZB ** 3 * (remB(i, k) * remB(i, k)))) / mk(k) ** 2 for k in range(K) for i in range(3))) <= 1 / 280  # small
assert nu() * (sum(wt(0, a) * (node(0, a) ** pz * bas(0, 0, a, 0) ** 2) for a in range(nodes(0))) + eps(0) * (ZB * nrm(1, 0, 0, 0) ** 2)) <= 1  # low

# PART 4. The coefficients of the Hamiltonian are analytic. Each of five functions 1 / sqrt(Q) is near a polynomial P,
# and 1 - P² Q is small in a weighted sum of its Chebyshev coefficients.
def an(c: Nat, o: Nat, i: Nat) -> Nat: ...
def am(c: Nat, o: Nat, i: Nat) -> Nat: ...
def ac(c: Nat, o: Nat, i: Nat, j: Nat, l: Nat) -> Real: ...
def ath(c: Nat, o: Nat, i: Nat) -> Real: ...
def aB(c: Nat, o: Nat, i: Nat) -> Real: ...
def MA() -> Real: ...
def MB(k: Nat) -> Real: ...
def MG(k: Nat) -> Real: ...
TB = reach(1) ** pt

def xlf(o: Real, t: Real, v: Real) -> Real:
    return (o * v * (1 + o * t) - 1) / 2

def Cf(o: Real, t: Real, v: Real) -> Real:
    return 1 + t ** 2 + t - (2 * o - 1) * v * t * (1 + o * t)

def Hf(c: Nat, o: Real, t: Real, v: Real) -> Real:
    return kk(c, 0) * t ** 2 + kk(c, 1) + kk(c, 2) * Cf(o, t, v)

def Qf(c: Nat, o: Real, i: Nat, t: Real, v: Real, w: Real) -> Real:
    return Hf(c, o, t, v) if i == 0 else Cf(o, t, v) if i == 1 else 1 + o * t if i == 2 else 3 * (1 - xlf(o, t, v) ** 2) if i == 3 else 1 + t ** 2 + t * (3 * (1 - xlf(o, t, v) ** 2) * w - xlf(o, t, v))

def anorm(c: Nat, o: Nat, i: Nat) -> Real:
    return sum(max(sum(abs(ac(c, o, i, j, l)) * hc(l * tau(1)) for l in range(an(c, o, i))), sum(abs(ac(c, o, i, j, l)) for l in range(an(c, o, i))) * hc(j * tau(2 + o))) for j in range(am(c, o, i)))

def defect(c: Nat, o: Nat, i: Nat, n: Nat, m: Nat) -> Real:
    @table(n, n)
    def cs(a: Nat, l: Nat) -> Real:
        return cos(l * ang(n, a))
    @table(m, m)
    def cv(b: Nat, j: Nat) -> Real:
        return cos(j * ang(m, b))
    @table(n, am(c, o, i))
    def own(a: Nat, j: Nat) -> Real:
        return sum(ac(c, o, i, j, l) * cs(a, l) for l in range(an(c, o, i)))
    @table(n, am(c, o, 3) if i == 4 else 0)
    def area(a: Nat, j: Nat) -> Real:
        return sum(ac(c, o, 3, j, l) * cs(a, l) for l in range(an(c, o, 3)))
    @table(n, m)
    def y(a: Nat, b: Nat) -> Real:
        return 1 - sum(own(a, j) * cv(b, j) for j in range(am(c, o, i))) ** 2 * Qf(c, o, i, cn(n, a) ** pt, cn(m, b), sum(area(a, j) * cv(b, j) for j in range(am(c, o, 3))) if i == 4 else 0)
    @table(m, n)
    def half(j: Nat, a: Nat) -> Real:
        return (real(1) if j == 0 else 2) / m * sum(y(a, b) * cv(b, j) for b in range(m))
    @table(m, n)
    def whole(j: Nat, l: Nat) -> Real:
        return (real(1) if l == 0 else 2) / n * sum(half(j, a) * cs(a, l) for a in range(n))
    return sum(max(sum(abs(whole(j, l)) * hc(l * tau(1)) for l in range(n)), sum(abs(whole(j, l)) for l in range(n)) * hc(j * tau(2 + o))) for j in range(m))

def coBound(c: Nat, o: Nat) -> Real:
    V = reach(2 + o)
    J = 1 + o * TB
    X = (V * J + 1) / 2
    L = (o * V * J + 1) / 2
    Y4 = 4 * (1 + X ** 2)
    S = o * TB * V
    H = aB(c, o, 0) ** 2
    N = J * TB ** 2 * H ** 3
    W = (kk(c, 1) + kk(c, 2) + (kk(c, 0) + kk(c, 2)) * TB ** 2) * H ** 2
    return max(max(max(N * (1 + TB ** 2 + TB * (3 * (1 + L ** 2) * aB(c, o, 3) + L)) * aB(c, o, 4) * aB(c, o, 0), J * TB * (1 + TB + TB * aB(c, o, 1)) * H ** 2 * aB(c, o, 0)), max(N, J * H)),
               max(max(S * H, (S ** 2 + Y4) * H * aB(c, o, 2) ** 2), max(J * W, (kk(c, 2) * TB * Y4 * H + 4 * X) * H + S * (J * H * aB(c, o, 2) ** 2 + W))))

assert all(defect(c, o, i, 2 * an(c, o, i) + 3 * pt + (an(c, o, 3) if i == 4 else 0) + 1, 2 * am(c, o, i) + 2 + (am(c, o, 3) if i == 4 else 0) + 1) + (anorm(c, o, 4) ** 2 * TB * (3 * (1 + ((o * reach(2 + o) * (1 + o * TB) + 1) / 2) ** 2)) * (anorm(c, o, 3) * ath(c, o, 3)) if i == 4 else 0) <= ath(c, o, i) and ath(c, o, i) <= 1 / 4 and 0 < sum(ac(c, o, i, j, l) for j in range(am(c, o, i)) for l in range(an(c, o, i))) and anorm(c, o, i) * (1 + ath(c, o, i)) <= aB(c, o, i) for c in range(nc) for o in range(2) for i in range(5))  # atoms
assert all(coBound(c, o) <= MA() for c in range(nc) for o in range(2))  # coefficients

@table(2, nc, 2, 3, K, RV)
def rowB(w: Nat, c: Nat, o: Nat, d: Nat, k: Nat, j: Nat) -> Real:
    return sum(abs(core(c, o, k, j, i)) * nrm(w, 1, d, i) for i in range(ni(c, o, k, j)))

assert all(sum(max(rowB(1, c, o, d, k, j) * nrm(0, 2 + o, e, j), rowB(0, c, o, d, k, j) * nrm(1, 2 + o, e, j)) for j in range(nj(c, o, k))) <= (MG(k) if d + e == 0 else MB(k)) for c in range(nc) for o in range(2) for k in range(K) for d in range(3) for e in range(3 - d))  # fields

@table(K)
def MZ(l: Nat) -> Real:
    return sum(MA() * sum(abs(Mx(i, l, k)) * MG(k) for k in range(K)) for i in range(3)) + 6 * (MA() * MB(l))

# PART 5. The radial components of the trial function and its residual, at the nodes.
def cof(c: Nat, o: Real, i: Nat, t: Real, v: Real) -> Real:
    J = 1 + o * t
    S = o * t * v
    H = 1 / Hf(c, o, t, v)
    X = ((2 * o - 1) * v * J - 1) / 2
    Y4 = 4 * (1 - X ** 2)
    N = J * t ** 2 * H ** 3
    W = (kk(c, 1) + kk(c, 2) - (kk(c, 0) + kk(c, 2)) * t ** 2) * H ** 2
    return (N * sqrt(1 + t ** 2 + t * (sqrt(3 * (1 - xlf(o, t, v) ** 2)) - xlf(o, t, v))) * sqrt(H) if i == 0 else
            J * t * (1 + t + t * sqrt(1 / Cf(o, t, v))) * H ** 2 * sqrt(H) if i == 1 else N if i == 2 else J * H if i == 3 else
            -S * H if i == 4 else (S ** 2 + Y4) * H * (1 / J) if i == 5 else J * W if i == 6 else
            (2 * o - 1) * (kk(c, 2) * t * Y4 * H - 4 * X) * H - S * ((1 - o * t) * H * (1 / J) + W))

@table(nc, 2, nodes(1), NV, 8)
def cot(c: Nat, o: Nat, a: Nat, b: Nat, i: Nat) -> Real:
    return cof(c, o, i, node(1, a) ** pt, node(2 + o, b))

@table(nc, 2, 3, nodes(1), K, RV)
def st(c: Nat, o: Nat, d: Nat, a: Nat, k: Nat, j: Nat) -> Real:
    return sum(core(c, o, k, j, i) * bas(1, d, a, i) for i in range(ni(c, o, k, j)))

def fld(c: Nat, o: Nat, d: Nat, e: Nat, a: Nat, b: Nat, k: Nat) -> Real:
    return sum(st(c, o, d, a, k, j) * bas(2 + o, e, b, j) for j in range(nj(c, o, k)))

@table(nc, 2, nodes(1), NV, K)
def gt(c: Nat, o: Nat, a: Nat, b: Nat, k: Nat) -> Real:
    return fld(c, o, 0, 0, a, b, k) if b < nodes(2 + o) else 0

@table(nc, 2, nodes(1), NV, RV)
def beta0(c: Nat, o: Nat, a: Nat, b: Nat, j: Nat) -> Real:
    return cot(c, o, a, b, 5) * bas(2 + o, 2, b, j) + cot(c, o, a, b, 7) * bas(2 + o, 1, b, j)

@table(nc, 2, nodes(1), NV, RV)
def beta1(c: Nat, o: Nat, a: Nat, b: Nat, j: Nat) -> Real:
    return 2 * cot(c, o, a, b, 4) * bas(2 + o, 1, b, j) + cot(c, o, a, b, 6) * bas(2 + o, 0, b, j)

@table(nc, 2, nodes(1), NV, K)
def zt(c: Nat, o: Nat, a: Nat, b: Nat, l: Nat) -> Real:
    return (sum(cot(c, o, a, b, i) * sum(Mx(i, l, k) * gt(c, o, a, b, k) for k in range(K)) for i in range(3)) -
            (cot(c, o, a, b, 3) * fld(c, o, 2, 0, a, b, l) + sum(st(c, o, 1, a, l, j) * beta1(c, o, a, b, j) + st(c, o, 0, a, l, j) * beta0(c, o, a, b, j) for j in range(nj(c, o, l))))
            if b < nodes(2 + o) else 0)

def flux(c: Nat, o: Nat, i: Nat, a: Nat, b: Nat, k: Nat) -> Real:
    return cot(c, o, a, b, i) * fld(c, o, 1, 0, a, b, k) + cot(c, o, a, b, i + 1) * fld(c, o, 0, 1, a, b, k)

@table(nc, 2, NV, K)
def jumpT(c: Nat, o: Nat, b: Nat, k: Nat) -> Real:
    return (flux(c, o, 3, 1, b, k) + flux(n1(c), o, 3, 1, b, k)) / 2

@table(nc, nodes(1), K)
def jump0(c: Nat, a: Nat, k: Nat) -> Real:
    return -(flux(c, 0, 4, a, 0, k) + flux(c, 1, 4, a, 0, k)) / 2

@table(nc, nodes(1), K)
def jump1(c: Nat, a: Nat, k: Nat) -> Real:
    return (flux(c, 1, 4, a, 1, k) + flux(n2(c), 1, 4, a, 1, k)) / 2

# The item m is the inside of the patch, or one of three faces.
def gi(c: Nat, o: Nat, m: Nat, a: Nat, b: Nat, k: Nat) -> Real:
    return gt(c, o, a, b, k) if m == 0 else gt(c, o, 1, b, k) if m == 1 else gt(c, o, a, 0, k) if m == 2 else o * gt(c, o, a, 1, k)

def zi(c: Nat, o: Nat, m: Nat, a: Nat, b: Nat, k: Nat) -> Real:
    return zt(c, o, a, b, k) if m == 0 else jumpT(c, o, b, k) if m == 1 else jump0(c, a, k) if m == 2 else o * jump1(c, a, k)

def eps2(o: Nat) -> Real:
    return eps(1) + 2 * eps(2 + o)

@table(nc, 2, 4, nodes(1))
def enRow(c: Nat, o: Nat, m: Nat, a: Nat) -> Real:
    return sum(wt(2 + o, b) * sum(gi(c, o, m, a, b, k) * zi(c, o, m, a, b, k) for k in range(K)) for b in range(nodes(2 + o)))

@table(nc, 2, 4, nodes(1))
def erRow(c: Nat, o: Nat, m: Nat, a: Nat) -> Real:
    return sum(wt(2 + o, b) * sum(zi(c, o, m, a, b, k) ** 2 + (mk(k) * gi(c, o, m, a, b, k)) ** 2 for k in range(K)) for b in range(nodes(2 + o)))

def en(c: Nat, o: Nat, m: Nat) -> Real:
    return sum(wt(1, a) * enRow(c, o, m, a) for a in range(nodes(1)))

def er(c: Nat, o: Nat, m: Nat) -> Real:
    return sum(wt(1, a) * erRow(c, o, m, a) for a in range(nodes(1))) + eps2(o) * sum(MZ(k) ** 2 + (abs(mk(k)) * MG(k)) ** 2 for k in range(K))

def doubt(c: Nat, o: Nat, m: Nat) -> Real:
    return er(c, o, m) + eps2(o) * sum(MG(k) * MZ(k) for k in range(K))

def mass(c: Nat, o: Nat) -> Real:
    return nu() * (0.9 * (sum(wt(1, a) * sum(wt(2 + o, b) * (cot(c, o, a, b, 2) * gt(c, o, a, b, 0) ** 2) for b in range(nodes(2 + o))) for a in range(nodes(1))) - eps2(o) * (MA() * MG(0) ** 2)) - er(c, o, 0))

# PART 6. Temple's inequality.
totalE = show(2 * sum(en(cl(j), o, m) for j in range(3) for o in range(2) for m in range(4)))
totalR = show(2 * sum((real(1) if m == 0 else 16) * (1.4 * er(cl(j), o, m)) for j in range(3) for o in range(2) for m in range(4)))
totalD = show(2 * sum(doubt(cl(j), o, m) for j in range(3) for o in range(2) for m in range(4)))
totalN = show(2 * sum(mass(cl(j), o) for j in range(3) for o in range(2)))
def stiff() -> Real: ...
assert upper < rho and 0 <= stiff() and 2 * upper + 12 * kap ** 2 / km <= stiff() * (rho - upper) and 0 <= upper - lower and 100 * (upper - lower) <= rho - upper  # order
assert totalE + totalD < 0  # below
assert show(1.1 * ((2.475 * Hm ** 2 / km + Hm / 8) * (2 + stiff()) * totalR / 0.9 + (totalD - totalE))) <= show((upper - lower) * (Rm ** 2 * totalN))  # temple
```

The certificate's arrays, by value or by size: word: 4758981; stepLow: 2020182; stepHigh: 2020182; start = [1, 813, 1247, 1345, 1541, 110087, 172339, 177583, 195093, 2002328, 2020182]; rawBits: 4 × 158; rough: 4 × 158; scale: 4 × 158; nodes = [813, 436, 100, 197]; deg = [685, 392, 90, 168]; rank = [158, 158, 57, 103]; tau = [0.3243554517837619, 0.5620920041451951, 2.496781049529892, 1.2483905247649458]; nj: 1 × 2 × 158; ni: 1 × 2 × 158 × 103; ns: 1 × 2 × 158 × 103; turnBits: 113; turns = 113; roughest = 307; qe = [2e-228, 7.723540429186298e-212, 1.7701189609384163e-212, 2.149516021312297e-211]; mk: 158; nu = 0.0005631665893843853; an = [[[36, 18, 1, 1, 11], [30, 22, 8, 267, 21]]]; am = [[[6, 20, 1, 1, 1], [4, 44, 1, 125, 15]]]; ac: 1 × 2 × 5 × 125 × 267; ath: 1 × 2 × 5; aB: 1 × 2 × 5; MA = 1274077.0157643235; MB: 158; MG: 158; stiff = 16.772472022989547; gp = [0.3624038415967899, 0.11358771457970326, 0.0, 0.0, 0.14538620493011153]; gq: 3 × 8; gc: 3 × 3 × 16; gn = 16.

The calls to `show` printed:

```text
[0.002827852419148396763461436 +/- 8.46e-29]
[-2.716169004963065836249389e-172 +/- 4.11e-197]
[3.757167904596050225654353e-172 +/- 2.00e-197]
[2.524444132376499134523181e-172 +/- 3.99e-198]
[0.0001629028036030397424926363 +/- 8.89e-30]
[3.878522418200424317039097e-169 +/- 4.49e-194]
[3.890922173573381337150423e-169 +/- 3.48e-194]
```

## Proof

Comments that start with `-->` or `/->` are Lean's own output: what is new in the first goal and its hypotheses before the next tactic, apart from very long entries. In them, … is a subterm that hasn't changed since that goal or hypothesis was last shown.

```lean
lemma Facts.margins (h : Facts) : (∀ «j» : ℕ, «j» < (3 : ℕ) → (∀ «m» : ℕ, «m» < (if («j» = (2 : ℕ)) then (2 : ℕ) else (6 : ℕ)) → (∀ «c» : ℕ, «c» < (512 : ℕ) → ((0 : ℝ) ≤ (Numerics.«margin» «j» «m» «c»))))) := h.1
lemma Facts.radial (h : Facts) : (∀ «j» : ℕ, «j» < (3 : ℕ) → (((0 : ℝ) ≤ (Numerics.«gk» «j»)) ∧ (((0 : ℝ) < (Numerics.«gq» «j» (1 : ℕ))) ∧ (((0 : ℝ) < (Numerics.«gq» «j» (2 : ℕ))) ∧ ((Numerics.«gq» «j» (2 : ℕ)) < (1 : ℝ)))))) := h.2.1
lemma Facts.nodal (h : Facts) : (∀ «j» : ℕ, «j» < (2 : ℕ) → (((Numerics.«gq» «j» (2 : ℕ)) < (Numerics.«gq» «j» (3 : ℕ))) ∧ (((Numerics.«gq» «j» (4 : ℕ)) < (Numerics.«gq» «j» (2 : ℕ))) ∧ (((0 : ℝ) < (Numerics.«gq» «j» (5 : ℕ))) ∧ (((0 : ℝ) ≤ (Numerics.«gq» «j» (6 : ℕ))) ∧ ((0 : ℝ) ≤ (Numerics.«gq» «j» (7 : ℕ)))))))) := h.2.2.1
lemma Facts.angular (h : Facts) : (((0 : ℝ) ≤ Numerics.«gam») ∧ (((0 : ℝ) ≤ (Numerics.«gp» (2 : ℕ))) ∧ (((0 : ℝ) ≤ (Numerics.«gp» (3 : ℕ))) ∧ (Numerics.«gam» ≤ ((1.9 : ℝ) * (((Numerics.«gk» (0 : ℕ)) / (Numerics.«gq» (0 : ℕ) (5 : ℕ))) + ((Numerics.«gk» (1 : ℕ)) / (Numerics.«gq» (1 : ℕ) (5 : ℕ))))))))) := h.2.2.2.1
lemma Facts.order0 (h : Facts) : ((0 : ℕ) < (Numerics.«gn»)) := h.2.2.2.2.1

-- Left out here: 16 repetitive declarations (ends, weights, rules, …, order).
lemma Facts.below (h : Facts) : ((Numerics.«totalE» + Numerics.«totalD») < (0 : ℝ)) := h.2.2.2.2.2.2.2.2.2.2.2.2.2.2.2.2.2.2.2.2.2.1
lemma Facts.temple (h : Facts) : ((((1.1 : ℝ) * ((((((((2.475 : ℝ) * (Numerics.«Hm» ^ (2 : ℕ))) / Numerics.«km») + (Numerics.«Hm» / (8 : ℝ))) * ((2 : ℝ) + (Numerics.«stiff»))) * Numerics.«totalR») / (0.9 : ℝ)) + (Numerics.«totalD» - Numerics.«totalE»)))) ≤ (((Numerics.«upper» - Numerics.«lower») * ((Numerics.«Rm» ^ (2 : ℕ)) * Numerics.«totalN»)))) := h.2.2.2.2.2.2.2.2.2.2.2.2.2.2.2.2.2.2.2.2.2.2.1

/-! The space of triangles, in the squares of their sides, and the density of smooth functions. -/
noncomputable section
namespace Y
open MeasureTheory Set Filter Topology
open scoped Convolution

abbrev V3 := Fin 3 → ℝ
def cone : Set V3 := {G | 0 < G 0 ∧ (G 0 + G 1 - G 2) ^ 2 < 4 * G 0 * G 1}
lemma cone_open : IsOpen cone :=
  (isOpen_lt continuous_const (continuous_apply 0)).inter
    (isOpen_lt (f := fun G : V3 => (G 0 + G 1 - G 2) ^ 2) (by fun_prop) (by fun_prop))
lemma cone_pos {G : V3} (h : G ∈ cone) (i : Fin 3) : 0 < G i := by
  obtain ⟨a, b⟩ := h
  --> a : 0 < G 0;  b : (G 0 + G 1 - G 2) ^ 2 < 4 * G 0 * G 1
  have h1 : 0 < G 1 := by by_contra! c; /-> c : G 1 ≤ 0  ⊢ False -/ nlinarith [sq_nonneg (G 0 + G 1 - G 2)]
  have h2 : 0 < G 2 := by by_contra! c; /-> c : G 2 ≤ 0  ⊢ False -/ nlinarith [sq_nonneg (G 0 + G 2 - G 1)]
  fin_cases i <;> assumption
abbrev mu : Measure V3 := volume.restrict cone
lemma ae_cone : ∀ᵐ G ∂mu, G ∈ cone := ae_restrict_mem cone_open.measurableSet

def Kin (k G a b : V3) : ℝ :=
  k 0 * (4 * G 1 * a 1 * b 1 + 4 * G 2 * a 2 * b 2 + 2 * (G 1 + G 2 - G 0) * (a 1 * b 2 + a 2 * b 1)) +
  k 1 * (4 * G 0 * a 0 * b 0 + 4 * G 2 * a 2 * b 2 + 2 * (G 0 + G 2 - G 1) * (a 0 * b 2 + a 2 * b 0)) +
  k 2 * (4 * G 1 * a 1 * b 1 + 4 * G 0 * a 0 * b 0 + 2 * (G 1 + G 0 - G 2) * (a 1 * b 0 + a 0 * b 1))
def grad (f : V3 → ℝ) (G : V3) : V3 := fun i => fderiv ℝ f G (Pi.single i 1)
@[fun_prop] lemma grad_meas (f : V3 → ℝ) : Measurable (grad f) :=
  measurable_pi_lambda _ fun _ => measurable_fderiv_apply_const ℝ f _
lemma grad_cont {f : V3 → ℝ} (h : ContDiff ℝ 1 f) : Continuous (grad f) :=
  continuous_pi fun _ => (h.continuous_fderiv one_ne_zero).clm_apply continuous_const
lemma fderiv_grad (f : V3 → ℝ) (G w : V3) :
    fderiv ℝ f G w = grad f G 0 * w 0 + grad f G 1 * w 1 + grad f G 2 * w 2 := by
  have : w = w 0 • Pi.single 0 1 + w 1 • Pi.single 1 1 + w 2 • Pi.single 2 1 := by
    ext i; fin_cases i <;> simp
  conv_lhs => rw [this]
  simp only [map_add, map_smul, grad, smul_eq_mul]; ring
lemma chain {f : V3 → ℝ} {a b c : ℝ → ℝ} {a' b' c' x : ℝ} (hf : DifferentiableAt ℝ f ![a x, b x, c x])
    (ha : HasDerivAt a a' x) (hb : HasDerivAt b b' x) (hc : HasDerivAt c c' x) :
    HasDerivAt (fun x => f ![a x, b x, c x])
      (grad f ![a x, b x, c x] 0 * a' + grad f ![a x, b x, c x] 1 * b' + grad f ![a x, b x, c x] 2 * c') x := by
  have h : HasDerivAt (fun x => ![a x, b x, c x]) ![a', b', c'] x :=
    hasDerivAt_pi.2 fun i => by fin_cases i <;> simpa
  exact (hf.hasFDerivAt.comp_hasDerivAt x h).congr_deriv (fderiv_grad ..)

lemma quad_nonneg {A B m : ℝ} (hA : 0 < A) (h : m ^ 2 ≤ 4 * A * B) (x y : ℝ) :
    0 ≤ 4 * A * x * x + 4 * B * y * y + 2 * m * (x * y + y * x) := by
  refine nonneg_of_mul_nonneg_right ?_ hA
  --> ⊢ 0 ≤ A * (4 * A * x * x + 4 * B * y * y + 2 * m * (x * y + y * x))
  nlinarith [sq_nonneg (2 * A * x + m * y), mul_nonneg (sub_nonneg.2 h) (sq_nonneg y)]
lemma Kin_nonneg {k G : V3} (hk : ∀ i, 0 ≤ k i) (h : G ∈ cone) (a : V3) : 0 ≤ Kin k G a a := by
  have := h.2
  --> this : (G 0 + G 1 - G 2) ^ 2 < 4 * G 0 * G 1
  refine add_nonneg (add_nonneg ?_ ?_) ?_ <;>
    exact mul_nonneg (hk _) (quad_nonneg (cone_pos h _) (by nlinarith) _ _)

def TT (k : V3) (f g : V3 → ℝ) : ℝ := ∫ G, Kin k G (grad f G) (grad g G) ∂mu
def PP (V f g : V3 → ℝ) : ℝ := ∫ G, V G * (f G * g G) ∂mu
def NN (f : V3 → ℝ) : ℝ := PP (fun _ => 1) f f
def QQ (k : V3) (V f g : V3 → ℝ) : ℝ := TT k f g + PP V f g
def Lip (f : V3 → ℝ) : Prop := (∃ K, LipschitzWith K f) ∧ HasCompactSupport f
def Sm (f : V3 → ℝ) : Prop := ContDiff ℝ (⊤ : ℕ∞) f ∧ HasCompactSupport f
variable {f g V W : V3 → ℝ} {k : V3}
lemma Sm.c1 (h : Sm f) : ContDiff ℝ 1 f := h.1.of_le (by simp)
lemma Sm.lip (h : Sm f) : Lip f := ⟨h.c1.lipschitzWith_of_hasCompactSupport h.2 one_ne_zero, h.2⟩
lemma Lip.cont (h : Lip f) : Continuous f := h.1.choose_spec.continuous
lemma Lip.comb (hf : Lip f) (hg : Lip g) (b : ℝ) : Lip fun G => f G + b * g G :=
  ⟨⟨_, hf.1.choose_spec.add ((lipschitzWith_smul b).comp hg.1.choose_spec)⟩, hf.2.add hg.2.mul_left⟩
lemma Sm.comb (hf : Sm f) (hg : Sm g) (b : ℝ) : Sm fun G => f G + b * g G :=
  ⟨hf.1.add (contDiff_const.mul hg.1), hf.2.add hg.2.mul_left⟩
lemma NN_nonneg (f : V3 → ℝ) : 0 ≤ NN f := integral_nonneg fun G => by simpa using mul_self_nonneg (f G)

def Bd (C : ℝ) (f : V3 → ℝ) : Prop :=
  Continuous f ∧ (∀ G, |f G| ≤ C) ∧ (∀ G, ‖grad f G‖ ≤ C) ∧ ∀ G, C < ‖G‖ → f G = 0
lemma grad_zero {C : ℝ} (h : ∀ G, C < ‖G‖ → f G = 0) {G : V3} (hG : C < ‖G‖) : grad f G = 0 := by
  have : f =ᶠ[𝓝 G] fun _ => 0 := ((isOpen_lt continuous_const continuous_norm).eventually_mem hG).mono h
  --> this : f =ᶠ[𝓝 G] fun x => 0
  ext i; /-> i : Fin 3  ⊢ grad f G i = 0 i -/ simp [grad, this.fderiv_eq]
lemma grad_le {K : NNReal} (h : LipschitzWith K f) (G : V3) (i : Fin 3) : ‖grad f G i‖ ≤ K := by
  simpa [grad, Pi.norm_single] using (fderiv ℝ f G).le_of_opNorm_le (norm_fderiv_le_of_lipschitz ℝ h) (Pi.single i 1)
lemma Bd.mono {C D : ℝ} (h : Bd C f) (l : C ≤ D) : Bd D f :=
  ⟨h.1, fun G => (h.2.1 G).trans l, fun G => (h.2.2.1 G).trans l, fun G hG => h.2.2.2 G (l.trans_lt hG)⟩
lemma Lip.bd (h : Lip f) : ∃ C, Bd C f := by
  obtain ⟨K, hK⟩ := h.1
  --> K : NNReal;  hK : LipschitzWith K f
  obtain ⟨A, hA⟩ := h.2.exists_bound_of_continuous h.cont
  --> A : ℝ;  hA : ∀ (x : V3), ‖f x‖ ≤ A
  obtain ⟨R, -, hR⟩ := h.2.exists_pos_le_norm
  --> R : ℝ;  hR : ∀ (x : V3), R ≤ ‖x‖ → f x = 0
  exact ⟨max A (max K R), h.cont, fun G => le_max_of_le_left (hA G),
    fun G => le_max_of_le_right (le_max_of_le_left ((pi_norm_le_iff_of_nonempty _).2 (grad_le hK G))),
    fun G hG => hR G (by simp at hG; /-> G : V3;  hG : A < ‖G‖ ∧ ↑K < ‖G‖ ∧ R < ‖G‖  ⊢ R ≤ ‖G‖ -/ exact hG.2.2.le)⟩
lemma domT (k : V3) (C : ℝ) : ∃ b : V3 → ℝ, Integrable b mu ∧
    ∀ f g, Bd C f → Bd C g → ∀ G, ‖Kin k G (grad f G) (grad g G)‖ ≤ b G := by
  obtain ⟨M, hM⟩ := (isCompact_closedBall (0 : V3 × V3 × V3) C).exists_bound_of_continuousOn
    (f := fun p => Kin k p.1 p.2.1 p.2.2) (Continuous.continuousOn (by unfold Kin; fun_prop))
  --> M : ℝ;  hM : ∀ x ∈ Metric.closedBall 0 C, ‖Kin k x.1 x.2.1 x.2.2‖ ≤ M
  refine ⟨(Metric.closedBall 0 C).indicator fun _ => M, (integrable_indicator_iff measurableSet_closedBall).2
    (continuousOn_const.integrableOn_compact (isCompact_closedBall _ _)), fun f g hf hg G => ?_⟩
  --> f g : V3 → ℝ;  hf : Bd C f;  hg : Bd C g;  G : V3
  --> ⊢ ‖Kin k G (grad f G) (grad g G)‖ ≤ (Metric.closedBall 0 C).indicator (fun x => M) G
  by_cases h : ‖G‖ ≤ C
  --> h : ‖G‖ ≤ C
  · simpa [h] using hM (G, grad f G, grad g G) (by simp [h, hf.2.2.1, hg.2.2.1])
  --> h : ¬‖G‖ ≤ C
  · simp [h, grad_zero hf.2.2.2 (not_le.1 h), Kin]
lemma domP (hV : LocallyIntegrable V mu) (C : ℝ) : ∃ b : V3 → ℝ, Integrable b mu ∧
    ∀ G x y, |x| ≤ C → |y| ≤ C → (C < ‖G‖ → x = 0) → ‖V G * (x * y)‖ ≤ b G := by
  refine ⟨(Metric.closedBall 0 C).indicator fun G => ‖V G‖ * (C * C), (integrable_indicator_iff measurableSet_closedBall).2
    ((hV.integrableOn_isCompact (isCompact_closedBall _ _)).norm.mul_const _), fun G x y hx hy h0 => ?_⟩
  --> G : V3;  x y : ℝ;  hx : |x| ≤ C;  hy : |y| ≤ C;  h0 : C < ‖G‖ → x = 0
  --> ⊢ ‖V G * (x * y)‖ ≤ (Metric.closedBall 0 C).indicator (fun G => ‖V G‖ * (C * C)) G
  by_cases h : ‖G‖ ≤ C
  --> h : ‖G‖ ≤ C
  · have := (abs_nonneg _).trans hx
    --> this : 0 ≤ C
    simp [h]; /-> ⊢ |V G| * (|x| * |y|) ≤ |V G| * (C * C) -/ gcongr
  --> h : ¬‖G‖ ≤ C
  · simp [h, h0 (not_le.1 h)]
lemma measT (k : V3) (f g : V3 → ℝ) : Measurable fun G => Kin k G (grad f G) (grad g G) :=
  (by unfold Kin; fun_prop : Measurable fun p : V3 × V3 × V3 => Kin k p.1 p.2.1 p.2.2).comp
    (measurable_id.prodMk ((grad_meas f).prodMk (grad_meas g)))
lemma intT (k : V3) (hf : Lip f) (hg : Lip g) : Integrable (fun G => Kin k G (grad f G) (grad g G)) mu := by
  obtain ⟨C, hC⟩ := hf.bd; obtain ⟨D, hD⟩ := hg.bd
  --> C : ℝ;  hC : Bd C f;  D : ℝ;  hD : Bd D g
  obtain ⟨b, hb, h⟩ := domT k (max C D)
  --> b : V3 → ℝ;  hb : Integrable b mu
  --> h : ∀ (f g : V3 → ℝ), Bd (max C D) f → Bd (max C D) g → ∀ (G : V3), ‖Kin k G (grad f G) (grad g G)‖ ≤ b G
  exact hb.mono' (measT ..).aestronglyMeasurable (.of_forall (h f g (hC.mono (by simp)) (hD.mono (by simp))))
lemma intP (hV : LocallyIntegrable V mu) (hf : Lip f) (hg : Lip g) : Integrable (fun G => V G * (f G * g G)) mu :=
  hV.integrable_smul_right_of_hasCompactSupport (hf.cont.mul hg.cont) hg.2.mul_left

def Apx (F : ℕ → V3 → ℝ) (f : V3 → ℝ) : Prop := (∃ C, ∀ n, Bd C (F n)) ∧
  ∀ᵐ G, Tendsto (fun n => F n G) atTop (𝓝 (f G)) ∧ Tendsto (fun n => grad (F n) G) atTop (𝓝 (grad f G))
lemma Apx.lim {F H : ℕ → V3 → ℝ} (hF : Apx F f) (hH : Apx H g) (k : V3) (hV : LocallyIntegrable V mu) :
    Tendsto (fun n => QQ k V (F n) (H n)) atTop (𝓝 (QQ k V f g)) := by
  obtain ⟨C, hC⟩ := hF.1; obtain ⟨D, hD⟩ := hH.1
  --> C : ℝ;  hC : ∀ (n : ℕ), Bd C (F n);  D : ℝ;  hD : ∀ (n : ℕ), Bd D (H n)
  replace hC := fun n => (hC n).mono (le_max_left C D)
  --> hC : ∀ (n : ℕ), Bd (max C D) (F n)
  replace hD := fun n => (hD n).mono (le_max_right C D)
  --> hD : ∀ (n : ℕ), Bd (max C D) (H n)
  refine Tendsto.add ?_ ?_
  --> ⊢ Tendsto (fun n => TT k (F n) (H n)) atTop (𝓝 (TT k f g))
  · obtain ⟨b, hb, h⟩ := domT k (max C D)
    --> b : V3 → ℝ;  hb : Integrable b mu
    --> h : ∀ (f g : V3 → ℝ), Bd (max C D) f → Bd (max C D) g → ∀ (G : V3), ‖Kin k G (grad f G) (grad g G)‖ ≤ b G
    refine tendsto_integral_of_dominated_convergence b (fun n => (measT ..).aestronglyMeasurable) hb
      (fun n => .of_forall (h _ _ (hC n) (hD n))) (ae_restrict_of_ae ?_)
    --> ⊢ ∀ᵐ (x : V3), Tendsto (fun n => Kin k x (grad (F n) x) (grad (H n) x)) atTop (𝓝 (Kin k x (grad f x) (grad g x)))
    filter_upwards [hF.2, hH.2] with G a b
    --> hb : Integrable b✝ mu
    --> h : ∀ (f g : V3 → ℝ), Bd (max C D) f → Bd (max C D) g → ∀ (G : V3), ‖Kin k G (grad f G) (grad g G)‖ ≤ b✝ G
    --> G : V3
    --> a : Tendsto (fun n => F n G) atTop (𝓝 (f G)) ∧ Tendsto (fun n => grad (F n) G) atTop (𝓝 (grad f G))
    --> b : Tendsto (fun n => H n G) atTop (𝓝 (g G)) ∧ Tendsto (fun n => grad (H n) G) atTop (𝓝 (grad g G))
    --> ⊢ Tendsto (fun n => Kin k G (grad (F n) G) (grad (H n) G)) atTop (𝓝 (Kin k G (grad f G) (grad g G)))
    exact ((by unfold Kin; fun_prop : Continuous fun p : V3 × V3 => Kin k G p.1 p.2).tendsto _).comp (a.2.prodMk_nhds b.2)
  --> ⊢ Tendsto (fun n => PP V (F n) (H n)) atTop (𝓝 (PP V f g))
  · obtain ⟨b, hb, h⟩ := domP hV (max C D)
    --> b : V3 → ℝ;  hb : Integrable b mu
    --> h : ∀ (G : V3) (x y : ℝ), |x| ≤ max C D → |y| ≤ max C D → (max C D < ‖G‖ → x = 0) → ‖V G * (x * y)‖ ≤ b G
    refine tendsto_integral_of_dominated_convergence b
      (fun n => hV.aestronglyMeasurable.mul ((hC n).1.mul (hD n).1).aestronglyMeasurable) hb
      (fun n => .of_forall fun G => h _ _ _ ((hC n).2.1 G) ((hD n).2.1 G) ((hC n).2.2.2 G)) (ae_restrict_of_ae ?_)
    --> ⊢ ∀ᵐ (x : V3), Tendsto (fun n => V x * (F n x * H n x)) atTop (𝓝 (V x * (f x * g x)))
    filter_upwards [hF.2, hH.2] with G a b
    --> hb : Integrable b✝ mu
    --> h : ∀ (G : V3) (x y : ℝ), |x| ≤ max C D → |y| ≤ max C D → (max C D < ‖G‖ → x = 0) → ‖V G * (x * y)‖ ≤ b✝ G
    --> G : V3
    --> a : Tendsto (fun n => F n G) atTop (𝓝 (f G)) ∧ Tendsto (fun n => grad (F n) G) atTop (𝓝 (grad f G))
    --> b : Tendsto (fun n => H n G) atTop (𝓝 (g G)) ∧ Tendsto (fun n => grad (H n) G) atTop (𝓝 (grad g G))
    --> ⊢ Tendsto (fun n => V G * (F n G * H n G)) atTop (𝓝 (V G * (f G * g G)))
    exact (a.1.mul b.1).const_mul _

lemma Lip.apx (hf : Lip f) : ∃ F, Apx F f ∧ ∀ n, Sm (F n) := by
  obtain ⟨K, hK⟩ := hf.1
  --> K : NNReal;  hK : LipschitzWith K f
  obtain ⟨C, hc, h0, h1, h2⟩ := hf.bd
  --> C : ℝ;  hc : Continuous f;  h0 : ∀ (G : V3), |f G| ≤ C;  h1 : ∀ (G : V3), ‖grad f G‖ ≤ C
  --> h2 : ∀ (G : V3), C < ‖G‖ → f G = 0
  let φ : ℕ → ContDiffBump (0 : V3) := fun n => ⟨1 / (n + 1) / 2, 1 / (n + 1), by positivity, half_lt_self (by positivity)⟩
  let cv : ℕ → (V3 → ℝ) → V3 → ℝ := fun n g => (φ n).normed volume ⋆[ContinuousLinearMap.lsmul ℝ ℝ, volume] g
  have hcv : ∀ n g x, cv n g x = ∫ y, (φ n).normed volume y * g (x - y) := fun _ _ _ => rfl
  have lim : ∀ g, LocallyIntegrable g volume → ∀ᵐ x, Tendsto (fun n => cv n g x) atTop (𝓝 (g x)) := fun g hg =>
    ContDiffBump.ae_convolution_tendsto_right_of_locallyIntegrable (φ := φ) (K := 2) tendsto_one_div_add_atTop_nhds_zero_nat
      (.of_forall fun n => by simp only [φ]; linarith) hg
  have bd : ∀ n g, (∀ x, |g x| ≤ C) → ∀ x, |cv n g x| ≤ C + 1 := fun n g hg x => by
    --> n : ℕ;  g : V3 → ℝ;  hg : ∀ (x : V3), |g x| ≤ C;  x : V3  ⊢ |cv n g x| ≤ C + 1
    have := norm_integral_le_of_norm_le (f := fun y => (φ n).normed volume y * g (x - y))
      (((φ n).integrable_normed (μ := volume)).mul_const C) (.of_forall fun y => by
        --> y : V3  ⊢ ‖(φ n).normed volume y * g (x - y)‖ ≤ (φ n).normed volume y * C
        rw [norm_mul, Real.norm_of_nonneg ((φ n).nonneg_normed y)]
        --> ⊢ (φ n).normed volume y * ‖g (x - y)‖ ≤ (φ n).normed volume y * C
        exact mul_le_mul_of_nonneg_left (hg _) ((φ n).nonneg_normed y))
    --> this : ‖∫ (x_1 : V3), (φ n).normed volume x_1 * g (x - x_1)‖ ≤ ∫ (x : V3), (φ n).normed volume x * C
    rw [integral_mul_const, (φ n).integral_normed, ← hcv, Real.norm_eq_abs] at this; /-> this : |cv n g x| ≤ 1 * C -/ linarith
  have sm : ∀ n, Sm (cv n f) := fun n =>
    ⟨(φ n).hasCompactSupport_normed.contDiff_convolution_left _ (φ n).contDiff_normed hc.locallyIntegrable,
      (φ n).hasCompactSupport_normed.convolution _ hf.2⟩
  have gm : ∀ i, Measurable fun x => grad f x i := fun i => (grad_meas f).eval
  have gb : ∀ i x, |grad f x i| ≤ C := fun i x => (norm_le_pi_norm (grad f x) i).trans (h1 x)
  have gr : ∀ n x i, grad (cv n f) x i = cv n (fun x => grad f x i) x := fun n x i => by
    --> n : ℕ;  x : V3;  i : Fin 3  ⊢ grad (cv n f) x i = cv n (fun x => grad f x i) x
    have pc := (φ n).continuous_normed (μ := volume)
    --> pc : Continuous ((φ n).normed volume)
    have := (hasDerivAt_integral_of_dominated_loc_of_lip (μ := volume) (x₀ := (0 : ℝ))
      (F := fun t y => (φ n).normed volume y * f (x - y + t • Pi.single i 1))
      (F' := fun y => (φ n).normed volume y * grad f (x - y) i) (bound := fun y => (φ n).normed volume y * K) univ_mem
      (.of_forall fun t => Continuous.aestronglyMeasurable (by fun_prop))
      (Continuous.integrable_of_hasCompactSupport (by fun_prop) (φ n).hasCompactSupport_normed.mul_right)
      (pc.measurable.mul ((gm i).comp (by fun_prop))).aestronglyMeasurable
      (.of_forall fun y => LipschitzOnWith.of_dist_le_mul fun a _ b _ => by
        --> y : V3;  a : ℝ;  x✝¹ : a ∈ univ;  b : ℝ;  x✝ : b ∈ univ
        --> ⊢ dist ((φ n).normed volume y * f (x - y + a • Pi.single i 1)) ((φ n).normed volume y * f (x - y + b • Pi.single i 1)) ≤ ↑(Real.nnabs ((φ n).normed volume y * ↑K)) * dist a b
        have := hK.dist_le_mul (x - y + a • Pi.single i 1) (x - y + b • Pi.single i 1)
        --> this : dist (f (x - y + a • Pi.single i 1)) (f (x - y + b • Pi.single i 1)) ≤ ↑K * dist (x - y + a • Pi.single i 1) (x - y + b • Pi.single i 1)
        simp only [dist_eq_norm, add_sub_add_left_eq_sub, ← sub_smul, norm_smul, Pi.norm_single, norm_one, mul_one] at this
        --> this : ‖f (x - y + a • Pi.single i 1) - f (x - y + b • Pi.single i 1)‖ ≤ ↑K * ‖a - b‖
        simp only [dist_eq_norm, ← mul_sub, norm_mul, Real.coe_nnabs, abs_mul, mul_assoc, NNReal.abs_eq]
        --> ⊢ ‖(φ n).normed volume y‖ * ‖f (x - y + a • Pi.single i 1) - f (x - y + b • Pi.single i 1)‖ ≤ |(φ n).normed volume y| * (↑K * ‖a - b‖)
        exact mul_le_mul_of_nonneg_left this (abs_nonneg _))
      ((φ n).integrable_normed.mul_const _) (by
        --> ⊢ ∀ᵐ (a : V3), HasDerivAt (fun x_1 => (φ n).normed volume a * f (x - a + x_1 • Pi.single i 1)) ((φ n).normed volume a * grad f (x - a) i) 0
        filter_upwards [(Measure.measurePreserving_sub_left volume x).quasiMeasurePreserving.ae hK.ae_differentiableAt] with y hy
        --> y : V3;  hy : DifferentiableAt ℝ f (x - y)
        --> ⊢ HasDerivAt (fun x_1 => (φ n).normed volume y * f (x - y + x_1 • Pi.single i 1)) ((φ n).normed volume y * grad f (x - y) i) 0
        exact HasDerivAt.const_mul _ (hy.hasFDerivAt.hasLineDerivAt _))).2
    --> this : HasDerivAt (fun x_1 => ∫ (a : V3), (φ n).normed volume a * f (x - a + x_1 • Pi.single i 1)) (∫ (a : V3), (φ n).normed volume a * grad f (x - a) i) 0
    refine HasDerivAt.unique ((((sm n).c1.differentiable one_ne_zero) x).hasFDerivAt.hasLineDerivAt (Pi.single i 1)) ?_
    --> ⊢ HasDerivAt (fun t => cv n f (x + t • Pi.single i 1)) (cv n (fun x => grad f x i) x) 0
    simpa only [hcv, sub_add_eq_add_sub] using this
  refine ⟨fun n => cv n f, ⟨⟨C + 1, fun n => ⟨(sm n).1.continuous, bd n f h0,
    fun x => (pi_norm_le_iff_of_nonempty _).2 fun i => by rw [gr]; exact bd n _ (gb i) x, fun x hx => ?_⟩⟩, ?_⟩, sm⟩
  --> n : ℕ;  x : V3;  hx : C + 1 < ‖x‖  ⊢ (fun n => cv n f) n x = 0
  · show cv n f x = 0
    rw [hcv]; refine integral_eq_zero_of_ae (.of_forall fun y => ?_)
    --> y : V3  ⊢ (fun y => (φ n).normed volume y * f (x - y)) y = 0 y
    by_cases hy : ‖y‖ ≤ 1
    --> hy : ‖y‖ ≤ 1
    · simp [h2 (x - y) (by linarith [norm_sub_norm_le x y])]
    --> hy : ¬‖y‖ ≤ 1
    · have : φ n y = 0 := (φ n).zero_of_le_dist (by
        --> ⊢ (φ n).rOut ≤ dist y 0
        rw [dist_zero_right]; /-> ⊢ (φ n).rOut ≤ ‖y‖ -/ exact le_trans (div_le_one_of_le₀ (by simp) (by positivity)) (not_le.1 hy).le)
      simp [ContDiffBump.normed_def, this]
  --> ⊢ ∀ᵐ (G : V3), Tendsto (fun n => (fun n => cv n f) n G) atTop (𝓝 (f G)) ∧ Tendsto (fun n => grad ((fun n => cv n f) n) G) atTop (𝓝 (grad f G))
  · filter_upwards [lim f hc.locallyIntegrable, ae_all_iff.2 fun i => lim (fun x => grad f x i)
      ((memLp_top_of_bound (gm i).aestronglyMeasurable C (.of_forall (gb i))).locallyIntegrable le_top)] with x a b
    --> x : V3;  a : Tendsto (fun n => cv n f x) atTop (𝓝 (f x))
    --> b : ∀ (i : Fin 3), Tendsto (fun n => cv n (fun x => grad f x i) x) atTop (𝓝 (grad f x i))
    --> ⊢ Tendsto (fun n => cv n f x) atTop (𝓝 (f x)) ∧ Tendsto (fun n => grad (cv n f) x) atTop (𝓝 (grad f x))
    exact ⟨a, tendsto_pi_nhds.2 fun i => by simpa only [gr] using b i⟩

lemma QQ_symm (k : V3) (V f g : V3 → ℝ) : QQ k V f g = QQ k V g f := by
  unfold QQ TT PP Kin; congr 2 <;> ext G <;> ring
lemma QQ_comb {h : V3 → ℝ} (k : V3) (hV : LocallyIntegrable V mu) (hf : Lip f) (hg : Lip g) (hh : Lip h) (b : ℝ) :
    QQ k V (fun G => f G + b * g G) h = QQ k V f h + b * QQ k V g h := by
  have a : TT k (fun G => f G + b * g G) h = TT k f h + b * TT k g h := by
    unfold TT; rw [← integral_const_mul, ← integral_add (intT k hf hh) ((intT k hg hh).const_mul b)]
    --> ⊢ ∫ (G : V3), Kin k G (grad (fun G => f G + b * g G) G) (grad h G) ∂mu = ∫ (a : V3), Kin k a (grad f a) (grad h a) + b * Kin k a (grad g a) (grad h a) ∂mu
    refine integral_congr_ae (ae_restrict_of_ae ?_)
    --> ⊢ ∀ᵐ (x : V3), (fun G => …) x = (fun a => …) x
    filter_upwards [hf.1.choose_spec.ae_differentiableAt, hg.1.choose_spec.ae_differentiableAt] with G x y
    --> G : V3;  x : DifferentiableAt ℝ f G;  y : DifferentiableAt ℝ g G
    --> ⊢ … = Kin k G (grad f G) (grad h G) + b * Kin k G (grad g G) (grad h G)
    have : ∀ i, grad (fun G => f G + b * g G) G i = grad f G i + b * grad g G i := fun i => by
      --> i : Fin 3  ⊢ grad (fun G => f G + b * g G) G i = grad f G i + b * grad g G i
      simp [grad, fderiv_fun_add x (y.const_mul b), fderiv_const_mul y]
    simp only [Kin, this]; ring
  have c : PP V (fun G => f G + b * g G) h = PP V f h + b * PP V g h := by
    unfold PP; rw [← integral_const_mul, ← integral_add (intP hV hf hh) ((intP hV hg hh).const_mul b)]
    --> ⊢ ∫ (G : V3), V G * ((fun G => f G + b * g G) G * h G) ∂mu = ∫ (a : V3), V a * (f a * h a) + b * (V a * (g a * h a)) ∂mu
    congr 1; ext G; /-> G : V3  ⊢ V G * ((fun G => f G + b * g G) G * h G) = V G * (f G * h G) + b * (V G * (g G * h G)) -/ ring
  unfold QQ; rw [a, c]; /-> ⊢ TT k f h + b * TT k g h + (PP V f h + b * PP V g h) = TT k f h + PP V f h + b * (TT k g h + PP V g h) -/ ring
lemma QQ_sq (k : V3) (hV : LocallyIntegrable V mu) (hf : Lip f) (hg : Lip g) (b : ℝ) :
    QQ k V (fun G => f G + b * g G) (fun G => f G + b * g G) = QQ k V f f + 2 * b * QQ k V f g + b ^ 2 * QQ k V g g := by
  rw [QQ_comb k hV hf hg (hf.comb hg b), QQ_symm k V f, QQ_symm k V g, QQ_comb k hV hf hg hf, QQ_comb k hV hf hg hg,
    QQ_symm k V g f]; /-> ⊢ QQ k V f f + b * QQ k V f g + b * (QQ k V f g + b * QQ k V g g) = … -/ ring
lemma li_comb (hV : LocallyIntegrable V mu) (hW : LocallyIntegrable W mu) (b : ℝ) :
    LocallyIntegrable (fun G => V G - b * W G) mu := hV.sub (hW.smul b)
lemma li_sub (hV : LocallyIntegrable V mu) (b : ℝ) : LocallyIntegrable (fun G => V G - b) mu :=
  hV.sub (locallyIntegrable_const b)
lemma PP_smul (b : ℝ) (V f g : V3 → ℝ) : PP (fun G => b * V G) f g = b * PP V f g := by
  simp only [PP, mul_assoc, integral_const_mul]
lemma PP_sub (hV : LocallyIntegrable V mu) (hW : LocallyIntegrable W mu) (hf : Lip f) :
    PP (fun G => V G - W G) f f = PP V f f - PP W f f := by
  simp only [PP, sub_mul]; /-> ⊢ ∫ (G : V3), V G * (f G * f G) - W G * (f G * f G) ∂mu = ∫ (G : V3), V G * (f G * f G) ∂mu - ∫ (G : V3), W G * (f G * f G) ∂mu -/ exact integral_sub (intP hV hf hf) (intP hW hf hf)
lemma QQ_shift (k : V3) (hV : LocallyIntegrable V mu) (hf : Lip f) (E : ℝ) :
    QQ k (fun G => V G - E) f f = QQ k V f f - E * NN f := by
  rw [QQ, PP_sub hV (locallyIntegrable_const E) hf, NN, ← PP_smul, QQ, mul_one]; /-> ⊢ TT k f f + (PP V f f - PP (fun x => E) f f) = TT k f f + PP V f f - PP (fun G => E) f f -/ ring

lemma dense_pos (hV : LocallyIntegrable V mu) (h : ∀ f, Sm f → 0 ≤ QQ k V f f) (hf : Lip f) : 0 ≤ QQ k V f f := by
  obtain ⟨F, a, b⟩ := hf.apx
  --> F : ℕ → V3 → ℝ;  a : Apx F f;  b : ∀ (n : ℕ), Sm (F n)
  exact ge_of_tendsto' (a.lim a k hV) fun n => h _ (b n)

/-- A form with at most one negative direction among smooth functions has at most one among Lipschitz functions. -/
lemma dense_gap (hV : LocallyIntegrable V mu)
    (h : ∀ f g, Sm f → Sm g → QQ k V g g < 0 → ∃ b : ℝ, 0 ≤ QQ k V (fun G => f G + b * g G) (fun G => f G + b * g G))
    (hf : Lip f) (hg : Lip g) (neg : QQ k V g g < 0) : QQ k V f f * QQ k V g g ≤ QQ k V f g ^ 2 := by
  obtain ⟨F, a, b⟩ := hf.apx; obtain ⟨H, c, d⟩ := hg.apx
  --> F : ℕ → V3 → ℝ;  a : Apx F f;  b : ∀ (n : ℕ), Sm (F n);  H : ℕ → V3 → ℝ;  c : Apx H g
  --> d : ∀ (n : ℕ), Sm (H n)
  refine le_of_tendsto_of_tendsto ((a.lim a k hV).mul (c.lim c k hV)) ((a.lim c k hV).pow 2) ?_
  --> ⊢ (fun x => QQ k V (F x) (F x) * QQ k V (H x) (H x)) ≤ᶠ[atTop] fun x => QQ k V (F x) (H x) ^ 2
  filter_upwards [(c.lim c k hV).eventually_lt_const neg] with n hn
  --> n : ℕ;  hn : QQ k V (H n) (H n) < 0
  --> ⊢ QQ k V (F n) (F n) * QQ k V (H n) (H n) ≤ QQ k V (F n) (H n) ^ 2
  obtain ⟨x, hx⟩ := h _ _ (b n) (d n) hn
  --> x : ℝ;  hx : 0 ≤ QQ k V (fun G => F n G + x * H n G) fun G => F n G + x * H n G
  rw [QQ_sq k hV (b n).lip (d n).lip] at hx
  --> hx : 0 ≤ QQ k V (F n) (F n) + 2 * x * QQ k V (F n) (H n) + x ^ 2 * QQ k V (H n) (H n)
  nlinarith [mul_nonneg hx (neg_nonneg.2 hn.le), sq_nonneg (QQ k V (F n) (H n) + x * QQ k V (H n) (H n))]
end Y
end

/-! Jacobi coordinates on the space of triangles, and the measure that six-dimensional space induces on it. -/
noncomputable section
namespace Y
open MeasureTheory Set Filter Topology
open scoped ENNReal RealInnerProductSpace

structure Tr {α β : Type} [MeasurableSpace α] [MeasurableSpace β] (m : Measure α) (n : Measure β) (Φ : β → α) (J : β → ℝ) : Prop where
  mΦ : Measurable Φ
  mJ : Measurable J
  pos : ∀ᵐ b ∂n, 0 < J b
  eq : ∀ F : α → ℝ≥0∞, Measurable F → ∫⁻ a, F a ∂m = ∫⁻ b, .ofReal (J b) * F (Φ b) ∂n
section
variable {α β : Type} [MeasurableSpace α] [MeasurableSpace β] {m : Measure α} {n : Measure β} {Φ : β → α} {J : β → ℝ}
lemma Tr.map (h : Tr m n Φ J) : m = (n.withDensity fun b => .ofReal (J b)).map Φ := by
  refine Measure.ext_of_lintegral _ fun F hF => ?_
  --> F : α → ℝ≥0∞;  hF : Measurable F
  --> ⊢ ∫⁻ (a : α), F a ∂m = ∫⁻ (a : α), F a ∂Measure.map Φ (n.withDensity fun b => ENNReal.ofReal (J b))
  rw [h.eq F hF, lintegral_map hF h.mΦ]
  --> ⊢ ∫⁻ (b : β), ENNReal.ofReal (J b) * F (Φ b) ∂n = ∫⁻ (a : β), F (Φ a) ∂n.withDensity fun b => ENNReal.ofReal (J b)
  exact (lintegral_withDensity_eq_lintegral_mul n h.mJ.ennreal_ofReal (hF.comp h.mΦ)).symm
lemma Tr.int (h : Tr m n Φ J) {f : α → ℝ} (hf : AEStronglyMeasurable f m) : ∫ a, f a ∂m = ∫ b, J b * f (Φ b) ∂n := by
  rw [h.map] at hf
  --> hf : AEStronglyMeasurable f (Measure.map Φ (n.withDensity fun b => ENNReal.ofReal (J b)))
  conv_lhs => rw [h.map]
  --> ⊢ ∫ (a : α), f a ∂Measure.map Φ (n.withDensity fun b => ENNReal.ofReal (J b)) = ∫ (b : β), J b * f (Φ b) ∂n
  rw [integral_map h.mΦ.aemeasurable hf, integral_withDensity_eq_integral_toReal_smul h.mJ.ennreal_ofReal (by simp)]
  --> ⊢ ∫ (x : β), (ENNReal.ofReal (J x)).toReal • f (Φ x) ∂n = ∫ (b : β), J b * f (Φ b) ∂n
  exact integral_congr_ae (h.pos.mono fun b hb => by simp [hb.le])
lemma Tr.iff (h : Tr m n Φ J) {f : α → ℝ} (hf : AEStronglyMeasurable f m) :
    Integrable f m ↔ Integrable (fun b => J b * f (Φ b)) n := by
  rw [h.map] at hf
  --> hf : AEStronglyMeasurable f (Measure.map Φ (n.withDensity fun b => ENNReal.ofReal (J b)))
  conv_lhs => rw [h.map]
  --> ⊢ Integrable f (Measure.map Φ (n.withDensity fun b => ENNReal.ofReal (J b))) ↔ …
  rw [integrable_map_measure hf h.mΦ.aemeasurable, integrable_withDensity_iff h.mJ.ennreal_ofReal (by simp)]
  --> ⊢ Integrable (fun x => (f ∘ Φ) x * (ENNReal.ofReal (J x)).toReal) n ↔ Integrable (fun b => J b * f (Φ b)) n
  exact integrable_congr (h.pos.mono fun b hb => by simp [hb.le, mul_comm])
lemma Tr.ae (h : Tr m n Φ J) {P : α → Prop} (hP : ∀ᵐ a ∂m, P a) : ∀ᵐ b ∂n, P (Φ b) := by
  rw [h.map] at hP
  --> hP : ∀ᵐ (a : α) ∂Measure.map Φ (n.withDensity fun b => ENNReal.ofReal (J b)), P a
  filter_upwards [(ae_withDensity_iff h.mJ.ennreal_ofReal).1 (ae_of_ae_map h.mΦ.aemeasurable hP), h.pos] with b x y
  --> b : β;  x : ENNReal.ofReal (J b) ≠ 0 → P (Φ b);  y : 0 < J b
  exact x (by simpa)
end

lemma subst {s t : Set ℝ} (hs : MeasurableSet s) (f f' g : ℝ → ℝ) (hd : ∀ x ∈ s, HasDerivAt f (f' x) x)
    (h1 : ∀ x ∈ s, f x ∈ t ∧ g (f x) = x) (h2 : ∀ y ∈ t, g y ∈ s ∧ f (g y) = y) (F : ℝ → ℝ≥0∞) :
    ∫⁻ y in t, F y = ∫⁻ x in s, .ofReal |f' x| * F (f x) := by
  rw [← lintegral_image_eq_lintegral_abs_deriv_mul hs (fun x hx => (hd x hx).hasDerivWithinAt)
    (LeftInvOn.injOn fun x hx => (h1 x hx).2)]
  --> ⊢ ∫⁻ (y : ℝ) in t, F y = ∫⁻ (x : ℝ) in f '' s, F x
  congr 2; /-> ⊢ t = f '' s -/ exact Subset.antisymm (fun y hy => ⟨g y, h2 y hy⟩) (image_subset_iff.2 fun x hx => (h1 x hx).1)
lemma subst_sq (F : ℝ → ℝ≥0∞) : ∫⁻ y in Ioi 0, F y = ∫⁻ x in Ioi 0, .ofReal (2 * x) * F (x ^ 2) := by
  rw [subst (s := Ioi 0) (t := Ioi 0) measurableSet_Ioi (· ^ 2) (2 * ·) (√·) (fun x _ => by simpa using hasDerivAt_pow 2 x)
    (fun x (h : 0 < x) => ⟨pow_pos h 2, Real.sqrt_sq h.le⟩) fun x (h : 0 < x) => ⟨Real.sqrt_pos.2 h, Real.sq_sqrt h.le⟩]
  exact setLIntegral_congr_fun measurableSet_Ioi fun x (h : 0 < x) => by rw [abs_of_pos (by positivity)]
lemma subst_aff {s t : Set ℝ} (hs : MeasurableSet s) (a : ℝ) {b : ℝ} (hb : b ≠ 0) (h : ∀ x, a + b * x ∈ t ↔ x ∈ s)
    (F : ℝ → ℝ≥0∞) : ∫⁻ y in t, F y = ∫⁻ x in s, .ofReal |b| * F (a + b * x) := by
  have e : ∀ y, a + b * ((y - a) / b) = y := fun y => by field_simp; /-> y : ℝ  ⊢ a + (y - a) = y -/ ring
  exact subst hs (a + b * ·) (fun _ => b) (fun y => (y - a) / b)
    (fun x _ => by simpa using ((hasDerivAt_id x).const_mul b).const_add a)
    (fun x hx => ⟨(h x).2 hx, by field_simp; ring⟩) (fun y hy => ⟨(h _).1 (by rwa [e]), e y⟩) F
lemma pull {α : Type} [MeasurableSpace α] (m : Measure α) (c : ℝ) (F : α → ℝ≥0∞) :
    ENNReal.ofReal c * ∫⁻ x, F x ∂m = ∫⁻ x, .ofReal c * F x ∂m := (lintegral_const_mul' _ _ (by simp)).symm
lemma omul {a : ℝ} (h : 0 ≤ a) (b : ℝ) (F : ℝ≥0∞) : ENNReal.ofReal a * (.ofReal b * F) = .ofReal (a * b) * F := by
  rw [ENNReal.ofReal_mul h, mul_assoc]
lemma lint3 {a b c : Measure ℝ} [SFinite b] [SFinite c] {F : ℝ × ℝ × ℝ → ℝ≥0∞} (h : Measurable F) :
    ∫⁻ p, F p ∂a.prod (b.prod c) = ∫⁻ x, ∫⁻ y, ∫⁻ z, F (x, y, z) ∂c ∂b ∂a := by
  rw [lintegral_prod _ h.aemeasurable]; exact lintegral_congr fun x => lintegral_prod _ (by fun_prop)
@[fun_prop] lemma meas_vec {α : Type} [MeasurableSpace α] {n : ℕ} {a : α → ℝ} {b : α → Fin n → ℝ} (ha : Measurable a) (hb : Measurable b) :
    Measurable fun x => Matrix.vecCons (a x) (b x) :=
  measurable_pi_lambda _ fun i => Fin.cases (by simpa) (fun j => by simpa using hb.eval) i
lemma lintV3 {F : V3 → ℝ≥0∞} (h : Measurable F) : ∫⁻ G, F G = ∫⁻ x, ∫⁻ p : ℝ × ℝ, F ![x, p.1, p.2] := by
  rw [← ((volume_preserving_piFinSuccAbove (fun _ : Fin 3 => ℝ) 0).symm).lintegral_comp h, Measure.volume_eq_prod,
    lintegral_prod _ (by fun_prop)]
  --> ⊢ ∫⁻ (x : ℝ) (y : Fin 2 → ℝ), F ((MeasurableEquiv.piFinSuccAbove (fun x => ℝ) 0).symm (x, y)) = …
  refine lintegral_congr fun x => ?_
  --> x : ℝ  ⊢ ∫⁻ (y : Fin 2 → ℝ), … = ∫⁻ (p : ℝ × ℝ), F ![x, p.1, p.2]
  rw [← ((volume_preserving_finTwoArrow ℝ).symm).lintegral_comp (by fun_prop)]
  --> ⊢ ∫⁻ (a : ℝ × ℝ), F (… (x, MeasurableEquiv.finTwoArrow.symm a)) = ∫⁻ (p : ℝ × ℝ), F ![x, p.1, p.2]
  refine lintegral_congr fun p => congrArg F ?_
  --> p : ℝ × ℝ
  --> ⊢ (MeasurableEquiv.piFinSuccAbove (fun x => ℝ) 0).symm (x, MeasurableEquiv.finTwoArrow.symm p) = ![x, p.1, p.2]
  ext i; /-> i : Fin (2 + 1)  ⊢ … … i = ![x, p.1, p.2] i -/ fin_cases i <;> rfl
lemma lint_on {s : Set ℝ} {F : ℝ → ℝ≥0∞} (h : ∀ x ∉ s, F x = 0) : ∫⁻ x, F x = ∫⁻ x in s, F x :=
  (setLIntegral_eq_of_support_subset (Function.support_subset_iff'.2 h)).symm

lemma mu_chart {F : V3 → ℝ≥0∞} (h : Measurable F) : ∫⁻ G, F G ∂mu =
    ∫⁻ r in Ioi 0, ∫⁻ l in Ioi 0, ∫⁻ x in Ioo (-1) 1, .ofReal (8 * r ^ 2 * l ^ 2) * F ![r ^ 2, l ^ 2, r ^ 2 + l ^ 2 - 2 * r * l * x] := by
  have hm := h.indicator cone_open.measurableSet
  --> hm : Measurable (cone.indicator F)
  rw [← lintegral_indicator cone_open.measurableSet, lintV3 hm,
    lint_on (s := Ioi 0) fun x hx => by simp [indicator_of_notMem fun h : ![x, _, _] ∈ cone => hx h.1], subst_sq]
  --> ⊢ ∫⁻ (x : ℝ) in Ioi 0, ENNReal.ofReal (2 * x) * ∫⁻ (p : ℝ × ℝ), cone.indicator F ![x ^ 2, p.1, p.2] = …
  refine setLIntegral_congr_fun measurableSet_Ioi fun r (hr : 0 < r) => ?_
  --> r : ℝ;  hr : 0 < r
  --> ⊢ ENNReal.ofReal (2 * r) * ∫⁻ (p : ℝ × ℝ), cone.indicator F ![r ^ 2, p.1, p.2] = ∫⁻ (l : ℝ) in Ioi 0, …
  rw [Measure.volume_eq_prod, lintegral_prod _ (by fun_prop),
    lint_on (s := Ioi 0) fun x hx => by simp [indicator_of_notMem fun h : ![_, x, _] ∈ cone => hx (cone_pos h 1)], subst_sq, pull]
  --> ⊢ ∫⁻ (x : ℝ) in Ioi 0, ENNReal.ofReal (2 * r) * (ENNReal.ofReal (2 * x) * ∫⁻ (y : ℝ), cone.indicator F ![r ^ 2, (x ^ 2, y).1, (x ^ 2, y).2]) = …
  refine setLIntegral_congr_fun measurableSet_Ioi fun l (hl : 0 < l) => ?_
  --> l : ℝ;  hl : 0 < l
  --> ⊢ ENNReal.ofReal (2 * r) * (ENNReal.ofReal (2 * l) * ∫⁻ (y : ℝ), cone.indicator F ![r ^ 2, (l ^ 2, y).1, (l ^ 2, y).2]) = …
  have e : ∀ x, ![r ^ 2, l ^ 2, r ^ 2 + l ^ 2 + -(2 * r * l) * x] ∈ cone ↔ x ∈ Ioo (-1) 1 := fun x => by
    --> x : ℝ  ⊢ ![r ^ 2, l ^ 2, r ^ 2 + l ^ 2 + -(2 * r * l) * x] ∈ cone ↔ x ∈ Ioo (-1) 1
    rw [mem_Ioo, ← abs_lt, ← sq_lt_one_iff_abs_lt_one]
    --> ⊢ ![r ^ 2, l ^ 2, r ^ 2 + l ^ 2 + -(2 * r * l) * x] ∈ cone ↔ x ^ 2 < 1
    have : 0 < r ^ 2 * l ^ 2 := by positivity
    simp [cone, hr, -sq_lt_one_iff_abs_lt_one]; /-> ⊢ (2 * r * l * x) ^ 2 < 4 * r ^ 2 * l ^ 2 ↔ x ^ 2 < 1 -/ constructor <;> intro _ <;> nlinarith
  rw [lint_on (s := {c | ![r ^ 2, l ^ 2, c] ∈ cone}) (by exact fun x (hx : _ ∉ cone) => indicator_of_notMem hx F),
    subst_aff (t := {c | ![r ^ 2, l ^ 2, c] ∈ cone}) measurableSet_Ioo _ (neg_ne_zero.2 (by positivity)) e, pull, pull]
  --> ⊢ ∫⁻ (x : ℝ) in Ioo (-1) 1, ENNReal.ofReal (2 * r) * (ENNReal.ofReal (2 * l) * (ENNReal.ofReal |(-(2 * r * l))| * cone.indicator F ![r ^ 2, (l ^ 2, r ^ 2 + l ^ 2 + -(2 * r * l) * x).1, (l ^ 2, r ^ 2 + l ^ 2 + -(2 * r * l) * x).2])) = …
  refine setLIntegral_congr_fun measurableSet_Ioo fun x hx => ?_
  --> x : ℝ;  hx : x ∈ Ioo (-1) 1
  --> ⊢ ENNReal.ofReal (2 * r) * (ENNReal.ofReal (2 * l) * (ENNReal.ofReal |(-(2 * r * l))| * cone.indicator F ![r ^ 2, (l ^ 2, r ^ 2 + l ^ 2 + -(2 * r * l) * x).1, (l ^ 2, r ^ 2 + l ^ 2 + -(2 * r * l) * x).2])) = ENNReal.ofReal (8 * r ^ 2 * l ^ 2) * F ![r ^ 2, l ^ 2, r ^ 2 + l ^ 2 - 2 * r * l * x]
  dsimp only
  --> ⊢ ENNReal.ofReal (2 * r) * (ENNReal.ofReal (2 * l) * (ENNReal.ofReal |(-(2 * r * l))| * cone.indicator F ![r ^ 2, l ^ 2, r ^ 2 + l ^ 2 + -(2 * r * l) * x])) = …
  rw [indicator_of_mem ((e x).2 hx), abs_neg, abs_of_pos (by positivity), omul (by positivity), omul (by positivity)]
  --> ⊢ ENNReal.ofReal (2 * r * (2 * l) * (2 * r * l)) * F … = …
  ring_nf

lemma polar3 {H : ℝ × ℝ → ℝ≥0∞} (h : Measurable H) {e : Space} (he : ‖e‖ = 1) :
    ∫⁻ q : Space, H (‖q‖ ^ 2, ⟪e, q⟫) = ∫⁻ l in Ioi 0, ∫⁻ x in Ioo (-1) 1, .ofReal (2 * Real.pi * l ^ 2) * H (l ^ 2, l * x) := by
  obtain ⟨b, hb⟩ := Orthonormal.exists_orthonormalBasis_extension_of_card_eq (𝕜 := ℝ) (ι := Fin 3) (v := fun _ => e) (s := {0})
    (by simp) (by simp [he])
  --> b : OrthonormalBasis (Fin 3) ℝ Space;  hb : ∀ i ∈ {0}, b i = e
  rw [← hb 0 rfl]
  --> ⊢ ∫⁻ (q : Space), H (‖q‖ ^ 2, ⟪b 0, q⟫) = …
  have h1 : ∫⁻ q : Space, H (‖q‖ ^ 2, ⟪b 0, q⟫) = ∫⁻ G : V3, H (G 0 ^ 2 + (G 1 ^ 2 + G 2 ^ 2), G 0) := by
    rw [← ((PiLp.volume_preserving_ofLp (Fin 3)).comp b.measurePreserving_repr).lintegral_comp (by fun_prop)]
    --> ⊢ … = ∫⁻ (a : Space), H ((WithLp.ofLp ∘ ⇑b.repr) a 0 ^ 2 + ((WithLp.ofLp ∘ ⇑b.repr) a 1 ^ 2 + (WithLp.ofLp ∘ ⇑b.repr) a 2 ^ 2), (WithLp.ofLp ∘ ⇑b.repr) a 0)
    refine lintegral_congr fun q => ?_
    --> q : Space
    --> ⊢ H (‖q‖ ^ 2, ⟪b 0, q⟫) = H ((WithLp.ofLp ∘ ⇑b.repr) q 0 ^ 2 + ((WithLp.ofLp ∘ ⇑b.repr) q 1 ^ 2 + (WithLp.ofLp ∘ ⇑b.repr) q 2 ^ 2), (WithLp.ofLp ∘ ⇑b.repr) q 0)
    rw [← b.repr.norm_map, EuclideanSpace.norm_sq_eq]; /-> ⊢ H (∑ i, ‖(b.repr q).ofLp i‖ ^ 2, ⟪b 0, q⟫) = … -/ simp [Fin.sum_univ_three, add_assoc, b.repr_apply_apply]
  let K : ℝ × ℝ → ℝ≥0∞ := {p : ℝ × ℝ | p.2 ^ 2 < p.1}.indicator H
  have hK : Measurable K := h.indicator (measurableSet_lt (by fun_prop) (by fun_prop))
  have h2 : ∀ w : ℝ, ∫⁻ p : ℝ × ℝ, H (w ^ 2 + (p.1 ^ 2 + p.2 ^ 2), w) = ∫⁻ B, .ofReal Real.pi * K (B, w) := fun w => by
    --> w : ℝ
    --> ⊢ ∫⁻ (p : ℝ × ℝ), H (w ^ 2 + (p.1 ^ 2 + p.2 ^ 2), w) = ∫⁻ (B : ℝ), ENNReal.ofReal Real.pi * K (B, w)
    rw [lint_on (s := Ioi (w ^ 2)) fun x (hx : ¬ _ < x) => by simp [K, hx],
      subst_aff (s := Ioi 0) measurableSet_Ioi (w ^ 2) one_ne_zero (by simp), subst_sq,
      ← lintegral_comp_polarCoord_symm, polarCoord_target, Measure.volume_eq_prod, ← Measure.prod_restrict]
    --> ⊢ ∫⁻ (p : ℝ × ℝ), ENNReal.ofReal p.1 • H (w ^ 2 + ((↑polarCoord.symm p).1 ^ 2 + (↑polarCoord.symm p).2 ^ 2), w) ∂(volume.restrict (Ioi 0)).prod (volume.restrict (Ioo (-Real.pi) Real.pi)) = ∫⁻ (x : ℝ) in Ioi 0, ENNReal.ofReal (2 * x) * (ENNReal.ofReal |1| * (ENNReal.ofReal Real.pi * K (w ^ 2 + 1 * x ^ 2, w)))
    simp only [polarCoord_symm_apply, mul_pow, ← mul_add, Real.cos_sq_add_sin_sq, smul_eq_mul]
    --> ⊢ ∫⁻ (p : ℝ × ℝ), ENNReal.ofReal p.1 * H (w ^ 2 + p.1 ^ 2 * 1, w) ∂… = …
    rw [lintegral_prod _ (by fun_prop)]
    --> ⊢ ∫⁻ (x : ℝ) in Ioi 0, ∫⁻ (y : ℝ) in Ioo (-Real.pi) Real.pi, ENNReal.ofReal (x, y).1 * H (w ^ 2 + (x, y).1 ^ 2 * 1, w) = …
    refine setLIntegral_congr_fun measurableSet_Ioi fun r (hr : 0 < r) => ?_
    --> r : ℝ;  hr : 0 < r
    --> ⊢ ∫⁻ (y : ℝ) in Ioo (-Real.pi) Real.pi, ENNReal.ofReal (r, y).1 * H (w ^ 2 + (r, y).1 ^ 2 * 1, w) = ENNReal.ofReal (2 * r) * (ENNReal.ofReal |1| * (ENNReal.ofReal Real.pi * K (w ^ 2 + 1 * r ^ 2, w)))
    simp [K, hr, ENNReal.ofReal_add Real.pi_pos.le Real.pi_pos.le]; /-> ⊢ ENNReal.ofReal r * H (w ^ 2 + r ^ 2, w) * (ENNReal.ofReal Real.pi + ENNReal.ofReal Real.pi) = 2 * ENNReal.ofReal r * (ENNReal.ofReal Real.pi * H (w ^ 2 + r ^ 2, w)) -/ ring
  rw [h1, lintV3 (by fun_prop)]
  --> ⊢ ∫⁻ (x : ℝ) (p : ℝ × ℝ), H (![x, p.1, p.2] 0 ^ 2 + (![x, p.1, p.2] 1 ^ 2 + ![x, p.1, p.2] 2 ^ 2), ![x, p.1, p.2] 0) = …
  simp only [Matrix.cons_val, h2]
  --> ⊢ ∫⁻ (x : ℝ) (B : ℝ), ENNReal.ofReal Real.pi * K (B, x) = …
  rw [lintegral_lintegral_swap (by fun_prop), lint_on (s := Ioi 0) fun x (hx : ¬ _ < x) => by
    --> x : ℝ;  hx : ¬0 < x  ⊢ ∫⁻ (x_1 : ℝ), ENNReal.ofReal Real.pi * K (x, x_1) = 0
    have : ∀ w : ℝ, ¬ w ^ 2 < x := fun w c => hx ((sq_nonneg w).trans_lt c)
    simp [K, this], subst_sq]
  --> ⊢ ∫⁻ (x : ℝ) in Ioi 0, ENNReal.ofReal (2 * x) * ∫⁻ (x_1 : ℝ), ENNReal.ofReal Real.pi * K (x ^ 2, x_1) = …
  refine setLIntegral_congr_fun measurableSet_Ioi fun l (hl : 0 < l) => ?_
  --> l : ℝ;  hl : 0 < l  ⊢ ENNReal.ofReal (2 * l) * ∫⁻ (x : ℝ), ENNReal.ofReal Real.pi * K (l ^ 2, x) = …
  have e : ∀ x, (0 + l * x) ^ 2 < l ^ 2 ↔ x ∈ Ioo (-1) 1 := fun x => by
    --> x : ℝ  ⊢ (0 + l * x) ^ 2 < l ^ 2 ↔ x ∈ Ioo (-1) 1
    rw [mem_Ioo, ← abs_lt, ← sq_lt_one_iff_abs_lt_one, zero_add, mul_pow, mul_lt_iff_lt_one_right (by positivity)]
  rw [lint_on (s := {w | w ^ 2 < l ^ 2}) fun x (hx : ¬ x ^ 2 < _) => by simp [K, hx],
    subst_aff (t := {w | w ^ 2 < l ^ 2}) measurableSet_Ioo _ hl.ne' e, pull]
  --> ⊢ ∫⁻ (x : ℝ) in Ioo (-1) 1, ENNReal.ofReal (2 * l) * (ENNReal.ofReal |l| * (ENNReal.ofReal Real.pi * K (l ^ 2, 0 + l * x))) = …
  refine setLIntegral_congr_fun measurableSet_Ioo fun x hx => ?_
  --> x : ℝ;  hx : x ∈ Ioo (-1) 1
  --> ⊢ ENNReal.ofReal (2 * l) * (ENNReal.ofReal |l| * (ENNReal.ofReal Real.pi * K (l ^ 2, 0 + l * x))) = ENNReal.ofReal (2 * Real.pi * l ^ 2) * H (l ^ 2, l * x)
  rw [show K (l ^ 2, 0 + l * x) = _ from indicator_of_mem (by exact (e x).2 hx) H, abs_of_pos hl, omul (by positivity), omul (by positivity)]
  --> ⊢ ENNReal.ofReal (2 * l * l * Real.pi) * H (l ^ 2, 0 + l * x) = …
  ring_nf

abbrev S6 := Space × Space
def gram (y : S6) : V3 := ![‖y.1‖ ^ 2, ‖y.2‖ ^ 2, ‖y.1 - y.2‖ ^ 2]
@[fun_prop] lemma gram_cont : Continuous gram := by unfold gram; /-> ⊢ Continuous fun y => ![‖y.1‖ ^ 2, ‖y.2‖ ^ 2, ‖y.1 - y.2‖ ^ 2] -/ fun_prop
def Ch (y r l x : ℝ) : V3 := ![r ^ 2, l ^ 2 + 2 * y * r * l * x + y ^ 2 * r ^ 2, l ^ 2 + 2 * (y - 1) * r * l * x + (y - 1) ^ 2 * r ^ 2]
lemma gram_chart (y : ℝ) {F : V3 → ℝ≥0∞} (h : Measurable F) : ∫⁻ p : S6, .ofReal (1 / Real.pi ^ 2) * F (gram p) =
    ∫⁻ r in Ioi 0, ∫⁻ l in Ioi 0, ∫⁻ x in Ioo (-1) 1, .ofReal (8 * r ^ 2 * l ^ 2) * F (Ch y r l x) := by
  let K : ℝ → ℝ≥0∞ := fun r => ∫⁻ l in Ioi 0, ∫⁻ x in Ioo (-1) 1, .ofReal (2 * Real.pi * l ^ 2) * F (Ch y r l x)
  have hK : Measurable K := by
    refine Measurable.lintegral_prod_right' (ν := volume.restrict (Ioi 0)) (f := fun p : ℝ × ℝ => ∫⁻ x in Ioo (-1) 1, .ofReal (2 * Real.pi * p.2 ^ 2) * F (Ch y p.1 p.2 x)) ?_
    --> ⊢ Measurable fun p => ∫⁻ (x : ℝ) in Ioo (-1) 1, ENNReal.ofReal (2 * Real.pi * p.2 ^ 2) * F (Ch y p.1 p.2 x)
    exact Measurable.lintegral_prod_right' (ν := volume.restrict (Ioo (-1) 1)) (f := fun p : (ℝ × ℝ) × ℝ => .ofReal (2 * Real.pi * p.1.2 ^ 2) * F (Ch y p.1.1 p.1.2 p.2))
      (by unfold Ch; /-> ⊢ Measurable fun p => ENNReal.ofReal (2 * Real.pi * p.1.2 ^ 2) * F ![p.1.1 ^ 2, p.1.2 ^ 2 + 2 * y * p.1.1 * p.1.2 * p.2 + y ^ 2 * p.1.1 ^ 2, p.1.2 ^ 2 + 2 * (y - 1) * p.1.1 * p.1.2 * p.2 + (y - 1) ^ 2 * p.1.1 ^ 2] -/ fun_prop)
  have h1 : ∀ p : Space, p ≠ 0 → ∫⁻ q, F (gram (p, q)) = K √(‖p‖ ^ 2) := fun p hp => by
    --> p : Space;  hp : p ≠ 0  ⊢ ∫⁻ (q : Space), F (gram (p, q)) = K √(‖p‖ ^ 2)
    have hn := norm_ne_zero_iff.2 hp
    --> hn : ‖p‖ ≠ 0
    have := polar3 (H := fun w => F ![‖p‖ ^ 2, w.1 + 2 * y * ‖p‖ * w.2 + y ^ 2 * ‖p‖ ^ 2,
      w.1 + 2 * (y - 1) * ‖p‖ * w.2 + (y - 1) ^ 2 * ‖p‖ ^ 2]) (by fun_prop) (e := ‖p‖⁻¹ • p) (by simp [norm_smul, hn])
    rw [Real.sqrt_sq (norm_nonneg _), ← lintegral_add_right_eq_self _ (y • p)]
    --> ⊢ ∫⁻ (x : Space), F (gram (p, x + y • p)) ∂volume = K ‖p‖
    refine Eq.trans (lintegral_congr fun q => congrArg F ?_) (this.trans (by simp only [K, Ch, mul_assoc]))
    --> q : Space
    --> ⊢ gram (p, q + y • p) = ![‖p‖ ^ 2, (‖q‖ ^ 2, ⟪‖p‖⁻¹ • p, q⟫).1 + 2 * y * ‖p‖ * (‖q‖ ^ 2, ⟪‖p‖⁻¹ • p, q⟫).2 + y ^ 2 * ‖p‖ ^ 2, (‖q‖ ^ 2, ⟪‖p‖⁻¹ • p, q⟫).1 + 2 * (y - 1) * ‖p‖ * (‖q‖ ^ 2, ⟪‖p‖⁻¹ • p, q⟫).2 + (y - 1) ^ 2 * ‖p‖ ^ 2]
    simp only [gram, norm_sub_sq_real, norm_add_sq_real, inner_add_right, real_inner_smul_left, real_inner_smul_right,
      real_inner_self_eq_norm_sq, norm_smul, mul_pow, Real.norm_eq_abs, sq_abs, real_inner_comm p q, Matrix.vecCons_inj, and_true, true_and]
    --> ⊢ ‖q‖ ^ 2 + 2 * (y * ⟪p, q⟫) + y ^ 2 * ‖p‖ ^ 2 = ‖q‖ ^ 2 + 2 * y * ‖p‖ * (‖p‖⁻¹ * ⟪p, q⟫) + y ^ 2 * ‖p‖ ^ 2 ∧ ‖p‖ ^ 2 - 2 * (⟪p, q⟫ + y * ‖p‖ ^ 2) + (‖q‖ ^ 2 + 2 * (y * ⟪p, q⟫) + y ^ 2 * ‖p‖ ^ 2) = ‖q‖ ^ 2 + 2 * (y - 1) * ‖p‖ * (‖p‖⁻¹ * ⟪p, q⟫) + (y - 1) ^ 2 * ‖p‖ ^ 2
    constructor <;> field_simp <;> ring
  rw [← pull, Measure.volume_eq_prod, lintegral_prod _ (by fun_prop), lintegral_congr_ae ((Measure.ae_ne volume 0).mono h1),
    polar3 (H := fun w => K √w.1) (by fun_prop) (e := EuclideanSpace.single 0 1) (by simp), pull]
  --> ⊢ ∫⁻ (x : ℝ) in Ioi 0, ENNReal.ofReal (1 / Real.pi ^ 2) * ∫⁻ (x_1 : ℝ) in Ioo (-1) 1, ENNReal.ofReal (2 * Real.pi * x ^ 2) * K √(x ^ 2, x * x_1).1 = …
  refine setLIntegral_congr_fun measurableSet_Ioi fun r (hr : 0 < r) => ?_
  --> r : ℝ;  hr : 0 < r
  --> ⊢ ENNReal.ofReal (1 / Real.pi ^ 2) * ∫⁻ (x : ℝ) in Ioo (-1) 1, ENNReal.ofReal (2 * Real.pi * r ^ 2) * K √(r ^ 2, r * x).1 = ∫⁻ (l : ℝ) in Ioi 0, …
  simp only [setLIntegral_const, Real.volume_Ioo, Real.sqrt_sq hr.le, K]
  --> ⊢ ENNReal.ofReal (1 / Real.pi ^ 2) * ((… * ∫⁻ (l : ℝ) in Ioi 0, ∫⁻ (x : ℝ) in Ioo (-1) 1, ENNReal.ofReal (2 * Real.pi * l ^ 2) * F (Ch y r l x)) * ENNReal.ofReal (1 - -1)) = …
  rw [mul_comm _ (ENNReal.ofReal (1 - -1))]
  --> ⊢ ENNReal.ofReal (1 / Real.pi ^ 2) * (ENNReal.ofReal (1 - -1) * …) = …
  simp only [pull]
  --> ⊢ ∫⁻ (x : ℝ) in Ioi 0, ∫⁻ (x_1 : ℝ) in Ioo (-1) 1, ENNReal.ofReal (1 / Real.pi ^ 2) * (ENNReal.ofReal (1 - -1) * (… * (ENNReal.ofReal (2 * Real.pi * x ^ 2) * F (Ch y r x x_1)))) = …
  refine lintegral_congr fun l => lintegral_congr fun x => ?_
  --> l x : ℝ
  --> ⊢ ENNReal.ofReal (1 / Real.pi ^ 2) * (ENNReal.ofReal (1 - -1) * (… * (ENNReal.ofReal (2 * Real.pi * l ^ 2) * F (Ch y r l x)))) = …
  rw [omul (by positivity), omul (by norm_num; positivity), omul (by norm_num; /-> ⊢ 0 ≤ (Real.pi ^ 2)⁻¹ * 2 * (2 * Real.pi * r ^ 2) -/ positivity)]
  --> ⊢ ENNReal.ofReal (1 / Real.pi ^ 2 * (1 - -1) * (2 * Real.pi * r ^ 2) * (2 * Real.pi * l ^ 2)) * F (Ch y r l x) = …
  congr 2; field_simp; /-> ⊢ (1 - -1) * 2 ^ 2 * l ^ 2 = l ^ 2 * 8 -/ ring

lemma tr6 : Tr mu volume gram fun _ => 1 / Real.pi ^ 2 :=
  ⟨by fun_prop, by fun_prop, .of_forall fun _ => by positivity, fun F h => by
    --> ⊢ ∫⁻ (a : V3), F a ∂mu = ∫⁻ (b : S6), ENNReal.ofReal (1 / Real.pi ^ 2) * F (gram b)
    rw [gram_chart 0 h, mu_chart h]; unfold Ch; congr! 8; /-> x✝² x✝¹ x✝ : ℝ  ⊢ ![x✝² ^ 2, x✝¹ ^ 2, x✝² ^ 2 + x✝¹ ^ 2 - 2 * x✝² * x✝¹ * x✝] = ![x✝² ^ 2, x✝¹ ^ 2 + 2 * 0 * x✝² * x✝¹ * x✝ + 0 ^ 2 * x✝² ^ 2, x✝¹ ^ 2 + 2 * (0 - 1) * x✝² * x✝¹ * x✝ + (0 - 1) ^ 2 * x✝² ^ 2] -/ ring_nf⟩
abbrev nuJ : Measure (ℝ × ℝ × ℝ) := volume.restrict (Ioi 0 ×ˢ Ioi 0 ×ˢ Ioo (-1) 1)
lemma trJ (y : ℝ) : Tr mu nuJ (fun p => Ch y p.1 p.2.1 p.2.2) fun p => 8 * p.1 ^ 2 * p.2.1 ^ 2 :=
  ⟨by unfold Ch; fun_prop, by fun_prop, (ae_restrict_mem (by measurability)).mono fun p ⟨(a : 0 < p.1), (b : 0 < p.2.1), _⟩ => by positivity,
    fun F h => by
    --> ⊢ ∫⁻ (a : V3), F a ∂mu = ∫⁻ (b : ℝ × ℝ × ℝ), ENNReal.ofReal (8 * b.1 ^ 2 * b.2.1 ^ 2) * F (Ch y b.1 b.2.1 b.2.2) ∂nuJ
    simp only [nuJ, Measure.volume_eq_prod, ← Measure.prod_restrict]
    --> ⊢ ∫⁻ (a : V3), F a ∂mu = ∫⁻ (b : ℝ × ℝ × ℝ), … ∂(volume.restrict (Ioi 0)).prod ((volume.restrict (Ioi 0)).prod (volume.restrict (Ioo (-1) 1)))
    rw [tr6.eq F h, gram_chart y h, lint3 (by unfold Ch; /-> ⊢ Measurable fun b => … * F ![b.1 ^ 2, b.2.1 ^ 2 + 2 * y * b.1 * b.2.1 * b.2.2 + y ^ 2 * b.1 ^ 2, b.2.1 ^ 2 + 2 * (y - 1) * b.1 * b.2.1 * b.2.2 + (y - 1) ^ 2 * b.1 ^ 2] -/ fun_prop)]⟩

lemma perm_cases (s : Equiv.Perm (Fin 3)) : (s 0 = 0 ∧ s 1 = 1 ∧ s 2 = 2) ∨ (s 0 = 0 ∧ s 1 = 2 ∧ s 2 = 1) ∨ (s 0 = 1 ∧ s 1 = 0 ∧ s 2 = 2) ∨
    (s 0 = 1 ∧ s 1 = 2 ∧ s 2 = 0) ∨ (s 0 = 2 ∧ s 1 = 0 ∧ s 2 = 1) ∨ (s 0 = 2 ∧ s 1 = 1 ∧ s 2 = 0) := by revert s; decide
def pm (s : Equiv.Perm (Fin 3)) : V3 ≃L[ℝ] V3 := (LinearEquiv.funCongrLeft ℝ ℝ s).toContinuousLinearEquiv
@[simp] lemma pm_apply (s : Equiv.Perm (Fin 3)) (G : V3) (i : Fin 3) : pm s G i = G (s i) := rfl
lemma pm_cone (s : Equiv.Perm (Fin 3)) (G : V3) : pm s G ∈ cone ↔ G ∈ cone := by
  have : ∀ s G, G ∈ cone → pm s G ∈ cone := fun s G h => ⟨cone_pos h _, by
    --> h : G ∈ cone  ⊢ ((pm s) G 0 + (pm s) G 1 - (pm s) G 2) ^ 2 < 4 * (pm s) G 0 * (pm s) G 1
    have := h.2
    --> this : (G 0 + G 1 - G 2) ^ 2 < 4 * G 0 * G 1
    rcases perm_cases s with e | e | e | e | e | e <;> simp only [pm_apply, e] <;> linarith⟩
  refine ⟨fun h => ?_, this s G⟩
  --> h : (pm s) G ∈ cone  ⊢ G ∈ cone
  convert this s⁻¹ _ h; ext i; /-> i : Fin 3  ⊢ G i = (pm s⁻¹) ((pm s) G) i -/ simp
lemma pm_mp (s : Equiv.Perm (Fin 3)) : MeasurePreserving (pm s) mu mu := by
  have : MeasurePreserving (pm s) volume volume := (volume_measurePreserving_piCongrLeft (fun _ : Fin 3 => ℝ) s).symm
  have h := this.restrict_preimage cone_open.measurableSet
  --> h : MeasurePreserving (⇑(pm s)) (volume.restrict (⇑(pm s) ⁻¹' cone)) (volume.restrict cone)
  rwa [show pm s ⁻¹' cone = cone from Set.ext (pm_cone s)] at h
lemma pm_int (s : Equiv.Perm (Fin 3)) (F : V3 → ℝ) : ∫ G, F (pm s G) ∂mu = ∫ G, F G ∂mu :=
  (pm_mp s).integral_comp (pm s).toHomeomorph.measurableEmbedding F
lemma pm_grad (s : Equiv.Perm (Fin 3)) (f : V3 → ℝ) (G : V3) (i : Fin 3) :
    grad (fun G => f (pm s G)) G i = grad f (pm s G) (s.symm i) := by
  refine (congrArg (· (Pi.single i 1)) ((pm s).comp_right_fderiv (f := f) (x := G))).trans ?_
  --> ⊢ (fderiv ℝ f ((pm s) G) ∘SL ↑(pm s)) (Pi.single i 1) = grad f ((pm s) G) ((Equiv.symm s) i)
  simp only [grad, ContinuousLinearMap.comp_apply]; congr 1; ext j
  --> j : Fin 3  ⊢ ↑(pm s) (Pi.single i 1) j = Pi.single ((Equiv.symm s) i) 1 j
  simp [Pi.single_apply, Equiv.eq_symm_apply]
lemma Sm.pm {f : V3 → ℝ} (h : Sm f) (s : Equiv.Perm (Fin 3)) : Sm fun G => f (pm s G) :=
  ⟨h.1.comp (Y.pm s).contDiff, h.2.comp_homeomorph (Y.pm s).toHomeomorph⟩

lemma Ch_far (y : ℝ) {f : V3 → ℝ} (hf : HasCompactSupport f) :
    ∀ᶠ B in atTop, ∀ r l x, x ∈ Icc (-1) 1 → B ≤ r ∨ B ≤ l → Ch y r l x ∉ tsupport f := by
  obtain ⟨M, hM⟩ := IsCompact.exists_bound_of_continuousOn hf
    (f := fun G : V3 => G 0 + (1 - y) * G 1 + y * G 2 - y * (1 - y) * G 0) (by fun_prop)
  --> M : ℝ;  hM : ∀ x ∈ tsupport f, ‖x 0 + (1 - y) * x 1 + y * x 2 - y * (1 - y) * x 0‖ ≤ M
  filter_upwards [eventually_gt_atTop M, eventually_gt_atTop 1] with B h1 h2 r l x _ h c
  --> B : ℝ;  h1 : M < B;  h2 : 1 < B;  r l x : ℝ;  a✝ : x ∈ Icc (-1) 1;  h : B ≤ r ∨ B ≤ l
  --> c : Ch y r l x ∈ tsupport f  ⊢ False
  have := (le_abs_self _).trans (hM _ c)
  --> this : Ch y r l x 0 + (1 - y) * Ch y r l x 1 + y * Ch y r l x 2 - y * (1 - y) * Ch y r l x 0 ≤ M
  simp only [Ch, Matrix.cons_val] at this
  --> this : r ^ 2 + (1 - y) * (l ^ 2 + 2 * y * r * l * x + y ^ 2 * r ^ 2) + y * (l ^ 2 + 2 * (y - 1) * r * l * x + (y - 1) ^ 2 * r ^ 2) - y * (1 - y) * r ^ 2 ≤ M
  have : r ^ 2 + l ^ 2 ≤ M := by linarith
  rcases h with h | h <;> nlinarith [sq_nonneg r, sq_nonneg l]

lemma box_int {g : ℝ × ℝ × ℝ → ℝ} (hg : Continuous g) {a b c d e f : ℝ} (h1 : a ≤ b) (h2 : c ≤ d) (h3 : e ≤ f) :
    IntegrableOn g (Ioo a b ×ˢ Ioo c d ×ˢ Ioo e f) ∧
    ∫ p in Ioo a b ×ˢ Ioo c d ×ˢ Ioo e f, g p = ∫ x in a..b, ∫ y in c..d, ∫ z in e..f, g (x, y, z) := by
  have i : IntegrableOn g (Ioo a b ×ˢ Ioo c d ×ˢ Ioo e f) :=
    (hg.continuousOn.integrableOn_compact (isCompact_Icc.prod (isCompact_Icc.prod isCompact_Icc))).mono_set
      (prod_mono Ioo_subset_Icc_self (prod_mono Ioo_subset_Icc_self Ioo_subset_Icc_self))
  refine ⟨i, ?_⟩
  --> ⊢ ∫ (p : ℝ × ℝ × ℝ) in Ioo a b ×ˢ Ioo c d ×ˢ Ioo e f, g p = ∫ (x : ℝ) in a..b, ∫ (y : ℝ) in c..d, ∫ (z : ℝ) in e..f, g (x, y, z)
  simp only [intervalIntegral.integral_of_le, h1, h2, h3, integral_Ioc_eq_integral_Ioo]
  --> ⊢ … = ∫ (x : ℝ) in Ioo a b, ∫ (y : ℝ) in Ioo c d, ∫ (z : ℝ) in Ioo e f, g (x, y, z) ∂volume ∂volume ∂volume
  rw [Measure.volume_eq_prod, setIntegral_prod _ i]
  --> ⊢ ∫ (x : ℝ) in Ioo a b, ∫ (y : ℝ × ℝ) in Ioo c d ×ˢ Ioo e f, g (x, y) = …
  congr 1; ext x
  --> x : ℝ
  --> ⊢ ∫ (y : ℝ × ℝ) in Ioo c d ×ˢ Ioo e f, g (x, y) = ∫ (y : ℝ) in Ioo c d, ∫ (z : ℝ) in Ioo e f, g (x, y, z) ∂volume ∂volume
  exact setIntegral_prod _ (((by fun_prop : Continuous fun p => g (x, p)).continuousOn.integrableOn_compact
    (isCompact_Icc.prod isCompact_Icc)).mono_set (prod_mono Ioo_subset_Icc_self Ioo_subset_Icc_self))

lemma chart_box (y : ℝ) {B : ℝ} (hB : 0 ≤ B) {F : V3 → ℝ} (hF : AEStronglyMeasurable F mu) (g : ℝ → ℝ → ℝ → ℝ)
    (hg : Continuous fun p : ℝ × ℝ × ℝ => g p.1 p.2.1 p.2.2)
    (h0 : ∀ r l x, x ∈ Icc (-1) 1 → B ≤ r ∨ B ≤ l → F (Ch y r l x) = 0)
    (h : ∀ r l x, 0 < r → 0 < l → r ^ 2 * l ^ 2 * F (Ch y r l x) = g r l x) :
    Integrable F mu ∧ ∫ G, F G ∂mu = 8 * ∫ r in 0..B, ∫ l in 0..B, ∫ x in -1..1, g r l x := by
  have b := box_int (hg.const_mul 8) hB hB (show (-1 : ℝ) ≤ 1 by norm_num)
  --> b : IntegrableOn (fun x => 8 * g x.1 x.2.1 x.2.2) (Ioo 0 B ×ˢ Ioo 0 B ×ˢ Ioo (-1) 1) volume ∧ ∫ (p : ℝ × ℝ × ℝ) in Ioo 0 B ×ˢ Ioo 0 B ×ˢ Ioo (-1) 1, 8 * g p.1 p.2.1 p.2.2 = ∫ (x : ℝ) (y : ℝ) in 0..B, ∫ (z : ℝ) in -1..1, 8 * g (x, y, z).1 (x, y, z).2.1 (x, y, z).2.2
  have ms : MeasurableSet (Ioo 0 B ×ˢ Ioo 0 B ×ˢ Ioo (-1 : ℝ) 1) := by measurability
  have mt : MeasurableSet (Ioi (0 : ℝ) ×ˢ Ioi (0 : ℝ) ×ˢ Ioo (-1 : ℝ) 1) := by measurability
  have e : EqOn (fun p : ℝ × ℝ × ℝ => 8 * g p.1 p.2.1 p.2.2) (fun p => 8 * p.1 ^ 2 * p.2.1 ^ 2 * F (Ch y p.1 p.2.1 p.2.2))
      (Ioo 0 B ×ˢ Ioo 0 B ×ˢ Ioo (-1) 1) := fun p hp => by dsimp only; rw [← h _ _ _ hp.1.1 hp.2.1.1]; /-> p : ℝ × ℝ × ℝ;  hp : p ∈ Ioo 0 B ×ˢ Ioo 0 B ×ˢ Ioo (-1) 1  ⊢ 8 * (p.1 ^ 2 * p.2.1 ^ 2 * F (Ch y p.1 p.2.1 p.2.2)) = 8 * p.1 ^ 2 * p.2.1 ^ 2 * F (Ch y p.1 p.2.1 p.2.2) -/ ring
  have z : ∀ p ∈ (Ioi (0 : ℝ) ×ˢ Ioi (0 : ℝ) ×ˢ Ioo (-1 : ℝ) 1) \ (Ioo 0 B ×ˢ Ioo 0 B ×ˢ Ioo (-1) 1),
      8 * p.1 ^ 2 * p.2.1 ^ 2 * F (Ch y p.1 p.2.1 p.2.2) = 0 := fun p ⟨a, b⟩ => by
    --> p : ℝ × ℝ × ℝ;  x✝ : p ∈ Ioi 0 ×ˢ Ioi 0 ×ˢ Ioo (-1) 1 \ Ioo 0 B ×ˢ Ioo 0 B ×ˢ Ioo (-1) 1
    --> a : p ∈ Ioi 0 ×ˢ Ioi 0 ×ˢ Ioo (-1) 1;  b : p ∉ Ioo 0 B ×ˢ Ioo 0 B ×ˢ Ioo (-1) 1
    --> ⊢ 8 * p.1 ^ 2 * p.2.1 ^ 2 * F (Ch y p.1 p.2.1 p.2.2) = 0
    rw [h0 _ _ _ (Ioo_subset_Icc_self a.2.2), mul_zero]
    --> ⊢ B ≤ p.1 ∨ B ≤ p.2.1
    by_contra! c; /-> c : p.1 < B ∧ p.2.1 < B  ⊢ False -/ exact b ⟨⟨a.1, c.1⟩, ⟨a.2.1, c.2⟩, a.2.2⟩
  refine ⟨((trJ y).iff hF).2 ((b.1.congr_fun e ms).of_forall_diff_eq_zero mt z), ?_⟩
  --> ⊢ ∫ (G : V3), F G ∂mu = 8 * ∫ (r : ℝ) (l : ℝ) in 0..B, ∫ (x : ℝ) in -1..1, g r l x
  rw [(trJ y).int hF, setIntegral_eq_of_subset_of_forall_diff_eq_zero mt
    (prod_mono Ioo_subset_Ioi_self (prod_mono Ioo_subset_Ioi_self le_rfl)) z, ← setIntegral_congr_fun ms e, b.2]
  --> ⊢ ∫ (x : ℝ) (y : ℝ) in 0..B, ∫ (z : ℝ) in -1..1, 8 * g (x, y, z).1 (x, y, z).2.1 (x, y, z).2.2 = …
  simp only [intervalIntegral.integral_const_mul]

lemma li_inv (i : Fin 3) : LocallyIntegrable (fun G : V3 => 1 / G i) mu := by
  refine locallyIntegrable_iff.2 fun K hK => ?_
  --> K : Set V3;  hK : IsCompact K  ⊢ IntegrableOn (fun G => 1 / G i) K mu
  obtain ⟨f, f1, -, fs, -⟩ := exists_continuous_one_zero_of_isCompact (hK.image (pm (.swap 0 i)).continuous) isClosed_empty (disjoint_empty _)
  --> f : C(V3, ℝ);  f1 : EqOn (⇑f) 1 (⇑(pm (Equiv.swap 0 i)) '' K);  fs : HasCompactSupport ⇑f
  obtain ⟨B, hB, h⟩ := ((eventually_ge_atTop 0).and (Ch_far 0 fs)).exists
  --> B : ℝ;  hB : 0 ≤ B;  h : ∀ (r l x : ℝ), x ∈ Icc (-1) 1 → B ≤ r ∨ B ≤ l → Ch 0 r l x ∉ tsupport ⇑f
  have := (chart_box 0 hB (F := fun G => f G / G 0) (Measurable.aestronglyMeasurable (by fun_prop)) (fun r l x => l ^ 2 * f (Ch 0 r l x))
    (by unfold Ch; fun_prop) (fun r l x a b => by simp [image_eq_zero_of_notMem_tsupport (h r l x a b)])
    (fun r l x a b => by rw [show Ch 0 r l x 0 = r ^ 2 from rfl]; field_simp)).1
  --> this : Integrable (fun G => f G / G 0) mu
  refine ((pm_mp (.swap 0 i)).integrable_comp_of_integrable this).integrableOn.congr_fun (fun G hG => ?_) hK.measurableSet
  --> G : V3;  hG : G ∈ K  ⊢ ((fun G => f G / G 0) ∘ ⇑(pm (Equiv.swap 0 i))) G = 1 / G i
  simp [f1 (mem_image_of_mem _ hG)]
lemma li_coul (i : Fin 3) : LocallyIntegrable (fun G : V3 => 1 / √(G i)) mu := by
  refine ((li_inv i).add (locallyIntegrable_const 1)).mono (Measurable.aestronglyMeasurable (by fun_prop)) (ae_cone.mono fun G h => ?_)
  --> G : V3;  h : G ∈ cone  ⊢ ‖1 / √(G i)‖ ≤ ‖((fun G => 1 / G i) + fun x => 1) G‖
  have := cone_pos h i
  --> this : 0 < G i
  have e : 1 / G i = (1 / √(G i)) ^ 2 := by rw [div_pow, Real.sq_sqrt this.le, one_pow]
  rw [Pi.add_apply, Real.norm_of_nonneg (by positivity), Real.norm_of_nonneg (by positivity), e]
  --> ⊢ 1 / √(G i) ≤ (1 / √(G i)) ^ 2 + 1
  nlinarith [sq_nonneg (1 / √(G i) - 1 / 2)]
end Y
end

/-! The length of the string, as a function of the triangle. -/
noncomputable section
namespace Y
open MeasureTheory Set Filter Topology
open scoped RealInnerProductSpace

lemma sl_le (x : Fin 3 → Space) (y : Space) : stringLength x ≤ ‖x 0 - y‖ + ‖x 1 - y‖ + ‖x 2 - y‖ := by
  rw [← Fin.sum_univ_three fun i => ‖x i - y‖]
  --> ⊢ stringLength x ≤ ∑ i, ‖x i - y‖
  exact ciInf_le (f := fun y => ∑ i, ‖x i - y‖) ⟨0, by rintro _ ⟨y, rfl⟩; positivity⟩ y
lemma le_sl {x : Fin 3 → Space} {c : ℝ} (h : ∀ y, c ≤ ‖x 0 - y‖ + ‖x 1 - y‖ + ‖x 2 - y‖) : c ≤ stringLength x :=
  le_ciInf fun y => by rw [Fin.sum_univ_three]; /-> ⊢ c ≤ ‖x 0 - y‖ + ‖x 1 - y‖ + ‖x 2 - y‖ -/ exact h y
lemma sl_cont : Continuous stringLength := by
  refine (LipschitzWith.of_le_add_mul 3 fun x z => sub_le_iff_le_add.1 (le_sl fun y => ?_)).continuous
  --> x z : Fin 3 → Space;  y : Space  ⊢ stringLength x - ↑3 * dist x z ≤ ‖z 0 - y‖ + ‖z 1 - y‖ + ‖z 2 - y‖
  have h : ∀ i, ‖x i - y‖ ≤ dist x z + ‖z i - y‖ := fun i => by
    --> i : Fin 3  ⊢ ‖x i - y‖ ≤ dist x z + ‖z i - y‖
    have := dist_le_pi_dist x z i
    --> this : dist (x i) (z i) ≤ dist x z
    rw [dist_eq_norm] at this; /-> this : ‖x i - z i‖ ≤ dist x z -/ linarith [norm_sub_le_norm_sub_add_norm_sub (x i) (z i) y]
  push_cast; /-> ⊢ stringLength x - 3 * dist x z ≤ ‖z 0 - y‖ + ‖z 1 - y‖ + ‖z 2 - y‖ -/ linarith [sl_le x y, h 0, h 1, h 2]
lemma sl_iso (x : Fin 3 → Space) (X : Space) (g : Space ≃ₗᵢ[ℝ] Space) : stringLength (fun i => X + g (x i)) = stringLength x := by
  unfold stringLength
  --> ⊢ ⨅ y, ∑ i, ‖(fun i => X + g (x i)) i - y‖ = ⨅ y, ∑ i, ‖x i - y‖
  rw [← (g.toEquiv.trans (Equiv.addLeft X)).iInf_comp]; /-> ⊢ ⨅ x_1, ∑ i, ‖(fun i => X + g (x i)) i - (g.toEquiv.trans (Equiv.addLeft X)) x_1‖ = ⨅ y, ∑ i, ‖x i - y‖ -/ simp [← map_sub]
lemma sl_perm (x : Fin 3 → Space) (s : Equiv.Perm (Fin 3)) : stringLength (fun i => x (s i)) = stringLength x := by
  unfold stringLength; congr 1; ext y; /-> y : Space  ⊢ ∑ i, ‖(fun i => x (s i)) i - y‖ = ∑ i, ‖x i - y‖ -/ exact Equiv.sum_comp s fun i => ‖x i - y‖

def ee (c : Fin 3) : Space := EuclideanSpace.single c 1
def cfg (y : S6) : Fin 3 → Space := ![0, y.1, y.2]
def foot (G : V3) : ℝ := (G 0 + G 1 - G 2) / (2 * √(G 0))
def sec (G : V3) : S6 := (√(G 0) • ee 0, foot G • ee 0 + √(G 1 - foot G ^ 2) • ee 1)
lemma foot_lt {G : V3} (h : G ∈ cone) : 0 < G 1 - foot G ^ 2 := by
  have := h.1
  --> this : 0 < G 0
  rw [foot, div_pow, mul_pow, Real.sq_sqrt h.1.le, sub_pos, div_lt_iff₀ (by positivity)]; /-> ⊢ (G 0 + G 1 - G 2) ^ 2 < G 1 * (2 ^ 2 * G 0) -/ linarith [h.2]
lemma gram_sec {G : V3} (h : G ∈ cone) : gram (sec G) = G := by
  have a := Real.sq_sqrt h.1.le
  --> a : √(G 0) ^ 2 = G 0
  have b := Real.sq_sqrt (foot_lt h).le
  --> b : √(G 1 - foot G ^ 2) ^ 2 = G 1 - foot G ^ 2
  have c : foot G * (2 * √(G 0)) = _ := div_mul_cancel₀ _ (by have := h.1; /-> this : 0 < G 0  ⊢ 2 * √(G 0) ≠ 0 -/ positivity)
  --> c : foot G * (2 * √(G 0)) = G 0 + G 1 - G 2
  ext i; /-> i : Fin 3  ⊢ gram (sec G) i = G i -/ fin_cases i <;> simp [gram, sec, EuclideanSpace.norm_sq_eq, Fin.sum_univ_three, ee] <;> linarith
lemma inner_comb (y : S6) (a b c d : ℝ) : ⟪a • y.1 + b • y.2, c • y.1 + d • y.2⟫ =
    a * c * gram y 0 + b * d * gram y 1 + (a * d + b * c) * (gram y 0 + gram y 1 - gram y 2) / 2 := by
  simp only [inner_add_left, inner_add_right, real_inner_smul_left, real_inner_smul_right, real_inner_comm y.1 y.2]
  --> ⊢ c * (a * ⟪y.1, y.1⟫) + c * (b * ⟪y.1, y.2⟫) + (d * (a * ⟪y.1, y.2⟫) + d * (b * ⟪y.2, y.2⟫)) = …
  simp only [gram, Matrix.cons_val, norm_sub_sq_real, real_inner_self_eq_norm_sq]; /-> ⊢ c * (a * ‖y.1‖ ^ 2) + c * (b * ⟪y.1, y.2⟫) + (d * (a * ⟪y.1, y.2⟫) + d * (b * ‖y.2‖ ^ 2)) = a * c * ‖y.1‖ ^ 2 + b * d * ‖y.2‖ ^ 2 + (a * d + b * c) * (‖y.1‖ ^ 2 + ‖y.2‖ ^ 2 - (‖y.1‖ ^ 2 - 2 * ⟪y.1, y.2⟫ + ‖y.2‖ ^ 2)) / 2 -/ ring
lemma sec_gram {y : S6} (h : gram y ∈ cone) : ∃ g : Space ≃ₗᵢ[ℝ] Space, (g (sec (gram y)).1, g (sec (gram y)).2) = y := by
  have I := inner_comb y
  --> I : ∀ (a b c d : ℝ), ⟪a • y.1 + b • y.2, c • y.1 + d • y.2⟫ = a * c * gram y 0 + b * d * gram y 1 + (a * d + b * c) * (gram y 0 + gram y 1 - gram y 2) / 2
  generalize gram y = G at *
  --> G : V3;  h : G ∈ cone
  --> I : ∀ (a b c d : ℝ), … = a * c * G 0 + b * d * G 1 + (a * d + b * c) * (G 0 + G 1 - G 2) / 2
  --> ⊢ ∃ g, (g (sec G).1, g (sec G).2) = y
  have a := Real.sq_sqrt h.1.le
  --> a : √(G 0) ^ 2 = G 0
  have b := Real.sq_sqrt (foot_lt h).le
  --> b : √(G 1 - foot G ^ 2) ^ 2 = G 1 - foot G ^ 2
  have a0 := Real.sqrt_pos.2 h.1
  --> a0 : 0 < √(G 0)
  have b0 := Real.sqrt_pos.2 (foot_lt h)
  --> b0 : 0 < √(G 1 - foot G ^ 2)
  have c : foot G * (2 * √(G 0)) = _ := div_mul_cancel₀ _ (by positivity)
  --> c : foot G * (2 * √(G 0)) = G 0 + G 1 - G 2
  unfold sec
  --> ⊢ ∃ g, (g (√(G 0) • ee 0, foot G • ee 0 + √(G 1 - foot G ^ 2) • ee 1).1, g (√(G 0) • ee 0, foot G • ee 0 + √(G 1 - foot G ^ 2) • ee 1).2) = y
  generalize √(G 1 - foot G ^ 2) = w at *
  --> w : ℝ;  b : w ^ 2 = G 1 - foot G ^ 2;  b0 : 0 < w
  --> ⊢ ∃ g, (g (√(G 0) • ee 0, foot G • ee 0 + w • ee 1).1, g (√(G 0) • ee 0, foot G • ee 0 + w • ee 1).2) = y
  generalize √(G 0) = r at *
  --> r : ℝ;  a : r ^ 2 = G 0;  a0 : 0 < r;  c : foot G * (2 * r) = G 0 + G 1 - G 2
  --> ⊢ ∃ g, (g (r • ee 0, foot G • ee 0 + w • ee 1).1, g (r • ee 0, foot G • ee 0 + w • ee 1).2) = y
  generalize foot G = f at *
  --> f : ℝ;  b : w ^ 2 = G 1 - f ^ 2;  c : f * (2 * r) = G 0 + G 1 - G 2
  --> ⊢ ∃ g, (g (r • ee 0, f • ee 0 + w • ee 1).1, g (r • ee 0, f • ee 0 + w • ee 1).2) = y
  rw [← c, ← a, show G 1 = w ^ 2 + f ^ 2 by linarith] at I
  --> I : ∀ (a b c d : ℝ), … = a * c * r ^ 2 + b * d * (w ^ 2 + f ^ 2) + (a * d + b * c) * (f * (2 * r)) / 2
  obtain ⟨B, hB⟩ := Orthonormal.exists_orthonormalBasis_extension_of_card_eq (𝕜 := ℝ) (ι := Fin 3)
    (v := fun i => ![1 / r, -f / r / w, 0] i • y.1 + ![0, 1 / w, 0] i • y.2) (s := {0, 1}) (by simp) (by
      --> ⊢ Orthonormal ℝ ({0, 1}.domRestrict fun i => ![1 / r, -f / r / w, 0] i • y.1 + ![0, 1 / w, 0] i • y.2)
      rw [orthonormal_iff_ite]
      --> ⊢ ∀ (i j : ↑{0, 1}), ⟪{0, 1}.domRestrict (fun i => …) i, {0, 1}.domRestrict (fun i => ![1 / r, -f / r / w, 0] i • y.1 + ![0, 1 / w, 0] i • y.2) j⟫ = if i = j then 1 else 0
      rintro ⟨i, rfl | rfl⟩ ⟨j, rfl | rfl⟩ <;> refine (I _ _ _ _).trans ?_ <;> simp [Subtype.ext_iff] <;> field_simp <;> ring)
  --> B : OrthonormalBasis (Fin 3) ℝ Space
  --> hB : ∀ i ∈ {0, 1}, B i = ![1 / r, -f / r / w, 0] i • y.1 + ![0, 1 / w, 0] i • y.2
  refine ⟨B.repr.symm, ?_⟩
  --> ⊢ (B.repr.symm (r • ee 0, f • ee 0 + w • ee 1).1, B.repr.symm (r • ee 0, f • ee 0 + w • ee 1).2) = y
  simp only [map_add, map_smul, ee, B.repr_symm_single, hB 0 (by simp), hB 1 (by simp), Matrix.cons_val]
  --> ⊢ (r • ((1 / r) • y.1 + 0 • y.2), f • ((1 / r) • y.1 + 0 • y.2) + w • ((-f / r / w) • y.1 + (1 / w) • y.2)) = y
  refine Prod.ext ?_ ?_ <;> dsimp only <;> match_scalars <;> field_simp <;> ring
lemma sec_smooth {G : V3} (h : G ∈ cone) : ContDiffAt ℝ 1 sec G := by
  have h0 := h.1
  --> h0 : 0 < G 0
  have a : ContDiffAt ℝ 1 (fun G : V3 => √(G 0)) G := ContDiffAt.sqrt (by fun_prop) h0.ne'
  have b : ContDiffAt ℝ 1 foot G := ContDiffAt.div (by fun_prop) (contDiffAt_const.mul a) (by positivity)
  have c : ContDiffAt ℝ 1 (fun G : V3 => √(G 1 - foot G ^ 2)) G := ContDiffAt.sqrt (by fun_prop) (foot_lt h).ne'
  exact (a.smul contDiffAt_const).prodMk ((b.smul contDiffAt_const).add (c.smul contDiffAt_const))

def Ls (G : V3) : ℝ := stringLength (cfg (sec G))
lemma Ls_gram {x : Fin 3 → Space} (h : gram (x 1 - x 0, x 2 - x 0) ∈ cone) : Ls (gram (x 1 - x 0, x 2 - x 0)) = stringLength x := by
  obtain ⟨g, hg⟩ := sec_gram h
  --> g : Space ≃ₗᵢ[ℝ] Space
  --> hg : (g (sec (gram (x 1 - x 0, x 2 - x 0))).1, g (sec (gram (x 1 - x 0, x 2 - x 0))).2) = (x 1 - x 0, x 2 - x 0)
  rw [Prod.mk.injEq] at hg
  --> hg : g (sec (gram (x 1 - x 0, x 2 - x 0))).1 = x 1 - x 0 ∧ g (sec (gram (x 1 - x 0, x 2 - x 0))).2 = x 2 - x 0
  rw [Ls, ← sl_iso _ (x 0) g]; congr 1; funext i; /-> i : Fin 3  ⊢ x 0 + g (cfg (sec (gram (x 1 - x 0, x 2 - x 0))) i) = x i -/ fin_cases i <;> simp [cfg, hg]
lemma Ls_pm {G : V3} (h : G ∈ cone) (s : Equiv.Perm (Fin 3)) : Ls (pm s G) = Ls G := by
  let r : Equiv.Perm (Fin 3) := Fin.revPerm.trans (s.trans Fin.revPerm)
  have : gram (cfg (sec G) (r 1) - cfg (sec G) (r 0), cfg (sec G) (r 2) - cfg (sec G) (r 0)) = pm s (gram (sec G)) := by
    ext i
    --> i : Fin 3  ⊢ gram … i = (pm s) (gram (sec G)) i
    rcases perm_cases s with e | e | e | e | e | e <;> fin_cases i <;> simp [r, e, cfg, gram, norm_sub_rev, Fin.rev]
  rw [gram_sec h] at this
  --> this : gram (cfg (sec G) (r 1) - cfg (sec G) (r 0), cfg (sec G) (r 2) - cfg (sec G) (r 0)) = (pm s) G
  rw [← this, Ls_gram (x := fun i => cfg (sec G) (r i)) (by rwa [this, pm_cone]), sl_perm, Ls]
lemma sqrt_sec {G : V3} (h : G ∈ cone) : √(G 0) = ‖(sec G).1‖ ∧ √(G 1) = ‖(sec G).2‖ ∧ √(G 2) = ‖(sec G).1 - (sec G).2‖ := by
  have := gram_sec h
  --> this : gram (sec G) = G
  generalize sec G = y at *
  --> y : S6;  this : gram y = G  ⊢ √(G 0) = ‖y.1‖ ∧ √(G 1) = ‖y.2‖ ∧ √(G 2) = ‖y.1 - y.2‖
  subst this; /-> h : gram y ∈ cone  ⊢ √(gram y 0) = ‖y.1‖ ∧ √(gram y 1) = ‖y.2‖ ∧ √(gram y 2) = ‖y.1 - y.2‖ -/ simp [gram]
lemma Ls_bounds {G : V3} (h : G ∈ cone) : (√(G 0) + √(G 1) + √(G 2)) / 2 ≤ Ls G ∧ Ls G ≤ √(G 0) + √(G 1) := by
  simp only [sqrt_sec h, Ls]
  --> ⊢ (‖(sec G).1‖ + ‖(sec G).2‖ + ‖(sec G).1 - (sec G).2‖) / 2 ≤ stringLength (cfg (sec G)) ∧ stringLength (cfg (sec G)) ≤ ‖(sec G).1‖ + ‖(sec G).2‖
  generalize sec G = p
  --> p : S6
  --> ⊢ (‖p.1‖ + ‖p.2‖ + ‖p.1 - p.2‖) / 2 ≤ stringLength (cfg p) ∧ stringLength (cfg p) ≤ ‖p.1‖ + ‖p.2‖
  refine ⟨le_sl fun y => ?_, by simpa [cfg] using sl_le (cfg p) 0⟩
  --> y : Space  ⊢ (‖p.1‖ + ‖p.2‖ + ‖p.1 - p.2‖) / 2 ≤ ‖cfg p 0 - y‖ + ‖cfg p 1 - y‖ + ‖cfg p 2 - y‖
  simp only [cfg, Matrix.cons_val, zero_sub, norm_neg]
  --> ⊢ (‖p.1‖ + ‖p.2‖ + ‖p.1 - p.2‖) / 2 ≤ ‖y‖ + ‖p.1 - y‖ + ‖p.2 - y‖
  linarith [norm_sub_norm_le p.1 y, norm_sub_norm_le p.2 y, norm_sub_le_norm_sub_add_norm_sub p.1 y p.2, norm_sub_rev y p.2]
lemma li_Ls : LocallyIntegrable Ls mu := by
  refine (by fun_prop : Continuous fun G : V3 => √(G 0) + √(G 1)).locallyIntegrable.mono
    ((sl_cont.comp (by unfold cfg; fun_prop : Continuous cfg)).measurable.comp
      (by unfold sec foot; fun_prop : Measurable sec)).aestronglyMeasurable (ae_cone.mono fun G h => ?_)
  --> G : V3;  h : G ∈ cone  ⊢ ‖Ls G‖ ≤ ‖√(G 0) + √(G 1)‖
  exact abs_le_abs_of_nonneg (le_trans (by positivity) (Ls_bounds h).1) (Ls_bounds h).2

def ip (G : V3) (a b c d : ℝ) : ℝ := a * c * G 0 + b * d * G 1 + (a * d + b * c) * (G 0 + G 1 - G 2) / 2
lemma norm_comb {G : V3} (h : G ∈ cone) {a b r : ℝ} (hr : 0 ≤ r) (e : ip G a b a b ≤ r ^ 2) : ‖a • (sec G).1 + b • (sec G).2‖ ≤ r :=
  le_of_sq_le_sq (by rwa [← real_inner_self_eq_norm_sq, inner_comb, gram_sec h]) hr
lemma Ls_dual {G : V3} (h : G ∈ cone) (a b c d : ℝ) (h1 : ip G a b a b ≤ 1 ^ 2) (h2 : ip G c d c d ≤ 1 ^ 2)
    (h3 : ip G (a + c) (b + d) (a + c) (b + d) ≤ 1 ^ 2) : ip G a b 1 0 + ip G c d 0 1 ≤ Ls G := by
  refine le_sl fun y => ?_
  --> y : Space
  --> ⊢ ip G a b 1 0 + ip G c d 0 1 ≤ ‖cfg (sec G) 0 - y‖ + ‖cfg (sec G) 1 - y‖ + ‖cfg (sec G) 2 - y‖
  have cs : ∀ {e : Space}, ‖e‖ ≤ 1 → ∀ w, ⟪e, w⟫ ≤ ‖w‖ := fun he w =>
    (real_inner_le_norm _ _).trans (mul_le_of_le_one_left (norm_nonneg _) he)
  have i1 := cs (norm_comb h zero_le_one h1) ((sec G).1 - y)
  --> i1 : ⟪a • (sec G).1 + b • (sec G).2, (sec G).1 - y⟫ ≤ ‖(sec G).1 - y‖
  have i2 := cs (norm_comb h zero_le_one h2) ((sec G).2 - y)
  --> i2 : ⟪c • (sec G).1 + d • (sec G).2, (sec G).2 - y⟫ ≤ ‖(sec G).2 - y‖
  have i3 := cs (norm_comb h zero_le_one h3) y
  --> i3 : ⟪(a + c) • (sec G).1 + (b + d) • (sec G).2, y⟫ ≤ ‖y‖
  have e1 := inner_comb (sec G) a b 1 0
  --> e1 : ⟪a • (sec G).1 + b • (sec G).2, 1 • (sec G).1 + 0 • (sec G).2⟫ = a * 1 * gram (sec G) 0 + b * 0 * gram (sec G) 1 + (a * 0 + b * 1) * (gram (sec G) 0 + gram (sec G) 1 - gram (sec G) 2) / 2
  have e2 := inner_comb (sec G) c d 0 1
  --> e2 : ⟪c • (sec G).1 + d • (sec G).2, 0 • (sec G).1 + 1 • (sec G).2⟫ = c * 0 * gram (sec G) 0 + d * 1 * gram (sec G) 1 + (c * 1 + d * 0) * (gram (sec G) 0 + gram (sec G) 1 - gram (sec G) 2) / 2
  simp only [gram_sec h, inner_add_left, inner_add_right, inner_sub_right, real_inner_smul_left, real_inner_smul_right] at i1 i2 i3 e1 e2
  --> i1 : a * ⟪(sec G).1, (sec G).1⟫ + b * ⟪(sec G).2, (sec G).1⟫ - (a * ⟪(sec G).1, y⟫ + b * ⟪(sec G).2, y⟫) ≤ ‖(sec G).1 - y‖
  --> i2 : c * ⟪(sec G).1, (sec G).2⟫ + d * ⟪(sec G).2, (sec G).2⟫ - (c * ⟪(sec G).1, y⟫ + d * ⟪(sec G).2, y⟫) ≤ ‖(sec G).2 - y‖
  --> i3 : (a + c) * ⟪(sec G).1, y⟫ + (b + d) * ⟪(sec G).2, y⟫ ≤ ‖y‖
  --> e1 : 1 * (a * ⟪(sec G).1, (sec G).1⟫) + 1 * (b * ⟪(sec G).2, (sec G).1⟫) + (0 * (a * ⟪(sec G).1, (sec G).2⟫) + 0 * (b * ⟪(sec G).2, (sec G).2⟫)) = a * 1 * G 0 + b * 0 * G 1 + (a * 0 + b * 1) * (G 0 + G 1 - G 2) / 2
  --> e2 : 0 * (c * ⟪(sec G).1, (sec G).1⟫) + 0 * (d * ⟪(sec G).2, (sec G).1⟫) + (1 * (c * ⟪(sec G).1, (sec G).2⟫) + 1 * (d * ⟪(sec G).2, (sec G).2⟫)) = c * 0 * G 0 + d * 1 * G 1 + (c * 1 + d * 0) * (G 0 + G 1 - G 2) / 2
  simp only [cfg, Matrix.cons_val, zero_sub, norm_neg, ip]; /-> ⊢ a * 1 * G 0 + b * 0 * G 1 + (a * 0 + b * 1) * (G 0 + G 1 - G 2) / 2 + (c * 0 * G 0 + d * 1 * G 1 + (c * 1 + d * 0) * (G 0 + G 1 - G 2) / 2) ≤ ‖y‖ + ‖(sec G).1 - y‖ + ‖(sec G).2 - y‖ -/ linarith
lemma Ls_outer {a b x : ℝ} (ha : 0 < a) (hb : 0 < b) (hx : x ≤ -1 / 2) (h : ![a ^ 2, b ^ 2, a ^ 2 + b ^ 2 - 2 * a * b * x] ∈ cone) :
    Ls ![a ^ 2, b ^ 2, a ^ 2 + b ^ 2 - 2 * a * b * x] = a + b := by
  refine le_antisymm (by simpa [ha.le, hb.le] using (Ls_bounds h).2) (le_trans ?_ (Ls_dual h (1 / a) 0 0 (1 / b) ?_ ?_ ?_)) <;>
    simp only [ip, Matrix.cons_val] <;> field_simp <;> nlinarith [mul_pos ha hb, mul_pos (mul_pos ha hb) (mul_pos ha hb)]
lemma Ls_fermat {d e f : ℝ} (hd : 0 ≤ d) (he : 0 < e) (hf : 0 < f)
    (h : ![d ^ 2 + d * e + e ^ 2, d ^ 2 + d * f + f ^ 2, e ^ 2 + e * f + f ^ 2] ∈ cone) :
    Ls ![d ^ 2 + d * e + e ^ 2, d ^ 2 + d * f + f ^ 2, e ^ 2 + e * f + f ^ 2] = d + e + f := by
  obtain ⟨S, hS⟩ : ∃ S, S = d * e + d * f + e * f := ⟨_, rfl⟩
  have S0 : 0 < S := by rw [hS]; /-> ⊢ 0 < d * e + d * f + e * f -/ positivity
  apply le_antisymm
  --> ⊢ Ls ![d ^ 2 + d * e + e ^ 2, d ^ 2 + d * f + f ^ 2, e ^ 2 + e * f + f ^ 2] ≤ d + e + f
  · have n0 := norm_comb h (a := -(d * f / S)) (b := -(d * e / S)) hd (le_of_eq (by simp only [ip, Matrix.cons_val]; field_simp; rw [hS]; /-> ⊢ d ^ 2 * ((f ^ 2 * (d * (d + e) + e ^ 2) + e ^ 2 * (d * (d + f) + f ^ 2)) * 2 + f * e * (1 + 1) * (d * (d + e) + e ^ 2 + (d * (d + f) + f ^ 2) - (e * (e + f) + f ^ 2))) = d ^ 2 * (d * e + d * f + e * f) ^ 2 * 2 -/ ring))
    --> n0 : ‖-(d * f / S) • (sec ![d ^ 2 + d * e + e ^ 2, d ^ 2 + d * f + f ^ 2, e ^ 2 + e * f + f ^ 2]).1 + -(d * e / S) • (sec ![d ^ 2 + d * e + e ^ 2, d ^ 2 + d * f + f ^ 2, e ^ 2 + e * f + f ^ 2]).2‖ ≤ d
    have n1 := norm_comb h (a := 1 - d * f / S) (b := -(d * e / S)) he.le (le_of_eq (by simp only [ip, Matrix.cons_val]; field_simp; rw [hS]; /-> ⊢ ((d * e + d * f + e * f - d * f) ^ 2 * (d * (d + e) + e ^ 2) + d ^ 2 * e ^ 2 * (d * (d + f) + f ^ 2)) * 2 + d * (d * e + d * f + e * f - d * f) * e * (-1 + -1) * (d * (d + e) + e ^ 2 + (d * (d + f) + f ^ 2) - (e * (e + f) + f ^ 2)) = (d * e + d * f + e * f) ^ 2 * e ^ 2 * 2 -/ ring))
    --> n1 : ‖(1 - d * f / S) • (sec ![d ^ 2 + d * e + e ^ 2, d ^ 2 + d * f + f ^ 2, e ^ 2 + e * f + f ^ 2]).1 + -(d * e / S) • (sec ![d ^ 2 + d * e + e ^ 2, d ^ 2 + d * f + f ^ 2, e ^ 2 + e * f + f ^ 2]).2‖ ≤ e
    have n2 := norm_comb h (a := -(d * f / S)) (b := 1 - d * e / S) hf.le (le_of_eq (by simp only [ip, Matrix.cons_val]; field_simp; rw [hS]; /-> ⊢ (d ^ 2 * f ^ 2 * (d * (d + e) + e ^ 2) + (d * e + d * f + e * f - d * e) ^ 2 * (d * (d + f) + f ^ 2)) * 2 + d * f * (d * e + d * f + e * f - d * e) * (-1 + -1) * (d * (d + e) + e ^ 2 + (d * (d + f) + f ^ 2) - (e * (e + f) + f ^ 2)) = f ^ 2 * (d * e + d * f + e * f) ^ 2 * 2 -/ ring))
    --> n2 : ‖-(d * f / S) • (sec ![d ^ 2 + d * e + e ^ 2, d ^ 2 + d * f + f ^ 2, e ^ 2 + e * f + f ^ 2]).1 + (1 - d * e / S) • (sec ![d ^ 2 + d * e + e ^ 2, d ^ 2 + d * f + f ^ 2, e ^ 2 + e * f + f ^ 2]).2‖ ≤ f
    unfold Ls; generalize sec _ = p at *
    --> p : S6;  n0 : ‖-(d * f / S) • p.1 + -(d * e / S) • p.2‖ ≤ d
    --> n1 : ‖(1 - d * f / S) • p.1 + -(d * e / S) • p.2‖ ≤ e
    --> n2 : ‖-(d * f / S) • p.1 + (1 - d * e / S) • p.2‖ ≤ f  ⊢ stringLength (cfg p) ≤ d + e + f
    refine (sl_le _ ((d * f / S) • p.1 + (d * e / S) • p.2)).trans (le_trans (le_of_eq ?_) (add_le_add (add_le_add n0 n1) n2))
    --> ⊢ ‖cfg p 0 - ((d * f / S) • p.1 + (d * e / S) • p.2)‖ + ‖cfg p 1 - ((d * f / S) • p.1 + (d * e / S) • p.2)‖ + ‖cfg p 2 - ((d * f / S) • p.1 + (d * e / S) • p.2)‖ = ‖-(d * f / S) • p.1 + -(d * e / S) • p.2‖ + ‖(1 - d * f / S) • p.1 + -(d * e / S) • p.2‖ + ‖-(d * f / S) • p.1 + (1 - d * e / S) • p.2‖
    simp only [cfg, Matrix.cons_val]
    --> ⊢ ‖0 - …‖ + ‖p.1 - …‖ + ‖p.2 - …‖ = …
    refine congrArg₂ _ (congrArg₂ _ ?_ ?_) ?_ <;> congr 1 <;> module
  --> ⊢ d + e + f ≤ Ls ![d ^ 2 + d * e + e ^ 2, d ^ 2 + d * f + f ^ 2, e ^ 2 + e * f + f ^ 2]
  · refine le_trans (le_of_eq ?_) (Ls_dual h ((f + d) / S) (-d / S) (-d / S) ((e + d) / S) (le_of_eq ?_) (le_of_eq ?_) (le_of_eq ?_)) <;>
      simp only [ip, Matrix.cons_val] <;> field_simp <;> rw [hS] <;> ring
lemma Ls_inner {a b x : ℝ} (ha : 0 < a) (hb : 0 < b) (h1 : -1 / 2 ≤ x) (h2 : x ≤ 1 / 2) (h : ![a ^ 2, b ^ 2, a ^ 2 + b ^ 2 - 2 * a * b * x] ∈ cone) :
    Ls ![a ^ 2, b ^ 2, a ^ 2 + b ^ 2 - 2 * a * b * x] = √(a ^ 2 + b ^ 2 + a * b * (√(3 * (1 - x ^ 2)) - x)) := by
  have w2 := Real.sq_sqrt (show 0 ≤ 3 * (1 - x ^ 2) by nlinarith)
  --> w2 : √(3 * (1 - x ^ 2)) ^ 2 = 3 * (1 - x ^ 2)
  have w1 := abs_le.1 (Real.abs_le_sqrt (show (3 * x) ^ 2 ≤ 3 * (1 - x ^ 2) by nlinarith))
  --> w1 : -√(3 * (1 - x ^ 2)) ≤ 3 * x ∧ 3 * x ≤ √(3 * (1 - x ^ 2))
  generalize √(3 * (1 - x ^ 2)) = w at *
  --> w : ℝ;  w2 : w ^ 2 = 3 * (1 - x ^ 2);  w1 : -w ≤ 3 * x ∧ 3 * x ≤ w
  --> ⊢ Ls ![a ^ 2, b ^ 2, a ^ 2 + b ^ 2 - 2 * a * b * x] = √(a ^ 2 + b ^ 2 + a * b * (w - x))
  have p1 : 0 ≤ w + 3 * x := by linarith
  have p2 : 0 ≤ w - 3 * x := by linarith
  have p3 : 0 ≤ w - x := by linarith
  have L1 : 0 < a ^ 2 + b ^ 2 + a * b * (w - x) := by positivity
  have L2 := Real.sq_sqrt L1.le
  --> L2 : √(a ^ 2 + b ^ 2 + a * b * (w - x)) ^ 2 = a ^ 2 + b ^ 2 + a * b * (w - x)
  have L0 := Real.sqrt_pos.2 L1
  --> L0 : 0 < √(a ^ 2 + b ^ 2 + a * b * (w - x))
  generalize √(a ^ 2 + b ^ 2 + a * b * (w - x)) = L at *
  --> L : ℝ;  L2 : L ^ 2 = a ^ 2 + b ^ 2 + a * b * (w - x);  L0 : 0 < L
  --> ⊢ Ls ![a ^ 2, b ^ 2, a ^ 2 + b ^ 2 - 2 * a * b * x] = L
  have key := Ls_fermat (d := a * b * (w + 3 * x) / (3 * L)) (e := (3 * a ^ 2 + a * b * (w - 3 * x)) / (3 * L))
    (f := (3 * b ^ 2 + a * b * (w - 3 * x)) / (3 * L)) (by positivity) (by positivity) (by positivity)
  have aux : ∀ (G G' : V3) (c : ℝ), G ∈ cone → (G' ∈ cone → Ls G' = c) → G' = G → c = L → Ls G = L := by
    rintro G _ _ a b rfl rfl; /-> ha : 0 < a✝;  hb : 0 < b✝;  h : ![a✝ ^ 2, b✝ ^ 2, a✝ ^ 2 + b✝ ^ 2 - 2 * a✝ * b✝ * x] ∈ cone;  L1 : 0 < a✝ ^ 2 + b✝ ^ 2 + a✝ * b✝ * (w - x);  G'✝ : V3;  b : G'✝ ∈ cone → Ls G'✝ = c✝;  a : G'✝ ∈ cone;  L2 : c✝ ^ 2 = a✝ ^ 2 + b✝ ^ 2 + a✝ * b✝ * (w - x);  L0 : 0 < c✝  ⊢ Ls G'✝ = c✝ -/ exact b a
  refine aux _ _ _ h key ?_ (by field_simp; /-> ⊢ a * (b * (w + 3 * x) + (a * 3 + b * (w - 3 * x))) + b * (b * 3 + a * (w - 3 * x)) = 3 * L ^ 2 -/ linear_combination -3 * L2)
  clear key aux h
  simp only [Matrix.vecCons_inj, and_true]
  refine ⟨?_, ?_, ?_⟩ <;> field_simp <;> rw [L2] <;> ring_nf <;> rw [w2] <;> ring

def Vr (sig kap : ℝ) (G : V3) : ℝ := sig * Ls G - kap * (1 / √(G 0) + 1 / √(G 1) + 1 / √(G 2))
lemma li_Vr (sig kap : ℝ) : LocallyIntegrable (Vr sig kap) mu :=
  li_comb (li_Ls.smul sig) (((li_coul 0).add (li_coul 1)).add (li_coul 2)) kap
end Y
end

/-! The claim in nine dimensions is equivalent to one on the space of triangles. -/
noncomputable section
namespace Y
open MeasureTheory Set Filter Topology

def kin6 (k : V3) (L : S6 →L[ℝ] ℝ) : ℝ := ∑ c, (k 2 * L (ee c, ee c) ^ 2 + k 1 * L (ee c, 0) ^ 2 + k 0 * L (0, ee c) ^ 2)
@[fun_prop] lemma kin6_cont (k : V3) : Continuous (kin6 k) := by unfold kin6; /-> ⊢ Continuous fun L => ∑ c, (k 2 * L (ee c, ee c) ^ 2 + k 1 * L (ee c, 0) ^ 2 + k 0 * L (0, ee c) ^ 2) -/ fun_prop
variable {k : V3} {V : V3 → ℝ}
lemma kin6_nonneg (hk : ∀ i, 0 ≤ k i) (L : S6 →L[ℝ] ℝ) : 0 ≤ kin6 k L := by
  have := hk 0; have := hk 1; have := hk 2; unfold kin6; /-> this✝¹ : 0 ≤ k 0;  this✝ : 0 ≤ k 1;  this : 0 ≤ k 2  ⊢ 0 ≤ ∑ c, (k 2 * L (ee c, ee c) ^ 2 + k 1 * L (ee c, 0) ^ 2 + k 0 * L (0, ee c) ^ 2) -/ positivity
lemma kin6_cc (k : V3) {f : S6 → ℝ} (h : ContDiff ℝ 1 f) (c : HasCompactSupport f) :
    Continuous (fun y => kin6 k (fderiv ℝ f y)) ∧ HasCompactSupport fun y => kin6 k (fderiv ℝ f y) :=
  ⟨(kin6_cont k).comp (h.continuous_fderiv one_ne_zero), (c.fderiv ℝ).comp_left (g := kin6 k) (by simp [kin6])⟩
lemma kin6_int (k : V3) {f : S6 → ℝ} (h : ContDiff ℝ 1 f) (c : HasCompactSupport f) : Integrable fun y => kin6 k (fderiv ℝ f y) :=
  (kin6_cc k h c).1.integrable_of_hasCompactSupport (kin6_cc k h c).2
lemma gram_smooth : ContDiff ℝ (⊤ : ℕ∞) gram := contDiff_pi.2 fun i => by
  --> ⊢ ContDiff ℝ ↑⊤ fun x => gram x i
  fin_cases i
  --> ⊢ ContDiff ℝ ↑⊤ fun x => gram x ((fun i => i) ⟨0, ⋯⟩)
  exacts [contDiff_fst.norm_sq ℝ, contDiff_snd.norm_sq ℝ, (contDiff_fst.sub contDiff_snd).norm_sq ℝ]
lemma kin6_gram (k : V3) {f : V3 → ℝ} {y : S6} (h : DifferentiableAt ℝ f (gram y)) :
    kin6 k (fderiv ℝ (fun y => f (gram y)) y) = Kin k (gram y) (grad f (gram y)) (grad f (gram y)) := by
  have d : ∀ w : S6, fderiv ℝ (fun y => f (gram y)) y w = grad f (gram y) 0 * (2 * inner ℝ y.1 w.1) +
      grad f (gram y) 1 * (2 * inner ℝ y.2 w.2) + grad f (gram y) 2 * (2 * inner ℝ (y.1 - y.2) (w.1 - w.2)) := fun w => by
    --> w : S6
    --> ⊢ (fderiv ℝ (fun y => f (gram y)) y) w = grad f (gram y) 0 * (2 * inner ℝ y.1 w.1) + grad f (gram y) 1 * (2 * inner ℝ y.2 w.2) + grad f (gram y) 2 * (2 * inner ℝ (y.1 - y.2) (w.1 - w.2))
    have l : ∀ a b : Space, HasDerivAt (fun t : ℝ => a + t • b) b 0 := fun a b => by
      --> a b : Space  ⊢ HasDerivAt (fun t => a + t • b) b 0
      simpa using ((hasDerivAt_id (0 : ℝ)).smul_const b).const_add a
    have := chain (f := f) (by simpa [gram] using h) (l y.1 w.1).norm_sq (l y.2 w.2).norm_sq ((l y.1 w.1).sub (l y.2 w.2)).norm_sq
    refine (HasDerivAt.unique ((h.comp y (gram_smooth.differentiable (by simp) y)).hasFDerivAt.hasLineDerivAt w) this).trans ?_
    simp [gram]
  simp only [kin6, d]; generalize grad f (gram y) = a
  --> a : V3
  --> ⊢ ∑ x, (k 2 * (a 0 * (2 * inner ℝ y.1 (ee x)) + a 1 * (2 * inner ℝ y.2 (ee x)) + a 2 * (2 * inner ℝ (y.1 - y.2) (ee x - ee x))) ^ 2 + k 1 * (a 0 * (2 * inner ℝ y.1 (ee x)) + a 1 * (2 * inner ℝ y.2 0) + a 2 * (2 * inner ℝ (y.1 - y.2) (ee x - 0))) ^ 2 + k 0 * (a 0 * (2 * inner ℝ y.1 0) + a 1 * (2 * inner ℝ y.2 (ee x)) + a 2 * (2 * inner ℝ (y.1 - y.2) (0 - ee x))) ^ 2) = Kin k (gram y) a a
  simp [Kin, gram, EuclideanSpace.norm_sq_eq, Fin.sum_univ_three, ee, EuclideanSpace.inner_single_right]; ring
def Q6 (k : V3) (V : V3 → ℝ) (f : S6 → ℝ) : ℝ := (∫ y, kin6 k (fderiv ℝ f y)) + ∫ y, V (gram y) * f y ^ 2
lemma int6 {F : V3 → ℝ} (h : AEStronglyMeasurable F mu) : ∫ G, F G ∂mu = 1 / Real.pi ^ 2 * ∫ y, F (gram y) := by
  rw [tr6.int h, integral_const_mul]
lemma iff6 {F : V3 → ℝ} (h : AEStronglyMeasurable F mu) : Integrable F mu ↔ Integrable fun y => F (gram y) := by
  rw [tr6.iff h, integrable_const_mul_iff (Ne.isUnit (by positivity))]
lemma li6 (hV : LocallyIntegrable V mu) : LocallyIntegrable fun y => V (gram y) := by
  refine locallyIntegrable_iff.2 fun K hK => ?_
  --> K : Set S6;  hK : IsCompact K  ⊢ IntegrableOn (fun y => V (gram y)) K volume
  have c := hK.image gram_cont
  --> c : IsCompact (gram '' K)
  have := (hV.integrableOn_isCompact c).integrable_indicator c.measurableSet
  --> this : Integrable ((gram '' K).indicator V) mu
  exact ((iff6 this.1).1 this).integrableOn.congr_fun (fun y hy => indicator_of_mem (mem_image_of_mem _ hy) _) hK.measurableSet

lemma red_of_six (hV : LocallyIntegrable V mu) (h : ∀ f, ContDiff ℝ (⊤ : ℕ∞) f → HasCompactSupport f → 0 ≤ Q6 k V f)
    {f : V3 → ℝ} (hf : Sm f) : 0 ≤ QQ k V f f := by
  obtain ⟨C, hC⟩ := hf.lip.bd
  --> C : ℝ;  hC : Bd C f
  have := h (fun y => f (gram y)) (hf.1.comp gram_smooth) (.intro (isCompact_closedBall 0 (C + 1)) fun y hy => hC.2.2.2 _ (by
    --> y : S6;  hy : y ∉ Metric.closedBall 0 (C + 1)  ⊢ C < ‖gram y‖
    contrapose! hy
    --> hy : ‖gram y‖ ≤ C  ⊢ y ∈ Metric.closedBall 0 (C + 1)
    have a := (norm_le_pi_norm _ 0).trans hy
    --> a : ‖gram y 0‖ ≤ C
    have b := (norm_le_pi_norm _ 1).trans hy
    --> b : ‖gram y 1‖ ≤ C
    simp [gram] at a b
    --> a : ‖y.1‖ ^ 2 ≤ C;  b : ‖y.2‖ ^ 2 ≤ C
    rw [mem_closedBall_zero_iff, norm_prod_le_iff]
    --> ⊢ ‖y.1‖ ≤ C + 1 ∧ ‖y.2‖ ≤ C + 1
    constructor <;> nlinarith [sq_nonneg (‖y.1‖ - 1 / 2), sq_nonneg (‖y.2‖ - 1 / 2)]))
  --> this : 0 ≤ Q6 k V fun y => f (gram y)
  simp only [Q6, kin6_gram k (hf.c1.differentiable one_ne_zero _), pow_two] at this
  --> this : 0 ≤ (∫ (y : S6), Kin k (gram y) (grad f (gram y)) (grad f (gram y))) + ∫ (y : S6), V (gram y) * (f (gram y) * f (gram y))
  rw [QQ, TT, PP, int6 (intT k hf.lip hf.lip).1, int6 (intP hV hf.lip hf.lip).1, ← mul_add]; /-> ⊢ 0 ≤ 1 / Real.pi ^ 2 * ((∫ (y : S6), Kin k (gram y) (grad f (gram y)) (grad f (gram y))) + ∫ (y : S6), V (gram y) * (f (gram y) * f (gram y))) -/ positivity

lemma six_of_inv (hk : ∀ i, 0 ≤ k i) (hV : LocallyIntegrable V mu) (h : ∀ f, Lip f → 0 ≤ QQ k V f f) {F : S6 → ℝ}
    (c1 : ContDiff ℝ 1 F) (cs : HasCompactSupport F) (inv : ∀ (g : Space ≃ₗᵢ[ℝ] Space) (y : S6), F (g y.1, g y.2) = F y) : 0 ≤ Q6 k V F := by
  let f := fun G => F (sec G)
  have fs : ∀ G ∈ cone, ContDiffAt ℝ 1 f G := fun G hG => c1.contDiffAt.comp G (sec_smooth hG)
  have fe : ∀ y, gram y ∈ cone → F y = f (gram y) := fun y hy => by
    --> y : S6;  hy : gram y ∈ cone  ⊢ F y = f (gram y)
    obtain ⟨g, hg⟩ := sec_gram hy
    --> g : Space ≃ₗᵢ[ℝ] Space;  hg : (g (sec (gram y)).1, g (sec (gram y)).2) = y
    exact (congrArg F hg).symm.trans (inv g _)
  let T := fun G => Kin k G (grad f G) (grad f G)
  have Te : (fun y => kin6 k (fderiv ℝ F y)) =ᵐ[volume] fun y => T (gram y) := (tr6.ae ae_cone).mono fun y hy => by
    --> y : S6;  hy : gram y ∈ cone  ⊢ (fun y => kin6 k (fderiv ℝ F y)) y = (fun y => T (gram y)) y
    have : F =ᶠ[𝓝 y] fun y => f (gram y) := ((cone_open.preimage gram_cont).eventually_mem hy).mono fe
    dsimp only; /-> ⊢ kin6 k (fderiv ℝ F y) = T (gram y) -/ rw [this.fderiv_eq, kin6_gram k ((fs _ hy).differentiableAt one_ne_zero)]
  have Ti : Integrable T mu := (iff6 (measT ..).aestronglyMeasurable).2 ((kin6_int k c1 cs).congr Te)
  have sh : ∀ d : ℝ, 0 < d → ∀ G ∈ cone, G + d • 1 ∈ cone := fun d hd G hG => by
    --> d : ℝ;  hd : 0 < d;  G : V3;  hG : G ∈ cone  ⊢ G + d • 1 ∈ cone
    have := cone_pos hG
    --> this : ∀ (i : Fin 3), 0 < G i
    constructor <;> simp <;> nlinarith [hG.2, this 0, this 1, this 2]
  have sup : ∀ G ∈ cone, G ∉ gram '' tsupport F → f G = 0 := fun G hG n =>
    image_eq_zero_of_notMem_tsupport (f := F) fun c => n ⟨_, c, gram_sec hG⟩
  have step : ∀ d : ℝ, 0 < d → 0 ≤ ∫ G, T G ∂mu + ∫ G, V G * (f (G + d • 1) * f (G + d • 1)) ∂mu := fun d hd => by
    --> d : ℝ;  hd : 0 < d  ⊢ 0 ≤ ∫ (G : V3), T G ∂mu + ∫ (G : V3), V G * (f (G + d • 1) * f (G + d • 1)) ∂mu
    let a := fun G : V3 => 2 * G 0 / d - 1
    let b := fun G : V3 => (4 * G 0 * G 1 - (G 0 + G 1 - G 2) ^ 2) / d ^ 2 - 1
    have ac : ContDiff ℝ 1 a := by fun_prop
    have bc : ContDiff ℝ 1 b := by fun_prop
    let g := fun G => f G * (Real.smoothTransition (a G) * Real.smoothTransition (b G))
    have g0 : ∀ G ∉ cone, g =ᶠ[𝓝 G] fun _ => 0 := fun G hG => by
      --> G : V3;  hG : G ∉ cone  ⊢ g =ᶠ[𝓝 G] fun x => 0
      rcases not_and_or.1 hG with n | n
      --> n : ¬0 < G 0
      · have : a G < 0 := sub_neg.2 ((div_lt_one hd).2 (by linarith))
        exact ((ac.continuous.tendsto G).eventually_lt_const this).mono fun G x => by simp [g, Real.smoothTransition.zero_of_nonpos x.le]
      --> n : ¬(G 0 + G 1 - G 2) ^ 2 < 4 * G 0 * G 1
      · have : b G < 0 := sub_neg.2 ((div_lt_one (by positivity)).2 (by nlinarith))
        exact ((bc.continuous.tendsto G).eventually_lt_const this).mono fun G x => by simp [g, Real.smoothTransition.zero_of_nonpos x.le]
    --> g0 : ∀ G ∉ cone, g =ᶠ[𝓝 G] fun x => 0
    have gc : ContDiff ℝ 1 g := contDiff_iff_contDiffAt.2 fun G => by
      --> G : V3  ⊢ ContDiffAt ℝ 1 g G
      by_cases hG : G ∈ cone
      --> hG : G ∈ cone
      · exact (fs G hG).mul ((Real.smoothTransition.contDiff.comp ac).mul (Real.smoothTransition.contDiff.comp bc)).contDiffAt
      --> hG : G ∉ cone
      · exact contDiffAt_const.congr_of_eventuallyEq (g0 G hG)
    have gs : HasCompactSupport g := .intro (IsCompact.image cs gram_cont) fun G n => by
      --> G : V3;  n : G ∉ gram '' tsupport F  ⊢ g G = 0
      by_cases hG : G ∈ cone
      --> hG : G ∈ cone
      · simp [g, sup G hG n]
      --> hG : G ∉ cone
      · exact (g0 G hG).eq_of_nhds
    have gs' := gs.comp_homeomorph (.addRight (d • 1))
    --> gs' : HasCompactSupport (g ∘ ⇑(Homeomorph.addRight (d • 1)))
    have gl : Lip fun G => g (G + d • 1) := ⟨ContDiff.lipschitzWith_of_hasCompactSupport gs' (gc.comp (contDiff_id.add contDiff_const)) one_ne_zero, gs'⟩
    have ge : ∀ G ∈ cone, g (G + d • 1) = f (G + d • 1) := fun G hG => by
      --> G : V3;  hG : G ∈ cone  ⊢ g (G + d • 1) = f (G + d • 1)
      have := cone_pos hG
      --> this : ∀ (i : Fin 3), 0 < G i
      simp only [g]
      --> ⊢ f (G + d • 1) * ((a (G + d • 1)).smoothTransition * (b (G + d • 1)).smoothTransition) = f (G + d • 1)
      rw [Real.smoothTransition.one_of_one_le, Real.smoothTransition.one_of_one_le, mul_one, mul_one] <;>
        refine le_sub_iff_add_le.2 ((le_div_iff₀ (by positivity)).2 ?_) <;> simp <;> nlinarith [hG.2, this 0, this 1, this 2]
    refine (h _ gl).trans (add_le_add ?_ (integral_congr_ae (ae_cone.mono fun G hG => by simp only [ge G hG])).le)
    --> ⊢ (TT k (fun G => g (G + d • 1)) fun G => g (G + d • 1)) ≤ ∫ (G : V3), T G ∂mu
    have mc := cone_open.measurableSet
    --> mc : MeasurableSet cone
    rw [TT, ← integral_indicator mc, ← integral_indicator mc, ← integral_add_right_eq_self (cone.indicator T) (d • 1)]
    --> ⊢ ∫ (x : V3), cone.indicator (fun G => Kin k G (grad (fun G => g (G + d • 1)) G) (grad (fun G => g (G + d • 1)) G)) x ∂volume ≤ ∫ (x : V3), cone.indicator T (x + d • 1) ∂volume
    refine integral_mono ((integrable_indicator_iff mc).2 (intT k gl gl)) (((integrable_indicator_iff mc).2 Ti).comp_add_right _) fun G => ?_
    --> G : V3  ⊢ cone.indicator … G ≤ cone.indicator T (G + d • 1)
    by_cases hG : G ∈ cone
    --> hG : G ∈ cone
    · have e : (fun G => g (G + d • 1)) =ᶠ[𝓝 G] fun G => f (G + d • 1) := (cone_open.eventually_mem hG).mono ge
      have e : grad (fun G => g (G + d • 1)) G = grad f (G + d • 1) := by unfold grad; /-> ⊢ (fun i => (fderiv ℝ (fun G => g (G + d • 1)) G) (Pi.single i 1)) = fun i => (fderiv ℝ f (G + d • 1)) (Pi.single i 1) -/ rw [e.fderiv_eq, fderiv_comp_add_right]
      simp only [indicator_of_mem hG, indicator_of_mem (sh d hd G hG), e, T]
      --> ⊢ Kin k G (grad f (G + d • 1)) (grad f (G + d • 1)) ≤ Kin k (G + d • 1) (grad f (G + d • 1)) (grad f (G + d • 1))
      have := mul_nonneg hd.le (Kin_nonneg hk (G := 1) (by simp [cone]) (grad f (G + d • 1)))
      --> this : 0 ≤ d * Kin k 1 (grad f (G + d • 1)) (grad f (G + d • 1))
      simp only [Kin, Pi.add_apply, Pi.smul_apply, Pi.one_apply, smul_eq_mul] at this ⊢; linarith
    --> hG : G ∉ cone
    · rw [indicator_of_notMem hG]; /-> ⊢ 0 ≤ cone.indicator T (G + d • 1) -/ exact indicator_nonneg (fun G hG => Kin_nonneg hk hG _) _
  obtain ⟨A, hA⟩ := cs.exists_bound_of_continuous c1.continuous
  --> A : ℝ;  hA : ∀ (x : S6), ‖F x‖ ≤ A
  obtain ⟨R, hR⟩ := (IsCompact.image cs gram_cont).isBounded.exists_norm_le
  --> R : ℝ;  hR : ∀ x ∈ gram '' tsupport F, ‖x‖ ≤ R
  obtain ⟨b, hb, dom⟩ := domP hV (max A (R + 1))
  --> b : V3 → ℝ;  hb : Integrable b mu
  --> dom : ∀ (G : V3) (x y : ℝ), |x| ≤ max A (R + 1) → |y| ≤ max A (R + 1) → (max A (R + 1) < ‖G‖ → x = 0) → ‖V G * (x * y)‖ ≤ b G
  have lim : Tendsto (fun d : ℝ => ∫ G, V G * (f (G + d • 1) * f (G + d • 1)) ∂mu) (𝓝[>] 0) (𝓝 (∫ G, V G * (f G * f G) ∂mu)) := by
    have fm : Measurable f := c1.continuous.measurable.comp (by unfold sec foot; /-> ⊢ Measurable fun G => (√(G 0) • ee 0, ((G 0 + G 1 - G 2) / (2 * √(G 0))) • ee 0 + √(G 1 - ((G 0 + G 1 - G 2) / (2 * √(G 0))) ^ 2) • ee 1) -/ fun_prop)
    refine tendsto_integral_filter_of_dominated_convergence b
      (.of_forall fun d => hV.aestronglyMeasurable.mul (Measurable.aestronglyMeasurable (by fun_prop))) ?_ hb (ae_cone.mono fun G hG => ?_)
    --> ⊢ ∀ᶠ (n : ℝ) in 𝓝[>] 0, ∀ᵐ (a : V3) ∂mu, ‖V a * (f (a + n • 1) * f (a + n • 1))‖ ≤ b a
    · filter_upwards [Ioo_mem_nhdsGT one_pos] with d hd
      --> d : ℝ;  hd : d ∈ Ioo 0 1  ⊢ ∀ᵐ (a : V3) ∂mu, ‖V a * (f (a + d • 1) * f (a + d • 1))‖ ≤ b a
      refine ae_cone.mono fun G hG => dom _ _ _ (le_max_of_le_left (hA _)) (le_max_of_le_left (hA _)) fun n => sup _ (sh d hd.1 G hG) fun c => ?_
      --> G : V3;  hG : G ∈ cone;  n : max A (R + 1) < ‖G‖;  c : G + d • 1 ∈ gram '' tsupport F  ⊢ False
      have := norm_le_add_norm_add G (d • 1)
      --> this : ‖G‖ ≤ ‖G + d • 1‖ + ‖d • 1‖
      rw [norm_smul, norm_one, Real.norm_of_nonneg hd.1.le] at this
      --> this : ‖G‖ ≤ ‖G + d • 1‖ + d * 1
      linarith [hR _ c, le_max_right A (R + 1), hd.2]
    --> G : V3;  hG : G ∈ cone
    --> ⊢ Tendsto (fun n => V G * (f (G + n • 1) * f (G + n • 1))) (𝓝[>] 0) (𝓝 (V G * (f G * f G)))
    · have : Tendsto (fun d : ℝ => f (G + d • 1)) (𝓝[>] 0) (𝓝 (f G)) := (fs G hG).continuousAt.tendsto.comp
        (((by fun_prop : Continuous fun d : ℝ => G + d • (1 : V3)).tendsto' 0 G (by simp)).mono_left nhdsWithin_le_nhds)
      exact (this.mul this).const_mul _
  have := ge_of_tendsto (lim.const_add (∫ G, T G ∂mu)) (eventually_mem_nhdsWithin.mono step)
  --> this : 0 ≤ ∫ (G : V3), T G ∂mu + ∫ (G : V3), V G * (f G * f G) ∂mu
  have fm : Measurable f := c1.continuous.measurable.comp (by unfold sec foot; fun_prop)
  rw [int6 Ti.1, int6 (F := fun G => V G * (f G * f G)) (hV.aestronglyMeasurable.mul (fm.mul fm).aestronglyMeasurable), ← mul_add] at this
  --> this : 0 ≤ 1 / Real.pi ^ 2 * ((∫ (y : S6), T (gram y)) + ∫ (y : S6), V (gram y) * (f (gram y) * f (gram y)))
  refine (nonneg_of_mul_nonneg_right this (by positivity)).trans (congrArg₂ (· + ·) (integral_congr_ae Te) (integral_congr_ae ?_)).ge
  --> ⊢ (fun y => V (gram y) * F y ^ 2) =ᵐ[volume] fun y => V (gram y) * (f (gram y) * f (gram y))
  exact (tr6.ae ae_cone).mono fun y hy => by simp only [fe y hy, pow_two]

lemma cauchy {α : Type} [MeasurableSpace α] {m : Measure α} {a b : α → ℝ} (h1 : Integrable (fun x => a x ^ 2) m)
    (h2 : Integrable (fun x => a x * b x) m) (h3 : Integrable (fun x => b x ^ 2) m) :
    (∫ x, a x * b x ∂m) ^ 2 ≤ (∫ x, a x ^ 2 ∂m) * ∫ x, b x ^ 2 ∂m := …  -- left out, as it's proved elsewhere

abbrev O3 := unitary (Space →L[ℝ] Space)
instance : ContinuousStar (Space →L[ℝ] Space) := ⟨ContinuousLinearMap.adjoint.continuous⟩
instance : CompactSpace O3 := isCompact_iff_compactSpace.1 (Metric.isCompact_of_isClosed_isBounded isClosed_unitary
  (isBounded_iff_forall_norm_le.2 ⟨1, fun x hx => (CStarRing.norm_of_mem_unitary hx).le⟩))
def rot (g : O3) : S6 →L[ℝ] S6 := (g⁻¹).1.prodMap (g⁻¹).1
@[fun_prop] lemma rot_cont : Continuous rot := continuous_clm_apply.2 fun y =>
  ((continuous_subtype_val.comp continuous_inv).clm_apply continuous_const).prodMk
    ((continuous_subtype_val.comp continuous_inv).clm_apply continuous_const)
lemma rot_iso (g : O3) : ∃ e : Space ≃ₗᵢ[ℝ] Space, ∀ y, rot g y = (e y.1, e y.2) := ⟨Unitary.linearIsometryEquiv g⁻¹, fun _ => rfl⟩
def hr : Measure O3 := Measure.haarMeasure ⊤
instance : IsProbabilityMeasure hr := ⟨Measure.haarMeasure_self⟩
instance : hr.IsMulLeftInvariant := by unfold hr; infer_instance
lemma hr_int {E : Type} [NormedAddCommGroup E] {f : O3 → E} (h : Continuous f) : Integrable f hr :=
  h.integrable_of_hasCompactSupport (.of_compactSpace _)
lemma avg (hV : LocallyIntegrable V mu) {F : S6 → ℝ} (c : Continuous F) (s : HasCompactSupport F) :
    HasCompactSupport (fun y => ∫ g, F (rot g y) ∂hr) ∧ Integrable (fun y => V (gram y) * ∫ g, F (rot g y) ∂hr) ∧
    ∫ y, V (gram y) * ∫ g, F (rot g y) ∂hr = ∫ y, V (gram y) * F y := by
  obtain ⟨R, -, hR⟩ := s.exists_pos_le_norm
  --> R : ℝ;  hR : ∀ (x : S6), R ≤ ‖x‖ → F x = 0
  obtain ⟨A, hA⟩ := s.exists_bound_of_continuous c
  --> A : ℝ;  hA : ∀ (x : S6), ‖F x‖ ≤ A
  have z : ∀ y ∉ Metric.closedBall 0 R, ∀ g, F (rot g y) = 0 := fun y hy g => hR _ (by
    --> y : S6;  hy : y ∉ Metric.closedBall 0 R;  g : ↥O3  ⊢ R ≤ ‖(rot g) y‖
    obtain ⟨e, he⟩ := rot_iso g
    --> e : Space ≃ₗᵢ[ℝ] Space;  he : ∀ (y : S6), (rot g) y = (e y.1, e y.2)
    rw [mem_closedBall_zero_iff] at hy
    --> hy : ¬‖y‖ ≤ R
    simpa [he, Prod.norm_def] using (not_le.1 hy).le)
  have i : Integrable (fun p : S6 × O3 => V (gram p.1) * F (rot p.2 p.1)) (volume.prod hr) := by
    have := ((((li6 hV).integrableOn_isCompact (isCompact_closedBall 0 R)).integrable_indicator measurableSet_closedBall).comp_fst hr).mul_bdd
      (g := fun p => F (rot p.2 p.1)) (Continuous.aestronglyMeasurable (by fun_prop)) (.of_forall fun p => hA _)
    --> this : Integrable (fun x => (Metric.closedBall 0 R).indicator (fun y => V (gram y)) x.1 * F ((rot x.2) x.1)) (volume.prod hr)
    refine this.congr (.of_forall fun p => ?_)
    --> p : S6 × ↥O3
    --> ⊢ (fun x => (Metric.closedBall 0 R).indicator (fun y => V (gram y)) x.1 * F ((rot x.2) x.1)) p = … p
    by_cases h : p.1 ∈ Metric.closedBall 0 R
    --> h : p.1 ∈ Metric.closedBall 0 R
    · simp only [indicator_of_mem h]
    --> h : p.1 ∉ Metric.closedBall 0 R
    · simp [z _ h]
  simp only [← integral_const_mul]
  --> ⊢ … ∧ Integrable (fun y => ∫ (a : ↥O3), V (gram y) * F ((rot a) y) ∂hr) volume ∧ ∫ (y : S6), ∫ (a : ↥O3), V (gram y) * F ((rot a) y) ∂hr = ∫ (y : S6), V (gram y) * F y
  refine ⟨.intro (isCompact_closedBall 0 R) fun y hy => by simp [z y hy], i.integral_prod_left, ?_⟩
  --> ⊢ ∫ (y : S6), ∫ (a : ↥O3), V (gram y) * F ((rot a) y) ∂hr = ∫ (y : S6), V (gram y) * F y
  have : ∀ g, ∫ y, V (gram y) * F (rot g y) = ∫ y, V (gram y) * F y := fun g => by
    --> g : ↥O3  ⊢ ∫ (y : S6), V (gram y) * F ((rot g) y) = ∫ (y : S6), V (gram y) * F y
    obtain ⟨e, he⟩ := rot_iso g
    --> e : Space ≃ₗᵢ[ℝ] Space;  he : ∀ (y : S6), (rot g) y = (e y.1, e y.2)
    refine Eq.trans ?_ ((e.measurePreserving.prod e.measurePreserving).integral_comp (e.toHomeomorph.prodCongr e.toHomeomorph).measurableEmbedding _)
    --> ⊢ … = ∫ (x : Space × Space), V (gram (Prod.map (⇑e) (⇑e) x)) * F (Prod.map (⇑e) (⇑e) x) ∂volume.prod volume
    simp [he, gram, ← map_sub, Prod.map]; /-> ⊢ ∫ (y : S6), V ![‖y.1‖ ^ 2, ‖y.2‖ ^ 2, ‖y.1 - y.2‖ ^ 2] * F (e y.1, e y.2) = ∫ (x : Space × Space), V ![‖x.1‖ ^ 2, ‖x.2‖ ^ 2, ‖x.1 - x.2‖ ^ 2] * F (e x.1, e x.2) ∂volume.prod volume -/ rfl
  rw [integral_integral_swap i]; /-> ⊢ ∫ (y : ↥O3), ∫ (x : S6), V (gram x) * F ((rot y) x) ∂hr = ∫ (y : S6), V (gram y) * F y -/ simp [this]

lemma six_of_red (hk : ∀ i, 0 ≤ k i) (hV : LocallyIntegrable V mu) (h : ∀ f, Lip f → 0 ≤ QQ k V f f) {F : S6 → ℝ}
    (c1 : ContDiff ℝ 1 F) (cs : HasCompactSupport F) : 0 ≤ Q6 k V F := by
  have Fc := c1.continuous
  --> Fc : Continuous F
  have Dc := c1.continuous_fderiv one_ne_zero
  --> Dc : Continuous (fderiv ℝ F)
  let n := fun y => ∫ g, F (rot g y) ^ 2 ∂hr
  let D : S6 → O3 → S6 →L[ℝ] ℝ := fun y g => (2 * F (rot g y)) • (fderiv ℝ F (rot g y)).comp (rot g)
  have hD : Continuous D.uncurry := by unfold Function.uncurry D; /-> ⊢ Continuous fun a => (2 * F ((rot a.2) a.1)) • fderiv ℝ F ((rot a.2) a.1) ∘SL rot a.2 -/ fun_prop
  have n0 : ∀ y, 0 ≤ n y := fun y => integral_nonneg fun _ => sq_nonneg _
  have nd : ∀ y, HasFDerivAt n (∫ g, D y g ∂hr) y := fun y => by
    --> y : S6  ⊢ HasFDerivAt n (∫ (g : ↥O3), D y g ∂hr) y
    obtain ⟨M, hM⟩ := ((isCompact_closedBall y 1).prod isCompact_univ).exists_bound_of_continuousOn hD.continuousOn
    --> M : ℝ;  hM : ∀ x ∈ Metric.closedBall y 1 ×ˢ univ, ‖Function.uncurry D x‖ ≤ M
    refine hasFDerivAt_integral_of_dominated_of_fderiv_le (F' := D) (bound := fun _ => M) (Metric.closedBall_mem_nhds y one_pos)
      (.of_forall fun _ => Continuous.aestronglyMeasurable (by fun_prop)) (hr_int (by fun_prop)) (hr_int (hD.uncurry_left y)).1
      (.of_forall fun g x hx => hM (x, g) ⟨hx, trivial⟩) (integrable_const _) (.of_forall fun g x _ => ?_)
    --> g : ↥O3;  x : S6;  x✝ : x ∈ Metric.closedBall y 1
    --> ⊢ HasFDerivAt (fun x => F ((rot g) x) ^ 2) (D x g) x
    simpa [D] using ((c1.differentiable one_ne_zero _).hasFDerivAt.comp x (rot g).hasFDerivAt).pow 2
  have nc : ContDiff ℝ 1 n := contDiff_one_iff_hasFDerivAt.2 ⟨_, by
    --> ⊢ Continuous fun x => ∫ (g : ↥O3), D x g ∂hr
    simpa using continuous_parametric_integral_of_continuous (μ := hr) hD isCompact_univ, nd⟩
  obtain ⟨ns, ni, ne⟩ := avg hV (F := fun y => F y ^ 2) (by fun_prop) (cs.comp_left (g := (· ^ 2)) (by simp))
  --> ns : HasCompactSupport fun y => ∫ (g : ↥O3), F ((rot g) y) ^ 2 ∂hr
  --> ni : Integrable (fun y => V (gram y) * ∫ (g : ↥O3), F ((rot g) y) ^ 2 ∂hr) volume
  --> ne : ∫ (y : S6), V (gram y) * ∫ (g : ↥O3), F ((rot g) y) ^ 2 ∂hr = ∫ (y : S6), V (gram y) * F y ^ 2
  obtain ⟨-, ti, te⟩ := avg (locallyIntegrable_const 1) (kin6_cc k c1 cs).1 (kin6_cc k c1 cs).2
  --> ti : Integrable (fun y => 1 * ∫ (g : ↥O3), kin6 k (fderiv ℝ F ((rot g) y)) ∂hr) volume
  --> te : ∫ (y : S6), 1 * ∫ (g : ↥O3), kin6 k (fderiv ℝ F ((rot g) y)) ∂hr = ∫ (y : S6), 1 * kin6 k (fderiv ℝ F y)
  simp only [one_mul] at ti te
  --> ti : Integrable (fun y => ∫ (g : ↥O3), kin6 k (fderiv ℝ F ((rot g) y)) ∂hr) volume
  --> te : ∫ (y : S6), ∫ (g : ↥O3), kin6 k (fderiv ℝ F ((rot g) y)) ∂hr = ∫ (y : S6), kin6 k (fderiv ℝ F y)
  have key : ∀ y, kin6 k (∫ g, D y g ∂hr) ≤ 4 * n y * ∫ g, kin6 k (fderiv ℝ F (rot g y)) ∂hr := fun y => by
    --> y : S6
    --> ⊢ kin6 k (∫ (g : ↥O3), D y g ∂hr) ≤ 4 * n y * ∫ (g : ↥O3), kin6 k (fderiv ℝ F ((rot g) y)) ∂hr
    have a : ∀ w, (∫ g, D y g ∂hr) w ^ 2 ≤ 4 * n y * ∫ g, fderiv ℝ F (rot g y) (rot g w) ^ 2 ∂hr := fun w => by
      --> w : S6
      --> ⊢ (∫ (g : ↥O3), D y g ∂hr) w ^ 2 ≤ 4 * n y * ∫ (g : ↥O3), (fderiv ℝ F ((rot g) y)) ((rot g) w) ^ 2 ∂hr
      have := cauchy (m := hr) (a := fun g => F (rot g y)) (b := fun g => fderiv ℝ F (rot g y) (rot g w))
        (hr_int (by fun_prop)) (hr_int (by fun_prop)) (hr_int (by fun_prop))
      --> this : (∫ (x : ↥O3), F ((rot x) y) * (fderiv ℝ F ((rot x) y)) ((rot x) w) ∂hr) ^ 2 ≤ (∫ (x : ↥O3), F ((rot x) y) ^ 2 ∂hr) * ∫ (x : ↥O3), (fderiv ℝ F ((rot x) y)) ((rot x) w) ^ 2 ∂hr
      rw [ContinuousLinearMap.integral_apply (hr_int (hD.uncurry_left y))]
      --> ⊢ (∫ (x : ↥O3), (D y x) w ∂hr) ^ 2 ≤ 4 * n y * ∫ (g : ↥O3), (fderiv ℝ F ((rot g) y)) ((rot g) w) ^ 2 ∂hr
      simp only [D, ContinuousLinearMap.smul_apply, ContinuousLinearMap.comp_apply, smul_eq_mul, mul_assoc, integral_const_mul, n]; /-> ⊢ (2 * ∫ (a : ↥O3), F ((rot a) y) * (fderiv ℝ F ((rot a) y)) ((rot a) w) ∂hr) ^ 2 ≤ 4 * ((∫ (g : ↥O3), F ((rot g) y) ^ 2 ∂hr) * …) -/ linarith
    have b : ∀ g L, kin6 k L = kin6 k (L.comp (rot g)) := fun g L => by
      --> g : ↥O3;  L : S6 →L[ℝ] ℝ  ⊢ kin6 k L = kin6 k (L ∘SL rot g)
      obtain ⟨e, he⟩ := rot_iso g
      --> e : Space ≃ₗᵢ[ℝ] Space;  he : ∀ (y : S6), (rot g) y = (e y.1, e y.2)
      have : ∀ l : Space →L[ℝ] ℝ, ∑ c, l (ee c) ^ 2 = ∑ c, l (e (ee c)) ^ 2 := fun l => by
        --> l : Space →L[ℝ] ℝ  ⊢ ∑ c, l (ee c) ^ 2 = ∑ c, l (e (ee c)) ^ 2
        simpa [ee] using ((EuclideanSpace.basisFun (Fin 3) ℝ).norm_dual l).symm.trans (((EuclideanSpace.basisFun (Fin 3) ℝ).map e).norm_dual l)
      simp only [kin6, Finset.sum_add_distrib, ← Finset.mul_sum, ContinuousLinearMap.comp_apply, he, map_zero]
      --> ⊢ k 2 * ∑ i, L (ee i, ee i) ^ 2 + k 1 * ∑ i, L (ee i, 0) ^ 2 + k 0 * ∑ i, L (0, ee i) ^ 2 = k 2 * ∑ i, L (e (ee i), e (ee i)) ^ 2 + k 1 * ∑ i, L (e (ee i), 0) ^ 2 + k 0 * ∑ i, L (0, e (ee i)) ^ 2
      exact congr(k 2 * $(this (L.comp (.prod 1 1))) + k 1 * $(this (L.comp (.inl ℝ _ _))) + k 0 * $(this (L.comp (.inr ℝ _ _))))
    rw [integral_congr_ae (μ := hr) (.of_forall fun g => b g (fderiv ℝ F (rot g y)))]
    --> ⊢ kin6 k (∫ (g : ↥O3), D y g ∂hr) ≤ 4 * n y * ∫ (a : ↥O3), kin6 k (fderiv ℝ F ((rot a) y) ∘SL rot a) ∂hr
    unfold kin6
    --> ⊢ ∑ c, (k 2 * (∫ (g : ↥O3), D y g ∂hr) (ee c, ee c) ^ 2 + k 1 * (∫ (g : ↥O3), D y g ∂hr) (ee c, 0) ^ 2 + k 0 * (∫ (g : ↥O3), D y g ∂hr) (0, ee c) ^ 2) ≤ 4 * n y * ∫ (a : ↥O3), ∑ c, (k 2 * (fderiv ℝ F ((rot a) y) ∘SL rot a) (ee c, ee c) ^ 2 + k 1 * (fderiv ℝ F ((rot a) y) ∘SL rot a) (ee c, 0) ^ 2 + k 0 * (fderiv ℝ F ((rot a) y) ∘SL rot a) (0, ee c) ^ 2) ∂hr
    have cw : ∀ (x : ℝ) w, Continuous fun g => x * ((fderiv ℝ F (rot g y)).comp (rot g)) w ^ 2 := fun x w => by fun_prop
    rw [integral_finset_sum _ fun _ _ => hr_int (((cw ..).fun_add (cw ..)).fun_add (cw ..)), Finset.mul_sum]
    --> ⊢ … ≤ ∑ i, 4 * n y * ∫ (a : ↥O3), k 2 * (fderiv ℝ F ((rot a) y) ∘SL rot a) (ee i, ee i) ^ 2 + k 1 * (fderiv ℝ F ((rot a) y) ∘SL rot a) (ee i, 0) ^ 2 + k 0 * (fderiv ℝ F ((rot a) y) ∘SL rot a) (0, ee i) ^ 2 ∂hr
    refine Finset.sum_le_sum fun c _ => ?_
    --> c : Fin 3;  x✝ : c ∈ Finset.univ
    --> ⊢ … + … ≤ 4 * n y * ∫ (a : ↥O3), k 2 * (fderiv ℝ F ((rot a) y) ∘SL rot a) (ee c, ee c) ^ 2 + k 1 * (fderiv ℝ F ((rot a) y) ∘SL rot a) (ee c, 0) ^ 2 + k 0 * (fderiv ℝ F ((rot a) y) ∘SL rot a) (0, ee c) ^ 2 ∂hr
    rw [integral_add (hr_int ((cw ..).fun_add (cw ..))) (hr_int (cw ..)), integral_add (hr_int (cw ..)) (hr_int (cw ..))]
    --> ⊢ … ≤ 4 * n y * (∫ (a : ↥O3), … ∂hr + ∫ (a : ↥O3), … ∂hr + ∫ (a : ↥O3), … ∂hr)
    simp only [integral_const_mul, ContinuousLinearMap.comp_apply]
    --> ⊢ … ≤ 4 * n y * (k 2 * ∫ (a : ↥O3), (fderiv ℝ F ((rot a) y)) ((rot a) (ee c, ee c)) ^ 2 ∂hr + k 1 * ∫ (a : ↥O3), (fderiv ℝ F ((rot a) y)) ((rot a) (ee c, 0)) ^ 2 ∂hr + k 0 * ∫ (a : ↥O3), (fderiv ℝ F ((rot a) y)) ((rot a) (0, ee c)) ^ 2 ∂hr)
    linarith [mul_le_mul_of_nonneg_left (a (ee c, ee c)) (hk 2), mul_le_mul_of_nonneg_left (a (ee c, 0)) (hk 1),
      mul_le_mul_of_nonneg_left (a (0, ee c)) (hk 0)]
  have step : ∀ e : ℝ, 0 < e → 0 ≤ (∫ y, kin6 k (fderiv ℝ F y)) + ∫ y, V (gram y) * (√(n y + e ^ 2) - e) ^ 2 := fun e he => by
    --> e : ℝ;  he : 0 < e
    --> ⊢ 0 ≤ (∫ (y : S6), kin6 k (fderiv ℝ F y)) + ∫ (y : S6), V (gram y) * (√(n y + e ^ 2) - e) ^ 2
    have p : ∀ y, 0 < n y + e ^ 2 := fun y => by have := n0 y; /-> y : S6;  this : 0 ≤ n y  ⊢ 0 < n y + e ^ 2 -/ positivity
    refine (six_of_inv hk hV h (F := fun y => √(n y + e ^ 2) - e) (((nc.add contDiff_const).sqrt fun y => (p y).ne').sub contDiff_const)
      (ns.comp_left (g := fun x => √(x + e ^ 2) - e) (by simp [he.le])) fun g y => ?_).trans (add_le_add ?_ le_rfl)
    --> g : Space ≃ₗᵢ[ℝ] Space;  y : S6  ⊢ √(n (g y.1, g y.2) + e ^ 2) - e = √(n y + e ^ 2) - e
    · refine congrArg (fun x => √(x + e ^ 2) - e) ?_
      --> ⊢ n (g y.1, g y.2) = n y
      refine Eq.trans ?_ (integral_mul_left_eq_self _ (Unitary.linearIsometryEquiv.symm g)⁻¹)
      --> ⊢ n (g y.1, g y.2) = ∫ (x : ↥(unitary (Space →L[ℝ] Space))), F ((rot ((Unitary.linearIsometryEquiv.symm g)⁻¹ * x)) y) ^ 2 ∂hr
      simp only [rot, mul_inv_rev, inv_inv]; /-> ⊢ n (g y.1, g y.2) = ∫ (x : ↥(unitary (Space →L[ℝ] Space))), F (((↑(x⁻¹ * Unitary.linearIsometryEquiv.symm g)).prodMap ↑(x⁻¹ * Unitary.linearIsometryEquiv.symm g)) y) ^ 2 ∂hr -/ rfl
    --> ⊢ ∫ (y : S6), kin6 k (fderiv ℝ (fun y => √(n y + e ^ 2) - e) y) ≤ ∫ (y : S6), kin6 k (fderiv ℝ F y)
    rw [← te]
    --> ⊢ … ≤ ∫ (y : S6), ∫ (g : ↥O3), kin6 k (fderiv ℝ F ((rot g) y)) ∂hr
    refine integral_mono_of_nonneg (.of_forall fun _ => kin6_nonneg hk _) ti (.of_forall fun y => ?_)
    --> y : S6  ⊢ (fun y => …) y ≤ (fun y => …) y
    have s : ∀ (c : ℝ) L, kin6 k (c • L) = c ^ 2 * kin6 k L := fun c L => by simp [kin6, Fin.sum_univ_three]; /-> c : ℝ;  L : S6 →L[ℝ] ℝ  ⊢ (long) -/ ring
    have t0 : 0 ≤ ∫ g, kin6 k (fderiv ℝ F (rot g y)) ∂hr := integral_nonneg fun _ => kin6_nonneg hk _
    dsimp only
    --> ⊢ kin6 k (fderiv ℝ (fun y => √(n y + e ^ 2) - e) y) ≤ ∫ (g : ↥O3), kin6 k (fderiv ℝ F ((rot g) y)) ∂hr
    rw [((((nd y).add_const (e ^ 2)).sqrt (p y).ne').sub_const e).fderiv, s, div_pow, mul_pow, Real.sq_sqrt (p y).le,
      div_mul_eq_mul_div, div_le_iff₀ (by have := p y; /-> this : 0 < n y + e ^ 2  ⊢ 0 < 2 ^ 2 * (n y + e ^ 2) -/ positivity)]
    --> ⊢ 1 ^ 2 * kin6 k (∫ (g : ↥O3), D y g ∂hr) ≤ (∫ (g : ↥O3), kin6 k (fderiv ℝ F ((rot g) y)) ∂hr) * (2 ^ 2 * (n y + e ^ 2))
    nlinarith [key y, mul_nonneg t0 (sq_nonneg e)]
  have ncc := nc.continuous
  --> ncc : Continuous n
  rw [Q6, ← ne]
  --> ⊢ 0 ≤ (∫ (y : S6), kin6 k (fderiv ℝ F y)) + ∫ (y : S6), V (gram y) * ∫ (g : ↥O3), F ((rot g) y) ^ 2 ∂hr
  refine ge_of_tendsto (x := 𝓝[>] 0) (Tendsto.const_add _ ?_) (eventually_mem_nhdsWithin.mono step)
  --> ⊢ Tendsto (fun x => ∫ (y : S6), V (gram y) * (√(n y + x ^ 2) - x) ^ 2) (𝓝[>] 0) (𝓝 (∫ (y : S6), …))
  refine tendsto_integral_filter_of_dominated_convergence _
    (.of_forall fun e => (li6 hV).aestronglyMeasurable.mul (Continuous.aestronglyMeasurable (((ncc.add continuous_const).sqrt.sub continuous_const).pow 2)))
    (eventually_mem_nhdsWithin.mono fun e (he : 0 < e) => .of_forall fun y => ?_) ni.norm (.of_forall fun y => Tendsto.const_mul _ ?_)
  --> e : ℝ;  he : 0 < e;  y : S6
  --> ⊢ ‖V (gram y) * (√(n y + e ^ 2) - e) ^ 2‖ ≤ ‖V (gram y) * ∫ (g : ↥O3), F ((rot g) y) ^ 2 ∂hr‖
  · rw [norm_mul, norm_mul]
    --> ⊢ ‖V (gram y)‖ * ‖(√(n y + e ^ 2) - e) ^ 2‖ ≤ ‖V (gram y)‖ * ‖∫ (g : ↥O3), F ((rot g) y) ^ 2 ∂hr‖
    refine mul_le_mul_of_nonneg_left (abs_le_abs_of_nonneg (sq_nonneg _) (show _ ≤ n y from ?_)) (norm_nonneg _)
    --> ⊢ (√(n y + e ^ 2) - e) ^ 2 ≤ n y
    nlinarith [Real.sq_sqrt (add_nonneg (n0 y) (sq_nonneg e)), Real.le_sqrt_of_sq_le (le_add_of_nonneg_left (n0 y) : e ^ 2 ≤ _)]
  --> y : S6
  --> ⊢ Tendsto (fun n_1 => (√(n y + n_1 ^ 2) - n_1) ^ 2) (𝓝[>] 0) (𝓝 (∫ (g : ↥O3), F ((rot g) y) ^ 2 ∂hr))
  · exact ((by generalize n y = a; fun_prop : Continuous fun e : ℝ => (√(n y + e ^ 2) - e) ^ 2).tendsto' 0 (n y)
      (by simp [Real.sq_sqrt (n0 y)])).mono_left nhdsWithin_le_nhds

def cmE (a b : ℝ) : (S6 × Space) ≃L[ℝ] (Fin 3 → Space) := LinearEquiv.toContinuousLinearEquiv
  { toFun := fun p i => p.2 - (a • p.1.1 + b • p.1.2) + cfg p.1 i
    invFun := fun x => ((x 1 - x 0, x 2 - x 0), x 0 + (a • (x 1 - x 0) + b • (x 2 - x 0)))
    map_add' := fun p q => by funext i; /-> i : Fin 3  ⊢ (p + q).2 - (a • (p + q).1.1 + b • (p + q).1.2) + cfg (p + q).1 i = ((fun i => p.2 - (a • p.1.1 + b • p.1.2) + cfg p.1 i) + fun i => q.2 - (a • q.1.1 + b • q.1.2) + cfg q.1 i) i -/ fin_cases i <;> simp [cfg] <;> module
    map_smul' := fun p q => by funext i; /-> i : Fin 3  ⊢ (p • q).2 - (a • (p • q).1.1 + b • (p • q).1.2) + cfg (p • q).1 i = ((RingHom.id ℝ) p • fun i => q.2 - (a • q.1.1 + b • q.1.2) + cfg q.1 i) i -/ fin_cases i <;> simp [cfg] <;> module
    left_inv := fun p => by simp [cfg]
    right_inv := fun x => by funext i; fin_cases i <;> simp [cfg] }
lemma cmE_symm (a b : ℝ) (x : Fin 3 → Space) :
    (cmE a b).symm x = ((x 1 - x 0, x 2 - x 0), x 0 + (a • (x 1 - x 0) + b • (x 2 - x 0))) := rfl

lemma lin_change (e : (S6 × Space) ≃L[ℝ] (Fin 3 → Space)) : ∃ c : ℝ, 0 < c ∧ ∀ F : (Fin 3 → Space) → ℝ, ∫ x, F x = c * ∫ p, F (e p) := by
  have : (volume : Measure S6).IsAddHaarMeasure := Measure.prod.instIsAddHaarMeasure _ _
  have : (volume : Measure (S6 × Space)).IsAddHaarMeasure := Measure.prod.instIsAddHaarMeasure _ _
  have := e.isAddHaarMeasure_map volume
  --> this : (Measure.map (⇑e) volume).IsAddHaarMeasure
  have a := Measure.addHaarScalarFactor_pos_of_isAddHaarMeasure volume (volume.map e)
  --> a : 0 < volume.addHaarScalarFactor (Measure.map (⇑e) volume)
  have b := Measure.isAddLeftInvariant_eq_smul volume (volume.map e)
  --> b : volume = volume.addHaarScalarFactor (Measure.map (⇑e) volume) • Measure.map (⇑e) volume
  generalize Measure.addHaarScalarFactor volume (volume.map e) = c at a b
  --> c : NNReal;  a : 0 < c;  b : volume = c • Measure.map (⇑e) volume
  refine ⟨c, a, fun F => ?_⟩
  --> F : (Fin 3 → Space) → ℝ  ⊢ ∫ (x : Fin 3 → Space), F x = ↑c * ∫ (p : S6 × Space), F (e p)
  rw [b, integral_smul_nnreal_measure, MeasurableEmbedding.integral_map (f := e) e.toHomeomorph.measurableEmbedding, NNReal.smul_def, smul_eq_mul]

lemma claim_iff {u kp kt sig kap : ℝ} (hu : 0 < u) (hp : 0 < kp) (ht : 0 < kt) (e1 : (2 * pairMass)⁻¹ = u * kp)
    (e2 : (2 * thirdMass)⁻¹ = u * kt) (e3 : tension = u * sig) (e4 : coulomb = u * kap) (E : ℝ) :
    Claim (u * E) ↔ ∀ f, Sm f → 0 ≤ QQ ![kt, kp, kp] (fun G => Vr sig kap G - E) f f := by
  obtain ⟨k, hk⟩ : ∃ k : V3, k = ![kt, kp, kp] := ⟨_, rfl⟩
  obtain ⟨V, hVd⟩ : ∃ V, V = fun G => Vr sig kap G - E := ⟨_, rfl⟩
  have hV : LocallyIntegrable V mu := hVd ▸ li_sub (li_Vr sig kap) E
  rw [← hk, ← hVd]
  --> ⊢ Claim (u * E) ↔ ∀ (f : V3 → ℝ), Sm f → 0 ≤ QQ k V f f
  have k0 : ∀ i, 0 ≤ k i := fun i => by fin_cases i <;> simp [hk, hp.le, ht.le]
  let e := cmE (kt / (2 * kt + kp)) (kp / (2 * kt + kp))
  obtain ⟨kc, hkc⟩ : ∃ kc, kc = kp * kt / (2 * kt + kp) := ⟨_, rfl⟩
  have kc0 : 0 < kc := by rw [hkc]; /-> ⊢ 0 < kp * kt / (2 * kt + kp) -/ positivity
  let A := fun (F : S6 × Space → ℝ) p => kin6 k ((fderiv ℝ F p).comp (.inl ℝ _ _)) + V (gram p.1) * F p ^ 2
  let B := fun (F : S6 × Space → ℝ) p => kc * ∑ c, fderiv ℝ F p (0, ee c) ^ 2
  have ints : ∀ F, ContDiff ℝ (⊤ : ℕ∞) F → HasCompactSupport F → Integrable (A F) ∧ Integrable (B F) ∧ Integrable fun p => F p ^ 2 := fun F c s => by
    --> F : S6 × Space → ℝ;  c : ContDiff ℝ (↑⊤) F;  s : HasCompactSupport F
    --> ⊢ Integrable (A F) volume ∧ Integrable (B F) volume ∧ Integrable (fun p => F p ^ 2) volume
    have := c.continuous; have := c.continuous_fderiv (by simp)
    --> this✝ : Continuous F;  this : Continuous (fderiv ℝ F)
    have s2 : HasCompactSupport fun p => F p ^ 2 := s.comp_left (g := (· ^ 2)) (by simp)
    have l : LocallyIntegrable fun p : S6 × Space => V (gram p.1) := locallyIntegrable_iff.2 fun K hK => by
      --> K : Set (S6 × Space);  hK : IsCompact K  ⊢ IntegrableOn (fun p => V (gram p.1)) K volume
      refine IntegrableOn.mono_set ?_ subset_prod
      --> ⊢ IntegrableOn (fun p => V (gram p.1)) ((Prod.fst '' K) ×ˢ (Prod.snd '' K)) volume
      have := isFiniteMeasure_restrict.2 ((hK.image continuous_snd).measure_ne_top (μ := volume))
      --> this : IsFiniteMeasure (volume.restrict (Prod.snd '' K))
      rw [IntegrableOn, Measure.volume_eq_prod, ← Measure.prod_restrict]
      --> ⊢ Integrable (fun p => V (gram p.1)) ((volume.restrict (Prod.fst '' K)).prod (volume.restrict (Prod.snd '' K)))
      exact Integrable.comp_fst ((li6 hV).integrableOn_isCompact (hK.image continuous_fst)) _
    have a : ∀ g : (S6 × Space →L[ℝ] ℝ) → ℝ, Continuous g → g 0 = 0 → Integrable fun p => g (fderiv ℝ F p) := fun g x y =>
      (x.comp this).integrable_of_hasCompactSupport ((s.fderiv ℝ).comp_left y)
    exact ⟨(a (fun L => kin6 k (L.comp (.inl ℝ _ _))) (by fun_prop) (by simp [kin6])).add
      (l.integrable_smul_right_of_hasCompactSupport (c.continuous.pow 2) s2),
      a (fun L => kc * ∑ c, L (0, ee c) ^ 2) (by fun_prop) (by simp), (c.continuous.pow 2).integrable_of_hasCompactSupport s2⟩
  obtain ⟨c, c0, hc⟩ := lin_change e
  --> c : ℝ;  c0 : 0 < c
  --> hc : ∀ (F : (Fin 3 → Space) → ℝ), ∫ (x : Fin 3 → Space), F x = c * ∫ (p : S6 × Space), F (e p)
  have one : ∀ F, ContDiff ℝ (⊤ : ℕ∞) F → HasCompactSupport F → (u * E * ∫ x, (F ∘ e.symm) x ^ 2 ≤
      ∫ x, (kinetic ![pairMass, pairMass, thirdMass] (F ∘ e.symm) x + potential x * (F ∘ e.symm) x ^ 2) ↔ 0 ≤ (∫ p, A F p) + ∫ p, B F p) := fun F h s => by
    --> F : S6 × Space → ℝ;  h : ContDiff ℝ (↑⊤) F;  s : HasCompactSupport F
    --> ⊢ u * E * ∫ (x : Fin 3 → Space), (F ∘ ⇑e.symm) x ^ 2 ≤ ∫ (x : Fin (Nat.succ 0).succ.succ → Space), kinetic ![pairMass, pairMass, thirdMass] (F ∘ ⇑e.symm) x + potential x * (F ∘ ⇑e.symm) x ^ 2 ↔ 0 ≤ (∫ (p : S6 × Space), A F p) + ∫ (p : S6 × Space), B F p
    obtain ⟨i1, i2, i3⟩ := ints F h s
    --> i1 : Integrable (A F) volume;  i2 : Integrable (B F) volume
    --> i3 : Integrable (fun p => F p ^ 2) volume
    have : ∀ᵐ p, kinetic ![pairMass, pairMass, thirdMass] (F ∘ e.symm) (e p) + potential (e p) * F p ^ 2 = u * (A F p + B F p + E * F p ^ 2) := by
      filter_upwards [Measure.quasiMeasurePreserving_fst.ae (tr6.ae ae_cone)] with p hg
      --> p : S6 × Space;  hg : gram p.1 ∈ cone
      obtain ⟨x, rfl⟩ := e.symm.surjective p
      --> x : Fin 3 → Space;  hg : gram (e.symm x).1 ∈ cone
      --> ⊢ kinetic ![pairMass, pairMass, thirdMass] (F ∘ ⇑e.symm) (e (e.symm x)) + potential (e (e.symm x)) * F (e.symm x) ^ 2 = u * (A F (e.symm x) + B F (e.symm x) + E * F (e.symm x) ^ 2)
      have a : potential x = u * Vr sig kap (gram (e.symm x).1) := by
        rw [cmE_symm] at hg
        --> hg : gram ((x 1 - x 0, x 2 - x 0), x 0 + ((kt / (2 * kt + kp)) • (x 1 - x 0) + (kp / (2 * kt + kp)) • (x 2 - x 0))).1 ∈ cone
        rw [potential, ← Ls_gram (x := x) hg]
        --> ⊢ tension * Ls (gram (x 1 - x 0, x 2 - x 0)) - pairSum (fun r => coulomb / r) x = u * Vr sig kap (gram (e.symm x).1)
        simp [Vr, e, cmE_symm, pairSum, Fin.sum_univ_three, show Finset.Iio (0 : Fin 3) = ∅ by decide,
          show Finset.Iio (1 : Fin 3) = {0} by decide, show Finset.Iio (2 : Fin 3) = {0, 1} by decide, gram, e3, e4, norm_sub_rev (x 1) (x 2)]
        --> ⊢ u * sig * Ls ![‖x 1 - x 0‖ ^ 2, ‖x 2 - x 0‖ ^ 2, ‖x 2 - x 1‖ ^ 2] - (u * kap / ‖x 1 - x 0‖ + (u * kap / ‖x 2 - x 0‖ + u * kap / ‖x 2 - x 1‖)) = u * (sig * Ls ![‖x 1 - x 0‖ ^ 2, ‖x 2 - x 0‖ ^ 2, ‖x 2 - x 1‖ ^ 2] - kap * (‖x 1 - x 0‖⁻¹ + ‖x 2 - x 0‖⁻¹ + ‖x 2 - x 1‖⁻¹))
        ring
      have b : kinetic ![pairMass, pairMass, thirdMass] (F ∘ e.symm) x = u * (kin6 k ((fderiv ℝ F (e.symm x)).comp (.inl ℝ _ _)) + B F (e.symm x)) := by
        simp only [kinetic, e.symm.comp_right_fderiv, B, kin6, Finset.mul_sum, ← Finset.sum_add_distrib]
        --> ⊢ ∑ x_1, ∑ x_2, (fderiv ℝ F (e.symm x) ∘SL ↑e.symm) (Pi.single x_1 (EuclideanSpace.single x_2 1)) ^ 2 / (2 * ![pairMass, pairMass, thirdMass] x_1) = ∑ i, u * (k 2 * … (ee i, ee i) ^ 2 + k 1 * (fderiv ℝ F (e.symm x) ∘SL ContinuousLinearMap.inl ℝ S6 Space) (ee i, 0) ^ 2 + k 0 * (fderiv ℝ F (e.symm x) ∘SL ContinuousLinearMap.inl ℝ S6 Space) (0, ee i) ^ 2 + kc * (fderiv ℝ F (e.symm x)) (0, ee i) ^ 2)
        generalize fderiv ℝ F (e.symm x) = L
        --> L : S6 × Space →L[ℝ] ℝ
        --> ⊢ ∑ x, ∑ x_1, (L ∘SL ↑e.symm) (Pi.single x (EuclideanSpace.single x_1 1)) ^ 2 / (2 * ![pairMass, pairMass, thirdMass] x) = ∑ i, u * (k 2 * (L ∘SL ContinuousLinearMap.inl ℝ S6 Space) (ee i, ee i) ^ 2 + k 1 * (L ∘SL ContinuousLinearMap.inl ℝ S6 Space) (ee i, 0) ^ 2 + k 0 * (L ∘SL ContinuousLinearMap.inl ℝ S6 Space) (0, ee i) ^ 2 + kc * L (0, ee i) ^ 2)
        rw [Finset.sum_comm]; refine Finset.sum_congr rfl fun c _ => ?_
        --> c0 : 0 < c✝
        --> hc : ∀ (F : (Fin 3 → Space) → ℝ), ∫ (x : Fin 3 → Space), F x = c✝ * ∫ (p : S6 × Space), F (e p)
        --> c : Fin 3;  x✝ : c ∈ Finset.univ
        --> ⊢ ∑ x, (L ∘SL ↑e.symm) (Pi.single x (EuclideanSpace.single c 1)) ^ 2 / … = u * (k 2 * … (ee c, ee c) ^ 2 + k 1 * … (ee c, 0) ^ 2 + k 0 * … (0, ee c) ^ 2 + kc * L (0, ee c) ^ 2)
        have l : ∀ (w : S6 × Space) (a b d : ℝ), w.1.1 = a • ee c ∧ w.1.2 = b • ee c ∧ w.2 = d • ee c →
            L w = a * L ((ee c, 0), 0) + b * L ((0, ee c), 0) + d * L (0, ee c) := by
          rintro ⟨⟨_, _⟩, _⟩ a b d h
          --> snd✝¹ fst✝ snd✝ : Space;  a b d : ℝ
          --> h : ((fst✝, snd✝), snd✝¹).1.1 = a • ee c ∧ ((fst✝, snd✝), snd✝¹).1.2 = b • ee c ∧ ((fst✝, snd✝), snd✝¹).2 = d • ee c
          --> ⊢ L ((fst✝, snd✝), snd✝¹) = a * L ((ee c, 0), 0) + b * L ((0, ee c), 0) + d * L (0, ee c)
          simp only [← smul_eq_mul, ← map_smul, ← map_add]; congr 1; /-> ⊢ ((fst✝, snd✝), snd✝¹) = a • ((ee c, 0), 0) + b • ((0, ee c), 0) + d • (0, ee c) -/ simpa [and_assoc] using h
        simp only [Fin.sum_univ_three, ContinuousLinearMap.comp_apply, ContinuousLinearMap.inl_apply, Matrix.cons_val, hk, div_eq_mul_inv _ (2 * pairMass), div_eq_mul_inv _ (2 * thirdMass), e1, e2,
          ContinuousLinearEquiv.coe_coe, ← ee.eq_1]
        --> ⊢ L (e.symm (Pi.single 0 (ee c))) ^ 2 * (u * kp) + L (e.symm (Pi.single 1 (ee c))) ^ 2 * (u * kp) + L (e.symm (Pi.single 2 (ee c))) ^ 2 * (u * kt) = u * (kp * L ((ee c, ee c), 0) ^ 2 + kp * L ((ee c, 0), 0) ^ 2 + kt * L ((0, ee c), 0) ^ 2 + kc * L (0, ee c) ^ 2)
        rw [l (e.symm (Pi.single 0 (ee c))) (-1) (-1) (1 - kt / (2 * kt + kp) - kp / (2 * kt + kp)) (by simp [e, cmE_symm, ee]; /-> ⊢ EuclideanSpace.single c 1 + (-((kt / (2 * kt + kp)) • EuclideanSpace.single c 1) + -((kp / (2 * kt + kp)) • EuclideanSpace.single c 1)) = (1 - kt / (2 * kt + kp) - kp / (2 * kt + kp)) • EuclideanSpace.single c 1 -/ module),
          l (e.symm (Pi.single 1 (ee c))) 1 0 (kt / (2 * kt + kp)) (by simp [e, cmE_symm, ee]),
          l (e.symm (Pi.single 2 (ee c))) 0 1 (kp / (2 * kt + kp)) (by simp [e, cmE_symm, ee]), l ((ee c, ee c), 0) 1 1 0 (by simp), hkc]
        field_simp; ring
      --> b : kinetic ![pairMass, pairMass, thirdMass] (F ∘ ⇑e.symm) x = u * (kin6 k (fderiv ℝ F (e.symm x) ∘SL ContinuousLinearMap.inl ℝ S6 Space) + B F (e.symm x))
      simp only [e.apply_symm_apply, a, b, A, hVd]; /-> ⊢ u * (kin6 k (fderiv ℝ F (e.symm x) ∘SL ContinuousLinearMap.inl ℝ S6 Space) + B F (e.symm x)) + u * Vr sig kap (gram (e.symm x).1) * F (e.symm x) ^ 2 = u * (kin6 k (fderiv ℝ F (e.symm x) ∘SL ContinuousLinearMap.inl ℝ S6 Space) + (Vr sig kap (gram (e.symm x).1) - E) * F (e.symm x) ^ 2 + B F (e.symm x) + E * F (e.symm x) ^ 2) -/ ring
    rw [hc, hc]; simp only [Function.comp_apply, e.symm_apply_apply]
    --> ⊢ u * E * (c * ∫ (p : S6 × Space), F p ^ 2) ≤ c * ∫ (p : S6 × Space), kinetic ![pairMass, pairMass, thirdMass] (F ∘ ⇑e.symm) (e p) + potential (e p) * F p ^ 2 ↔ …
    rw [integral_congr_ae this, integral_const_mul, integral_add (by exact i1.add i2) (i3.const_mul E), integral_add i1 i2, integral_const_mul E]
    --> ⊢ … ≤ c * (u * (∫ (a : S6 × Space), A F a ∂volume + ∫ (a : S6 × Space), B F a ∂volume + E * ∫ (a : S6 × Space), F a ^ 2 ∂volume)) ↔ …
    have := mul_pos hu c0
    --> this : 0 < u * c
    constructor <;> intro _ <;> nlinarith
  have sl : ∀ F, ContDiff ℝ (⊤ : ℕ∞) F → HasCompactSupport F → (∀ X, HasCompactSupport fun y => F (y, X)) ∧
      ∫ p, A F p = ∫ X, Q6 k V fun y => F (y, X) := fun F h s => by
    --> F : S6 × Space → ℝ;  h : ContDiff ℝ (↑⊤) F;  s : HasCompactSupport F
    --> ⊢ (∀ (X : Space), HasCompactSupport fun y => F (y, X)) ∧ ∫ (p : S6 × Space), A F p = ∫ (X : Space), Q6 k V fun y => F (y, X)
    have s1 : ∀ X, HasCompactSupport fun y => F (y, X) := fun X => .intro (IsCompact.image s continuous_fst) fun y hy =>
      image_eq_zero_of_notMem_tsupport fun c => hy ⟨_, c, rfl⟩
    refine ⟨s1, (integral_prod_symm _ (ints F h s).1).trans (integral_congr_ae (.of_forall fun X => ?_))⟩
    --> X : Space  ⊢ (fun y => ∫ (x : S6), A F (x, y)) X = (fun X => Q6 k V fun y => F (y, X)) X
    have c1 : ContDiff ℝ 1 fun y => F (y, X) := (h.of_le (by simp)).comp (by fun_prop)
    refine Eq.trans (integral_congr_ae (.of_forall fun y => ?_)) (integral_add (kin6_int k c1 (s1 X))
      ((li6 hV).integrable_smul_right_of_hasCompactSupport (c1.continuous.pow 2) ((s1 X).comp_left (g := (· ^ 2)) (by simp))))
    --> y : S6
    --> ⊢ (fun x => A F (x, X)) y = kin6 k (fderiv ℝ (fun y => F (y, X)) y) + V (gram y) * (fun y => F (y, X)) y ^ 2
    exact congr(kin6 k $(((h.differentiable (by simp) _).hasFDerivAt.comp y (hasFDerivAt_prodMk_left y X)).fderiv.symm) + _)
  constructor
  --> ⊢ Claim (u * E) → ∀ (f : V3 → ℝ), Sm f → 0 ≤ QQ k V f f
  · refine fun H f => red_of_six hV fun g gc gs => ?_
    --> H : Claim (u * E);  f : V3 → ℝ;  g : S6 → ℝ;  gc : ContDiff ℝ (↑⊤) g;  gs : HasCompactSupport g
    --> ⊢ 0 ≤ Q6 k V g
    let η : ContDiffBump (0 : Space) := default
    have ηc : ContDiff ℝ (⊤ : ℕ∞) η := η.contDiff
    have η0 : 0 < ∫ X, η X ^ 2 := Continuous.integral_pos_of_hasCompactSupport_nonneg_nonzero (x := 0) (η.continuous.pow 2)
      (η.hasCompactSupport.comp_left (g := (· ^ 2)) (by simp)) (fun _ => sq_nonneg _)
      (by simp [η.one_of_mem_closedBall (Metric.mem_closedBall_self η.rIn_pos.le)])
    have step : ∀ t : ℝ, 0 < t → 0 ≤ (∫ X, η X ^ 2) * Q6 k V g + t ^ 2 * ((∫ y, g y ^ 2) * ∫ X, kc * ∑ c, fderiv ℝ η X (ee c) ^ 2) := fun t t0 => by
      --> t : ℝ;  t0 : 0 < t
      --> ⊢ 0 ≤ (∫ (X : Space), ↑η X ^ 2) * Q6 k V g + t ^ 2 * ((∫ (y : S6), g y ^ 2) * ∫ (X : Space), kc * ∑ c, (fderiv ℝ (↑η) X) (ee c) ^ 2)
      let F := fun p : S6 × Space => η (t • p.2) * g p.1
      have h : ContDiff ℝ (⊤ : ℕ∞) F := (ηc.comp (by fun_prop)).mul (gc.comp contDiff_fst)
      have s : HasCompactSupport F := .intro (IsCompact.prod gs (η.hasCompactSupport.comp_smul t0.ne')) fun p hp => by
        --> p : S6 × Space;  hp : p ∉ tsupport g ×ˢ tsupport fun x => ↑η (t • x)  ⊢ F p = 0
        rcases not_and_or.1 hp with n | n <;> have := image_eq_zero_of_notMem_tsupport n <;> simp_all [F]
      have := (one F h s).1 (H _ (h.comp e.symm.contDiff) (s.comp_homeomorph e.symm.toHomeomorph))
      --> this : 0 ≤ (∫ (p : S6 × Space), A F p) + ∫ (p : S6 × Space), B F p
      have a : ∀ c : ℝ, Q6 k V (fun y => c * g y) = c ^ 2 * Q6 k V g := fun c => by
        --> c0 : 0 < c✝
        --> hc : ∀ (F : (Fin 3 → Space) → ℝ), ∫ (x : Fin 3 → Space), F x = c✝ * ∫ (p : S6 × Space), F (e p)
        --> ⊢ (Q6 k V fun y => c * g y) = c ^ 2 * Q6 k V g
        simp only [Q6, mul_add, ← integral_const_mul, fderiv_const_mul (gc.differentiable (by simp) _)]
        --> ⊢ (∫ (y : S6), kin6 k (c • fderiv ℝ g y)) + ∫ (y : S6), V (gram y) * (c * g y) ^ 2 = (∫ (a : S6), c ^ 2 * kin6 k (fderiv ℝ g a)) + ∫ (a : S6), c ^ 2 * (V (gram a) * g a ^ 2)
        congr 2 <;> ext y <;> simp [kin6, Fin.sum_univ_three, mul_pow] <;> ring
      have b : ∀ p, B F p = t ^ 2 * (g p.1 ^ 2 * (kc * ∑ c, fderiv ℝ η (t • p.2) (ee c) ^ 2)) := fun p => by
        --> p : S6 × Space  ⊢ B F p = t ^ 2 * (g p.1 ^ 2 * (kc * ∑ c, (fderiv ℝ (↑η) (t • p.2)) (ee c) ^ 2))
        have d : HasFDerivAt F _ p := ((ηc.differentiable (by simp) _).hasFDerivAt.comp p (hasFDerivAt_snd.const_smul t)).mul
          ((gc.differentiable (by simp) _).hasFDerivAt.comp p hasFDerivAt_fst)
        --> d : HasFDerivAt F ((↑η ∘ (t • Prod.snd)) p • fderiv ℝ g p.1 ∘SL ContinuousLinearMap.fst ℝ S6 Space + g p.1 • fderiv ℝ (↑η) ((t • Prod.snd) p) ∘SL (t • ContinuousLinearMap.snd ℝ S6 Space)) p
        simp [B, d.fderiv, Fin.sum_univ_three]; /-> ⊢ kc * ((g p.1 * (t * (fderiv ℝ (↑η) (t • p.2)) (ee 0))) ^ 2 + (g p.1 * (t * (fderiv ℝ (↑η) (t • p.2)) (ee 1))) ^ 2 + (g p.1 * (t * (fderiv ℝ (↑η) (t • p.2)) (ee 2))) ^ 2) = t ^ 2 * (g p.1 ^ 2 * (kc * ((fderiv ℝ (↑η) (t • p.2)) (ee 0) ^ 2 + (fderiv ℝ (↑η) (t • p.2)) (ee 1) ^ 2 + (fderiv ℝ (↑η) (t • p.2)) (ee 2) ^ 2))) -/ ring
      simp only [(sl F h s).2, b] at this
      --> this : 0 ≤ (∫ (X : Space), Q6 k V fun y => F (y, X)) + ∫ (p : S6 × Space), t ^ 2 * (g p.1 ^ 2 * (kc * ∑ c, (fderiv ℝ (↑η) (t • p.2)) (ee c) ^ 2))
      simp only [F, a] at this
      --> this : 0 ≤ (∫ (X : Space), ↑η (t • X) ^ 2 * Q6 k V g) + …
      rw [integral_mul_const, integral_const_mul, Measure.volume_eq_prod S6 Space,
        integral_prod_mul (fun y => g y ^ 2) fun X => kc * ∑ c, fderiv ℝ η (t • X) (ee c) ^ 2,
        Measure.integral_comp_smul volume (fun X => η X ^ 2), Measure.integral_comp_smul volume fun X => kc * ∑ c, fderiv ℝ η X (ee c) ^ 2] at this
      --> this : 0 ≤ (|(t ^ Module.finrank ℝ Space)⁻¹| • ∫ (x : Space), ↑η x ^ 2) * Q6 k V g + t ^ 2 * ((∫ (x : S6), g x ^ 2 ∂volume) * |(t ^ Module.finrank ℝ Space)⁻¹| • ∫ (x : Space), kc * ∑ c, (fderiv ℝ (↑η) x) (ee c) ^ 2)
      refine nonneg_of_mul_nonneg_right (a := |(t ^ Module.finrank ℝ Space)⁻¹|) ?_ (by positivity)
      --> ⊢ 0 ≤ |(t ^ Module.finrank ℝ Space)⁻¹| * (… + …)
      simp only [smul_eq_mul] at this; /-> this : 0 ≤ (|(t ^ Module.finrank ℝ Space)⁻¹| * ∫ (x : Space), ↑η x ^ 2) * Q6 k V g + t ^ 2 * ((∫ (x : S6), g x ^ 2 ∂volume) * (|(t ^ Module.finrank ℝ Space)⁻¹| * …)) -/ linarith
    refine nonneg_of_mul_nonneg_right (ge_of_tendsto (x := 𝓝[>] 0) ?_ (eventually_mem_nhdsWithin.mono step)) η0
    --> ⊢ Tendsto (fun x => (∫ (X : Space), ↑η X ^ 2) * Q6 k V g + x ^ 2 * ((∫ (y : S6), g y ^ 2) * ∫ (X : Space), kc * ∑ c, (fderiv ℝ (↑η) X) (ee c) ^ 2)) (𝓝[>] 0) (𝓝 ((∫ (X : Space), ↑η X ^ 2) * Q6 k V g))
    exact (Continuous.tendsto' (continuous_const.add ((continuous_pow 2).mul continuous_const)) 0 _ (by simp)).mono_left nhdsWithin_le_nhds
  --> ⊢ (∀ (f : V3 → ℝ), Sm f → 0 ≤ QQ k V f f) → Claim (u * E)
  · intro H ψ h s
    --> H : ∀ (f : V3 → ℝ), Sm f → 0 ≤ QQ k V f f;  ψ : (Fin 3 → Space) → ℝ;  h : ContDiff ℝ (↑⊤) ψ
    --> s : HasCompactSupport ψ
    --> ⊢ u * E * ∫ (x : Fin 3 → Space), ψ x ^ 2 ≤ ∫ (x : Fin 3 → Space), kinetic ![pairMass, pairMass, thirdMass] ψ x + potential x * ψ x ^ 2
    have h' := h.comp e.contDiff
    --> h' : ContDiff ℝ (↑⊤) (ψ ∘ ⇑e)
    have s' : HasCompactSupport (ψ ∘ e) := s.comp_homeomorph e.toHomeomorph
    rw [show ψ = (ψ ∘ e) ∘ e.symm by ext; simp, one _ h' s', (sl _ h' s').2]
    --> ⊢ 0 ≤ (∫ (X : Space), Q6 k V fun y => (ψ ∘ ⇑e) (y, X)) + ∫ (p : S6 × Space), B (ψ ∘ ⇑e) p
    exact add_nonneg (integral_nonneg fun X => six_of_red k0 hV (fun f => dense_pos hV H)
      ((h'.of_le (by simp)).comp (by fun_prop)) ((sl _ h' s').1 X)) (integral_nonneg fun p => by simp only [B, Pi.zero_apply]; /-> p : S6 × Space  ⊢ 0 ≤ kc * ∑ c, (fderiv ℝ (ψ ∘ ⇑e) p) (0, ee c) ^ 2 -/ positivity)
end Y
end

/-! Hardy's inequality, and a lower bound on the second eigenvalue from a separable operator below the Hamiltonian. -/
noncomputable section
namespace Y
open MeasureTheory Set Filter Topology

@[fun_prop] lemma icont {X : Type} [TopologicalSpace X] {f : X → ℝ → ℝ} (h : Continuous fun p : X × ℝ => f p.1 p.2) (a b : ℝ) :
    Continuous fun x => ∫ t in a..b, f x t := intervalIntegral.continuous_parametric_intervalIntegral_of_continuous' h a b
section
variable {a b : ℝ} {f g : ℝ → ℝ}
lemma iadd (hf : Continuous f) (hg : Continuous g) : ∫ x in a..b, f x + g x = (∫ x in a..b, f x) + ∫ x in a..b, g x :=
  intervalIntegral.integral_add (hf.intervalIntegrable _ _) (hg.intervalIntegrable _ _)
lemma isub (hf : Continuous f) (hg : Continuous g) : ∫ x in a..b, f x - g x = (∫ x in a..b, f x) - ∫ x in a..b, g x :=
  intervalIntegral.integral_sub (hf.intervalIntegrable _ _) (hg.intervalIntegrable _ _)
lemma imul (c : ℝ) : ∫ x in a..b, c * f x = c * ∫ x in a..b, f x := intervalIntegral.integral_const_mul _ _
lemma imono (hab : a ≤ b) (h : ∀ x ∈ Icc a b, f x ≤ g x) (hf : Continuous f := by fun_prop) (hg : Continuous g := by fun_prop) :
    ∫ x in a..b, f x ≤ ∫ x in a..b, g x := …  -- left out, as it's much like another proof
lemma iswap {c d : ℝ} (F : ℝ → ℝ → ℝ) (h : Continuous fun p : ℝ × ℝ => F p.1 p.2) :
    ∫ x in a..b, ∫ y in c..d, F x y = ∫ y in c..d, ∫ x in a..b, F x y :=
  intervalIntegral_intervalIntegral_swap ((h.continuousOn.integrableOn_compact (isCompact_uIcc.prod isCompact_uIcc)).mono_set
    (prod_mono uIoc_subset_uIcc uIoc_subset_uIcc))
lemma ftc_le (G g : ℝ → ℝ) (hab : a ≤ b) (hg : Continuous g) (h : ∀ x ∈ Icc a b, ∃ d, HasDerivAt G d x ∧ d ≤ g x) :
    G b - G a ≤ ∫ x in a..b, g x := by
  choose! d h1 h2 using h
  --> d : ℝ → ℝ;  h1 : ∀ x ∈ Icc a b, HasDerivAt G (d x) x;  h2 : ∀ x ∈ Icc a b, d x ≤ g x
  exact intervalIntegral.sub_le_integral_of_hasDeriv_right_of_le hab (fun x hx => (h1 x hx).continuousAt.continuousWithinAt)
    (fun x hx => (h1 x (Ioo_subset_Icc_self hx)).hasDerivWithinAt) hg.integrableOn_Icc fun x hx => h2 x (Ioo_subset_Icc_self hx)
lemma isq (f g : ℝ → ℝ) (c : ℝ) (hf : Continuous f := by fun_prop) (hg : Continuous g := by fun_prop) :
    ∫ x in a..b, (g x - c * f x) ^ 2 = (∫ x in a..b, g x ^ 2) - 2 * c * (∫ x in a..b, f x * g x) + c ^ 2 * ∫ x in a..b, f x ^ 2 := by
  simp (disch := fun_prop) only [← imul, ← isub, ← iadd]; congr 1; ext x; /-> x : ℝ  ⊢ (g x - c * f x) ^ 2 = g x ^ 2 - 2 * c * (f x * g x) + c ^ 2 * f x ^ 2 -/ ring
lemma ics (hab : a ≤ b) (f g : ℝ → ℝ) (hf : Continuous f := by fun_prop) (hg : Continuous g := by fun_prop) {c : ℝ}
    (hc : ∫ x in a..b, f x ^ 2 ≤ c) : (∫ x in a..b, f x * g x) ^ 2 ≤ c * ∫ x in a..b, g x ^ 2 := by
  have := discrim_le_zero (a := ∫ x in a..b, f x ^ 2) (b := -2 * ∫ x in a..b, f x * g x) (c := ∫ x in a..b, g x ^ 2) fun t => by
    --> t : ℝ
    --> ⊢ 0 ≤ (∫ (x : ℝ) in a..b, f x ^ 2) * (t * t) + (-2 * ∫ (x : ℝ) in a..b, f x * g x) * t + ∫ (x : ℝ) in a..b, g x ^ 2
    have : 0 ≤ ∫ x in a..b, (g x - t * f x) ^ 2 := intervalIntegral.integral_nonneg hab fun _ _ => sq_nonneg _
    rw [isq f g t] at this; /-> this : 0 ≤ ((∫ (x : ℝ) in a..b, g x ^ 2) - 2 * t * ∫ (x : ℝ) in a..b, f x * g x) + t ^ 2 * ∫ (x : ℝ) in a..b, f x ^ 2 -/ linarith
  --> this : discrim (∫ (x : ℝ) in a..b, f x ^ 2) (-2 * ∫ (x : ℝ) in a..b, f x * g x) (∫ (x : ℝ) in a..b, g x ^ 2) ≤ 0
  refine le_trans ?_ (mul_le_mul_of_nonneg_right hc (intervalIntegral.integral_nonneg hab fun _ _ => sq_nonneg _))
  --> ⊢ (∫ (x : ℝ) in a..b, f x * g x) ^ 2 ≤ (∫ (x : ℝ) in a..b, f x ^ 2) * ∫ (x : ℝ) in a..b, g x ^ 2
  unfold discrim at this; /-> this : (-2 * ∫ (x : ℝ) in a..b, f x * g x) ^ 2 - (4 * ∫ (x : ℝ) in a..b, f x ^ 2) * ∫ (x : ℝ) in a..b, g x ^ 2 ≤ 0 -/ linarith
end

def D1 (f f' : ℝ → ℝ) : Prop := (∀ x, HasDerivAt f (f' x) x) ∧ Continuous f'
lemma D1.c {f f' : ℝ → ℝ} (h : D1 f f') : Continuous f := continuous_iff_continuousAt.2 fun x => (h.1 x).continuousAt
def Ric (k : ℝ) (S W : ℝ → ℝ) (s : Set ℝ) (y : ℝ → ℝ) : Prop :=
  ∀ r ∈ s, ∃ d, HasDerivAt y d r ∧ 0 ≤ k * (r ^ 2 * d + 2 * r * y r - r ^ 2 * (2 * S r * y r + y r ^ 2)) + W r
def Pos1 (k : ℝ) (W : ℝ → ℝ) : Prop := ∀ B, 0 ≤ B → ∀ f f', D1 f f' → f B = 0 → 0 ≤ ∫ r in 0..B, k * r ^ 2 * f' r ^ 2 + W r * f r ^ 2
def GapW (k : ℝ) (W : ℝ → ℝ) (γ c B : ℝ) (w : ℝ → ℝ) : Prop := Continuous w ∧ ∫ r in 0..B, w r ^ 2 = 1 ∧ ∫ r in 0..B, (r * w r) ^ 2 ≤ c ∧
  ∀ f f', D1 f f' → f B = 0 →
    γ * ((∫ r in 0..B, (r * f r) ^ 2) - (∫ r in 0..B, w r * (r * f r)) ^ 2) ≤ ∫ r in 0..B, k * r ^ 2 * f' r ^ 2 + W r * f r ^ 2
def Gap1 (k : ℝ) (W : ℝ → ℝ) (γ c : ℝ) : Prop := ∀ᶠ B in atTop, ∃ w, GapW k W γ c B w

lemma Ric.le {k a b : ℝ} {S W y f f' : ℝ → ℝ} {s : Set ℝ} (h : Ric k S W s y) (hk : 0 ≤ k) (hab : a ≤ b) (hs : Icc a b ⊆ s)
    (cS : Continuous S) (cW : Continuous W) (d : D1 f f') :
    k * a ^ 2 * y a * f a ^ 2 - k * b ^ 2 * y b * f b ^ 2 ≤ ∫ r in a..b, k * r ^ 2 * (f' r + S r * f r) ^ 2 + W r * f r ^ 2 := by
  have := d.c; have := d.2
  --> this✝ : Continuous f;  this : Continuous f'
  refine le_trans (by linarith) (ftc_le (fun r => -k * r ^ 2 * y r * f r ^ 2) _ hab (by fun_prop) fun r hr => ?_)
  --> r : ℝ;  hr : r ∈ Icc a b  ⊢ ∃ d, HasDerivAt (fun r => -k * r ^ 2 * y r * f r ^ 2) d r ∧ d ≤ …
  obtain ⟨e, h1, h2⟩ := h r (hs hr)
  --> e : ℝ;  h1 : HasDerivAt y e r
  --> h2 : 0 ≤ k * (r ^ 2 * e + 2 * r * y r - r ^ 2 * (2 * S r * y r + y r ^ 2)) + W r
  refine ⟨_, (((hasDerivAt_pow 2 r).const_mul _).fun_mul h1).fun_mul ((d.1 r).fun_pow 2), ?_⟩
  --> ⊢ (-k * (↑2 * r ^ (2 - 1)) * y r + -k * r ^ 2 * e) * f r ^ 2 + -k * r ^ 2 * y r * (↑2 * f r ^ (2 - 1) * f' r) ≤ …
  norm_num
  --> ⊢ (-(k * (2 * r) * y r) + -(k * r ^ 2 * e)) * f r ^ 2 ≤ … + k * r ^ 2 * y r * (2 * f r * f' r)
  nlinarith [mul_nonneg h2 (sq_nonneg (f r)), mul_nonneg hk (sq_nonneg (r * (f' r + S r * f r + y r * f r)))]
lemma Ric.pos {k : ℝ} {W y : ℝ → ℝ} (h : Ric k (fun _ => 0) W (Ici 0) y) (hk : 0 ≤ k) (cW : Continuous W) : Pos1 k W :=
  fun B hB f f' d z => by simpa [z] using h.le hk hB Icc_subset_Ici_self continuous_const cW d
lemma hardy1 : Pos1 1 fun _ => -1 / 4 := fun B hB f f' d z => by
  --> ⊢ 0 ≤ ∫ (r : ℝ) in 0..B, 1 * r ^ 2 * f' r ^ 2 + (fun x => -1 / 4) r * f r ^ 2
  have := d.c; have := d.2
  --> this✝ : Continuous f;  this : Continuous f'
  refine le_trans (by simp [z]) (ftc_le (fun r => -1 / 2 * r * f r ^ 2) _ hB (by fun_prop) fun r hr =>
    ⟨_, ((hasDerivAt_id' r).const_mul _).fun_mul ((d.1 r).fun_pow 2), ?_⟩)
  --> r : ℝ;  hr : r ∈ Icc 0 B  ⊢ -1 / 2 * 1 * f r ^ 2 + -1 / 2 * r * (↑2 * f r ^ (2 - 1) * f' r) ≤ …
  norm_num; /-> ⊢ -(1 / 2 * f r ^ 2) + -(1 / 2 * r * (2 * f r * f' r)) + 1 / 4 * f r ^ 2 ≤ r ^ 2 * f' r ^ 2 -/ nlinarith [sq_nonneg (r * f' r + f r / 2)]

lemma gap1 {k γ c r0 a b : ℝ} {S W y1 y2 : ℝ → ℝ} (hk : 0 ≤ k) (hγ : 0 ≤ γ) (h0 : 0 ≤ r0) (cS : Continuous S) (cW : Continuous W)
    (R0 : Ric k (fun _ => 0) W (Ici 0) S) (R1 : Ric k S (fun r => -γ * r ^ 2) (Icc 0 r0) y1)
    (R2 : Ric k S (fun r => -γ * r ^ 2) (Ici r0) y2) (neg : ∀ r, r0 ≤ r → y2 r ≤ 0) (ha : 0 ≤ a) (hb : 0 ≤ b)
    (mom : ∀ r, 0 ≤ r → 3 * a + 4 * b * r - 2 * S r * r * (a + b * r) ≤ c - r ^ 2) : Gap1 k W γ c := by
  filter_upwards [eventually_gt_atTop r0] with B hB
  --> B : ℝ;  hB : r0 < B  ⊢ ∃ w, GapW k W γ c B w
  have B0 := h0.trans_lt hB
  --> B0 : 0 < B
  obtain ⟨g, gp, gd, gn⟩ : ∃ g : ℝ → ℝ, (∀ r, 0 < g r) ∧ (∀ r, HasDerivAt g (-S r * g r) r) ∧ ∫ r in 0..B, (r * g r) ^ 2 = 1 := by
    obtain ⟨g, gp, gd⟩ : ∃ g : ℝ → ℝ, (∀ r, 0 < g r) ∧ ∀ r, HasDerivAt g (g r * -S r) r :=
      ⟨_, fun _ => Real.exp_pos _, fun r => (cS.integral_hasStrictDerivAt 0 r).hasDerivAt.neg.exp⟩
    have gc : Continuous g := continuous_iff_continuousAt.2 fun x => (gd x).continuousAt
    have n : 0 < ∫ r in 0..B, (r * g r) ^ 2 := intervalIntegral.intervalIntegral_pos_of_pos_on
      (Continuous.intervalIntegrable (by fun_prop) _ _) (fun r hr => pow_pos (mul_pos hr.1 (gp r)) 2) B0
    refine ⟨fun r => g r / √(∫ r in 0..B, (r * g r) ^ 2), fun r => div_pos (gp r) (Real.sqrt_pos.2 n),
      fun r => ((gd r).div_const _).congr_deriv (by ring), ?_⟩
    --> ⊢ ∫ (r : ℝ) in 0..B, (r * (fun r => g r / √(∫ (r : ℝ) in 0..B, (r * g r) ^ 2)) r) ^ 2 = 1
    simp only [← mul_div_assoc, div_pow, intervalIntegral.integral_div, Real.sq_sqrt n.le, div_self n.ne']
  have gc : Continuous g := continuous_iff_continuousAt.2 fun x => (gd x).continuousAt
  refine ⟨fun r => r * g r, by fun_prop, gn, ?_, fun f f' d z => ?_⟩
  --> ⊢ ∫ (r : ℝ) in 0..B, (r * (fun r => r * g r) r) ^ 2 ≤ c
  · have := ftc_le (fun r => r ^ 3 * (a + b * r) * g r ^ 2) (fun r => c * (r * g r) ^ 2 - (r * (r * g r)) ^ 2) B0.le (by fun_prop)
      fun r hr => ⟨_, ((hasDerivAt_pow 3 r).fun_mul (((hasDerivAt_id' r).const_mul b).const_add a)).fun_mul ((gd r).fun_pow 2), by
        --> r : ℝ;  hr : r ∈ Icc 0 B
        --> ⊢ (↑3 * r ^ (3 - 1) * (a + b * r) + r ^ 3 * (b * 1)) * g r ^ 2 + r ^ 3 * (a + b * r) * (↑2 * g r ^ (2 - 1) * (-S r * g r)) ≤ c * (r * g r) ^ 2 - (r * (r * g r)) ^ 2
        norm_num; /-> ⊢ (3 * r ^ 2 * (a + b * r) + r ^ 3 * b) * g r ^ 2 ≤ … + r ^ 3 * (a + b * r) * (2 * g r * (S r * g r)) -/ nlinarith [mul_le_mul_of_nonneg_left (mom r hr.1) (sq_nonneg (r * g r))]⟩
    --> this : B ^ 3 * (a + b * B) * g B ^ 2 - 0 ^ 3 * (a + b * 0) * g 0 ^ 2 ≤ ∫ (x : ℝ) in 0..B, c * (x * g x) ^ 2 - (x * (x * g x)) ^ 2
    rw [isub (by fun_prop) (by fun_prop), imul, gn] at this
    --> this : B ^ 3 * (a + b * B) * g B ^ 2 - 0 ^ 3 * (a + b * 0) * g 0 ^ 2 ≤ c * 1 - ∫ (x : ℝ) in 0..B, (x * (x * g x)) ^ 2
    have p : 0 ≤ B ^ 3 * (a + b * B) * g B ^ 2 := by positivity
    linarith
  --> f f' : ℝ → ℝ;  d : D1 f f';  z : f B = 0
  --> ⊢ γ * ((∫ (r : ℝ) in 0..B, (r * f r) ^ 2) - (∫ (r : ℝ) in 0..B, (fun r => r * g r) r * (r * f r)) ^ 2) ≤ ∫ (r : ℝ) in 0..B, k * r ^ 2 * f' r ^ 2 + W r * f r ^ 2
  have := d.c; have := d.2
  --> this✝ : Continuous f;  this : Continuous f'
  obtain ⟨α, hα⟩ : ∃ α, f r0 - α * g r0 = 0 := ⟨f r0 / g r0, by simp [(gp r0).ne']⟩
  have dh : D1 (fun r => f r - α * g r) fun r => f' r - α * (-S r * g r) := ⟨fun r => (d.1 r).sub ((gd r).const_mul α), by fun_prop⟩
  have i1 := add_le_add (R1.le hk h0 le_rfl cS (by fun_prop) dh) (R2.le hk hB.le Icc_subset_Ici_self cS (by fun_prop) dh)
  --> i1 : k * 0 ^ 2 * y1 0 * (f 0 - α * g 0) ^ 2 - k * r0 ^ 2 * y1 r0 * (f r0 - α * g r0) ^ 2 + (k * r0 ^ 2 * y2 r0 * (f r0 - α * g r0) ^ 2 - k * B ^ 2 * y2 B * (f B - α * g B) ^ 2) ≤ (∫ (r : ℝ) in 0..r0, k * r ^ 2 * (f' r - α * (-S r * g r) + S r * (f r - α * g r)) ^ 2 + -γ * r ^ 2 * (f r - α * g r) ^ 2) + ∫ (r : ℝ) in r0..B, k * r ^ 2 * (f' r - α * (-S r * g r) + S r * (f r - α * g r)) ^ 2 + -γ * r ^ 2 * (f r - α * g r) ^ 2
  rw [intervalIntegral.integral_add_adjacent_intervals (Continuous.intervalIntegrable (by fun_prop) _ _) (Continuous.intervalIntegrable (by fun_prop) _ _), hα,
    intervalIntegral.integral_congr (g := fun r => k * r ^ 2 * (f' r + S r * f r) ^ 2 - γ * (r * f r - α * (r * g r)) ^ 2) (fun r _ => by ring),
    isub (by fun_prop) (by fun_prop), imul, isq (fun r => r * g r) (fun r => r * f r) α, gn, z] at i1
  --> i1 : … - k * r0 ^ 2 * y1 r0 * 0 ^ 2 + (k * r0 ^ 2 * y2 r0 * 0 ^ 2 - k * B ^ 2 * y2 B * (0 - α * g B) ^ 2) ≤ (∫ (x : ℝ) in 0..B, k * x ^ 2 * (f' x + S x * f x) ^ 2) - γ * (((∫ (x : ℝ) in 0..B, (x * f x) ^ 2) - 2 * α * ∫ (x : ℝ) in 0..B, x * g x * (x * f x)) + α ^ 2 * 1)
  have i2 := ftc_le (fun r => -k * r ^ 2 * S r * f r ^ 2) (fun r => k * r ^ 2 * f' r ^ 2 + W r * f r ^ 2 - k * r ^ 2 * (f' r + S r * f r) ^ 2)
    B0.le (by fun_prop) fun r hr => by
      --> r : ℝ;  hr : r ∈ Icc 0 B
      --> ⊢ ∃ d, HasDerivAt (fun r => -k * r ^ 2 * S r * f r ^ 2) d r ∧ d ≤ … - k * r ^ 2 * (f' r + S r * f r) ^ 2
      obtain ⟨e, h1, h2⟩ := R0 r hr.1
      --> e : ℝ;  h1 : HasDerivAt S e r
      --> h2 : 0 ≤ k * (r ^ 2 * e + 2 * r * S r - r ^ 2 * (2 * (fun x => 0) r * S r + S r ^ 2)) + W r
      refine ⟨_, (((hasDerivAt_pow 2 r).const_mul _).fun_mul h1).fun_mul ((d.1 r).fun_pow 2), ?_⟩
      --> ⊢ (-k * (↑2 * r ^ (2 - 1)) * S r + -k * r ^ 2 * e) * f r ^ 2 + -k * r ^ 2 * S r * (↑2 * f r ^ (2 - 1) * f' r) ≤ …
      norm_num; /-> ⊢ (-(k * (2 * r) * S r) + -(k * r ^ 2 * e)) * f r ^ 2 ≤ … + k * r ^ 2 * S r * (2 * f r * f' r) -/ nlinarith [mul_nonneg h2 (sq_nonneg (f r))]
  --> i2 : -k * B ^ 2 * S B * f B ^ 2 - -k * 0 ^ 2 * S 0 * f 0 ^ 2 ≤ ∫ (x : ℝ) in 0..B, k * x ^ 2 * f' x ^ 2 + W x * f x ^ 2 - k * x ^ 2 * (f' x + S x * f x) ^ 2
  rw [isub (by fun_prop) (by fun_prop), z] at i2
  --> i2 : -k * B ^ 2 * S B * 0 ^ 2 - -k * 0 ^ 2 * S 0 * f 0 ^ 2 ≤ (∫ (x : ℝ) in 0..B, …) - ∫ (x : ℝ) in 0..B, k * x ^ 2 * (f' x + S x * f x) ^ 2
  beta_reduce
  --> ⊢ γ * ((∫ (r : ℝ) in 0..B, (r * f r) ^ 2) - (∫ (r : ℝ) in 0..B, r * g r * (r * f r)) ^ 2) ≤ …
  linarith [mul_nonneg hγ (sq_nonneg (α - ∫ r in 0..B, r * g r * (r * f r))),
    mul_nonneg (mul_nonneg hk (neg_nonneg.2 (neg B hB.le))) (sq_nonneg (B * α * g B))]

lemma legendre {f f' : ℝ → ℝ} (d : D1 f f') : 0 ≤ ∫ x in -1..1, (1 - x ^ 2) * f' x ^ 2 - 1.9 * (f x - f 0) ^ 2 := by
  have := d.c; have := d.2
  --> this✝ : Continuous f;  this : Continuous f'
  have key : ∀ a b δ : ℝ, a ≤ b → (∀ x ∈ Icc a b, x + δ ≠ 0 ∧ 0 ≤ 1 - x ^ 2 ∧ 0 ≤ 1.94 * x * (x + δ) + 0.0291 * (1 - x ^ 2) - 1.9 * (x + δ) ^ 2) →
      0.97 * (1 - b ^ 2) * (f b - f 0) ^ 2 / (b + δ) - 0.97 * (1 - a ^ 2) * (f a - f 0) ^ 2 / (a + δ) ≤
      ∫ x in a..b, (1 - x ^ 2) * f' x ^ 2 - 1.9 * (f x - f 0) ^ 2 := fun a b δ hab h => by
    --> a b δ : ℝ;  hab : a ≤ b
    --> h : ∀ x ∈ Icc a b, x + δ ≠ 0 ∧ 0 ≤ 1 - x ^ 2 ∧ 0 ≤ 1.94 * x * (x + δ) + 291e-4 * (1 - x ^ 2) - 1.9 * (x + δ) ^ 2
    --> ⊢ 0.97 * (1 - b ^ 2) * (f b - f 0) ^ 2 / (b + δ) - 0.97 * (1 - a ^ 2) * (f a - f 0) ^ 2 / (a + δ) ≤ ∫ (x : ℝ) in a..b, …
    refine ftc_le (fun x => 0.97 * (1 - x ^ 2) * (f x - f 0) ^ 2 / (x + δ)) _ hab (by fun_prop) fun x hx => ?_
    --> x : ℝ;  hx : x ∈ Icc a b
    --> ⊢ ∃ d, HasDerivAt (fun x => 0.97 * (1 - x ^ 2) * (f x - f 0) ^ 2 / (x + δ)) d x ∧ d ≤ …
    obtain ⟨n, p, q⟩ := h x hx
    --> n : x + δ ≠ 0;  p : 0 ≤ 1 - x ^ 2
    --> q : 0 ≤ 1.94 * x * (x + δ) + 291e-4 * (1 - x ^ 2) - 1.9 * (x + δ) ^ 2
    refine ⟨_, ((((hasDerivAt_pow 2 x).const_sub 1).const_mul _).fun_mul (((d.1 x).sub_const _).fun_pow 2)).fun_div ((hasDerivAt_id' x).add_const δ) n, ?_⟩
    --> ⊢ ((0.97 * -(↑2 * x ^ (2 - 1)) * (f x - f 0) ^ 2 + 0.97 * (1 - x ^ 2) * (↑2 * (f x - f 0) ^ (2 - 1) * f' x)) * (x + δ) - … * 1) / (x + δ) ^ 2 ≤ …
    rw [div_le_iff₀ (by positivity)]; norm_num
    --> ⊢ (-(97 / 100 * (2 * x) * (f x - f 0) ^ 2) + 97 / 100 * (1 - x ^ 2) * (2 * (f x - f 0) * f' x)) * (x + δ) ≤ ((1 - x ^ 2) * f' x ^ 2 - 19 / 10 * (f x - f 0) ^ 2) * (x + δ) ^ 2 + 97 / 100 * (1 - x ^ 2) * (f x - f 0) ^ 2
    nlinarith [mul_nonneg q (sq_nonneg (f x - f 0)), mul_nonneg p (sq_nonneg (f' x * (x + δ) - 0.97 * (f x - f 0)))]
  rw [← intervalIntegral.integral_add_adjacent_intervals (b := 0) (Continuous.intervalIntegrable (by fun_prop) _ _) (Continuous.intervalIntegrable (by fun_prop) _ _)]
  --> ⊢ 0 ≤ (∫ (x : ℝ) in -1..0, …) + ∫ (x : ℝ) in 0..1, (1 - x ^ 2) * f' x ^ 2 - 1.9 * (f x - f 0) ^ 2
  exact add_nonneg (le_trans (by simp) (key (-1) 0 (-0.01) (by simp) fun x ⟨a, b⟩ => ⟨by linarith, by nlinarith, by nlinarith⟩))
    (le_trans (by simp) (key 0 1 0.01 (by simp) fun x ⟨a, b⟩ => ⟨by linarith, by nlinarith, by nlinarith⟩))

lemma gap2 {k1 k2 γ c1 c2 B : ℝ} {W1 W2 w1 w2 : ℝ → ℝ} (hB : 0 ≤ B) (hγ : 0 ≤ γ) (cW1 : Continuous W1) (cW2 : Continuous W2)
    (G1 : GapW k1 W1 γ c1 B w1) (G2 : GapW k2 W2 γ c2 B w2) (f fr fl : ℝ → ℝ → ℝ) (cf : Continuous fun p : ℝ × ℝ => f p.1 p.2)
    (cr : Continuous fun p : ℝ × ℝ => fr p.1 p.2) (cl : Continuous fun p : ℝ × ℝ => fl p.1 p.2)
    (dr : ∀ r l, HasDerivAt (f · l) (fr r l) r) (dl : ∀ r l, HasDerivAt (f r ·) (fl r l) l) (zr : ∀ l, f B l = 0) (zl : ∀ r, f r B = 0) :
    γ * ((∫ r in 0..B, ∫ l in 0..B, (r * (l * f r l)) ^ 2) - (∫ r in 0..B, w1 r * ∫ l in 0..B, w2 l * (r * (l * f r l))) ^ 2) ≤
    ∫ r in 0..B, ∫ l in 0..B, (k1 * r ^ 2 * (l * fr r l) ^ 2 + W1 r * (l * f r l) ^ 2) + (k2 * l ^ 2 * (r * fl r l) ^ 2 + W2 l * (r * f r l) ^ 2) := by
  obtain ⟨cw1, n1, -, g1⟩ := G1; obtain ⟨cw2, n2, -, g2⟩ := G2
  --> cw1 : Continuous w1;  n1 : ∫ (r : ℝ) in 0..B, w1 r ^ 2 = 1
  --> g1 : ∀ (f f' : ℝ → ℝ), D1 f f' → f B = 0 → γ * ((∫ (r : ℝ) in 0..B, (r * f r) ^ 2) - (∫ (r : ℝ) in 0..B, w1 r * (r * f r)) ^ 2) ≤ ∫ (r : ℝ) in 0..B, k1 * r ^ 2 * f' r ^ 2 + W1 r * f r ^ 2
  --> cw2 : Continuous w2;  n2 : ∫ (r : ℝ) in 0..B, w2 r ^ 2 = 1
  --> g2 : ∀ (f f' : ℝ → ℝ), D1 f f' → f B = 0 → γ * ((∫ (r : ℝ) in 0..B, (r * f r) ^ 2) - (∫ (r : ℝ) in 0..B, w2 r * (r * f r)) ^ 2) ≤ ∫ (r : ℝ) in 0..B, k2 * r ^ 2 * f' r ^ 2 + W2 r * f r ^ 2
  have a := imono hB fun l _ => g1 (fun r => l * f r l) (fun r => l * fr r l) ⟨fun r => (dr r l).const_mul l, by fun_prop⟩ (by simp [zr])
  --> a : ∫ (x : ℝ) in 0..B, γ * ((∫ (r : ℝ) in 0..B, (r * (x * f r x)) ^ 2) - (∫ (r : ℝ) in 0..B, w1 r * (r * (x * f r x))) ^ 2) ≤ ∫ (x : ℝ) (r : ℝ) in 0..B, k1 * r ^ 2 * (x * fr r x) ^ 2 + W1 r * (x * f r x) ^ 2
  have b := imono hB fun r _ => g2 (fun l => r * f r l) (fun l => r * fl r l) ⟨fun l => (dl r l).const_mul r, by fun_prop⟩ (by simp [zl])
  --> b : ∫ (x : ℝ) in 0..B, γ * ((∫ (r : ℝ) in 0..B, (r * (x * f x r)) ^ 2) - (∫ (r : ℝ) in 0..B, w2 r * (r * (x * f x r))) ^ 2) ≤ ∫ (x : ℝ) (r : ℝ) in 0..B, k2 * r ^ 2 * (x * fl x r) ^ 2 + W2 r * (x * f x r) ^ 2
  obtain ⟨F, cF, hF, hF'⟩ : ∃ F : ℝ → ℝ → ℝ, (Continuous fun p : ℝ × ℝ => F p.1 p.2) ∧ (∀ r l, r * (l * f r l) = F r l) ∧ ∀ r l, l * (r * f r l) = F r l :=
    ⟨fun r l => r * (l * f r l), by fun_prop, fun _ _ => rfl, fun _ _ => by ring⟩
  simp only [hF, hF'] at a b ⊢
  --> a : ∫ (x : ℝ) in 0..B, γ * ((∫ (r : ℝ) in 0..B, F r x ^ 2) - (∫ (r : ℝ) in 0..B, w1 r * F r x) ^ 2) ≤ …
  --> b : ∫ (x : ℝ) in 0..B, γ * ((∫ (r : ℝ) in 0..B, F x r ^ 2) - (∫ (r : ℝ) in 0..B, w2 r * F x r) ^ 2) ≤ …
  --> ⊢ γ * ((∫ (r : ℝ) (l : ℝ) in 0..B, F r l ^ 2) - (∫ (r : ℝ) in 0..B, w1 r * ∫ (l : ℝ) in 0..B, w2 l * F r l) ^ 2) ≤ …
  rw [imul, isub (by fun_prop) (by fun_prop)] at a b
  --> a : γ * ((∫ (x : ℝ) (r : ℝ) in 0..B, F r x ^ 2) - ∫ (x : ℝ) in 0..B, …) ≤ …
  --> b : γ * ((∫ (x : ℝ) (r : ℝ) in 0..B, F x r ^ 2) - ∫ (x : ℝ) in 0..B, …) ≤ …
  rw [← iswap (fun r l => F r l ^ 2) (by fun_prop), ← iswap (fun r l => k1 * r ^ 2 * (l * fr r l) ^ 2 + W1 r * (l * f r l) ^ 2) (by fun_prop)] at a
  --> a : γ * ((∫ (x : ℝ) (y : ℝ) in 0..B, F x y ^ 2) - …) ≤ ∫ (x : ℝ) (y : ℝ) in 0..B, k1 * x ^ 2 * (y * fr x y) ^ 2 + W1 x * (y * f x y) ^ 2
  refine le_trans ?_ ((add_le_add a b).trans (by simp (disch := fun_prop) only [← iadd, le_refl]))
  --> ⊢ … ≤ γ * ((∫ (x : ℝ) (y : ℝ) in 0..B, F x y ^ 2) - ∫ (x : ℝ) in 0..B, (∫ (r : ℝ) in 0..B, w1 r * F r x) ^ 2) + γ * ((∫ (x : ℝ) (r : ℝ) in 0..B, F x r ^ 2) - ∫ (x : ℝ) in 0..B, (∫ (r : ℝ) in 0..B, w2 r * F x r) ^ 2)
  rw [← mul_add]; refine mul_le_mul_of_nonneg_left ?_ hγ
  --> ⊢ (∫ (r : ℝ) (l : ℝ) in 0..B, F r l ^ 2) - (∫ (r : ℝ) in 0..B, w1 r * ∫ (l : ℝ) in 0..B, w2 l * F r l) ^ 2 ≤ ((∫ (x : ℝ) (y : ℝ) in 0..B, F x y ^ 2) - ∫ (x : ℝ) in 0..B, (∫ (r : ℝ) in 0..B, w1 r * F r x) ^ 2) + ((∫ (x : ℝ) (r : ℝ) in 0..B, F x r ^ 2) - ∫ (x : ℝ) in 0..B, (∫ (r : ℝ) in 0..B, w2 r * F x r) ^ 2)
  set m := ∫ r in 0..B, w1 r * ∫ l in 0..B, w2 l * F r l with hm
  --> ⊢ (∫ (r : ℝ) (l : ℝ) in 0..B, F r l ^ 2) - m ^ 2 ≤ ((∫ (x : ℝ) (y : ℝ) in 0..B, F x y ^ 2) - ∫ (x : ℝ) in 0..B, (∫ (r : ℝ) in 0..B, w1 r * F r x) ^ 2) + ((∫ (x : ℝ) (r : ℝ) in 0..B, F x r ^ 2) - ∫ (x : ℝ) in 0..B, (∫ (r : ℝ) in 0..B, w2 r * F x r) ^ 2)
  have hm' : ∫ l in 0..B, w2 l * ∫ r in 0..B, w1 r * F r l = m := by
    simp only [hm, ← imul]; rw [iswap _ (by fun_prop)]; /-> ⊢ ∫ (y : ℝ) (x : ℝ) in 0..B, w2 x * (w1 y * F y x) = ∫ (r : ℝ) (x : ℝ) in 0..B, w1 r * (w2 x * F r x) -/ simp only [mul_left_comm]
  have c : ∫ l in 0..B, ((∫ r in 0..B, w1 r * F r l) - m * w2 l) ^ 2 ≤ ∫ l in 0..B, ∫ r in 0..B, (F r l - (∫ l in 0..B, w2 l * F r l) * w2 l) ^ 2 :=
    imono hB fun l _ => by
      --> l : ℝ;  x✝ : l ∈ Icc 0 B
      --> ⊢ ((∫ (r : ℝ) in 0..B, w1 r * F r l) - m * w2 l) ^ 2 ≤ ∫ (r : ℝ) in 0..B, (F r l - (∫ (l : ℝ) in 0..B, w2 l * F r l) * w2 l) ^ 2
      have := ics hB w1 (fun r => F r l - (∫ l in 0..B, w2 l * F r l) * w2 l) (hc := n1.le)
      --> this : (∫ (x : ℝ) in 0..B, w1 x * (F x l - (∫ (l : ℝ) in 0..B, w2 l * F x l) * w2 l)) ^ 2 ≤ 1 * ∫ (x : ℝ) in 0..B, (F x l - (∫ (l : ℝ) in 0..B, w2 l * F x l) * w2 l) ^ 2
      simp only [mul_sub, ← mul_assoc, one_mul] at this
      --> this : (∫ (x : ℝ) in 0..B, w1 x * F x l - (w1 x * ∫ (l : ℝ) in 0..B, w2 l * F x l) * w2 l) ^ 2 ≤ …
      rwa [isub (by fun_prop) (by fun_prop), intervalIntegral.integral_mul_const] at this
  have e : ∀ r, ∫ l in 0..B, (F r l - (∫ l in 0..B, w2 l * F r l) * w2 l) ^ 2 = (∫ l in 0..B, F r l ^ 2) - (∫ l in 0..B, w2 l * F r l) ^ 2 := fun r => by
    --> r : ℝ
    --> ⊢ ∫ (l : ℝ) in 0..B, (F r l - (∫ (l : ℝ) in 0..B, w2 l * F r l) * w2 l) ^ 2 = (∫ (l : ℝ) in 0..B, F r l ^ 2) - (∫ (l : ℝ) in 0..B, w2 l * F r l) ^ 2
    rw [isq w2 (fun l => F r l) _, n2]; /-> ⊢ ((∫ (x : ℝ) in 0..B, F r x ^ 2) - (2 * ∫ (l : ℝ) in 0..B, w2 l * F r l) * ∫ (x : ℝ) in 0..B, w2 x * F r x) + … * 1 = (∫ (l : ℝ) in 0..B, F r l ^ 2) - (∫ (l : ℝ) in 0..B, w2 l * F r l) ^ 2 -/ ring
  rw [isq w2 (fun l => ∫ r in 0..B, w1 r * F r l) m, n2, hm', iswap _ (by fun_prop)] at c
  --> c : (∫ (x : ℝ) in 0..B, (∫ (r : ℝ) in 0..B, w1 r * F r x) ^ 2) - 2 * m * m + m ^ 2 * 1 ≤ ∫ (y : ℝ) (x : ℝ) in 0..B, (F y x - (∫ (l : ℝ) in 0..B, w2 l * F y l) * w2 x) ^ 2
  simp only [e] at c
  --> c : … ≤ ∫ (y : ℝ) in 0..B, (∫ (l : ℝ) in 0..B, F y l ^ 2) - (∫ (l : ℝ) in 0..B, w2 l * F y l) ^ 2
  rw [isub (by fun_prop) (by fun_prop)] at c; /-> c : … ≤ (∫ (x : ℝ) (l : ℝ) in 0..B, F x l ^ 2) - ∫ (x : ℝ) in 0..B, (∫ (l : ℝ) in 0..B, w2 l * F x l) ^ 2 -/ linarith

abbrev C3 (f : ℝ → ℝ → ℝ → ℝ) : Prop := Continuous fun p : ℝ × ℝ × ℝ => f p.1 p.2.1 p.2.2
lemma iswap3 {a b c d e f : ℝ} (g : ℝ → ℝ → ℝ → ℝ) (h : Continuous fun p : ℝ × ℝ × ℝ => g p.1 p.2.1 p.2.2) :
    ∫ r in a..b, ∫ l in c..d, ∫ x in e..f, g r l x = ∫ x in e..f, ∫ r in a..b, ∫ l in c..d, g r l x := by
  rw [← iswap (fun r x => ∫ l in c..d, g r l x) (by fun_prop)]; congr 1; ext r; /-> r : ℝ  ⊢ ∫ (l : ℝ) in c..d, ∫ (x : ℝ) in e..f, g r l x = ∫ (y : ℝ) in e..f, ∫ (l : ℝ) in c..d, g r l y -/ exact iswap _ (by fun_prop)
lemma gap3 {k1 k2 γ c1 c2 B : ℝ} {W1 W2 w1 w2 : ℝ → ℝ} (hB : 0 ≤ B) (hγ : 0 ≤ γ) (cW1 : Continuous W1) (cW2 : Continuous W2)
    (G1 : GapW k1 W1 γ c1 B w1) (G2 : GapW k2 W2 γ c2 B w2) (p1 : 0 < c1) (p2 : 0 < c2) (q1 : 0 ≤ k1) (q2 : 0 ≤ k2)
    (hx : γ ≤ 1.9 * (k1 / c1 + k2 / c2)) (f fr fl fx : ℝ → ℝ → ℝ → ℝ) (cf : C3 f) (cr : C3 fr) (cl : C3 fl) (cx : C3 fx)
    (dr : ∀ r l x, HasDerivAt (f · l x) (fr r l x) r) (dl : ∀ r l x, HasDerivAt (f r · x) (fl r l x) l)
    (dx : ∀ r l x, HasDerivAt (f r l ·) (fx r l x) x) (z : ∀ r l x, x ∈ Icc (-1) 1 → B ≤ r ∨ B ≤ l → f r l x = 0)
    (orth : γ = 0 ∨ ∫ r in 0..B, w1 r * ∫ l in 0..B, w2 l * (r * (l * f r l 0)) = 0) :
    0 ≤ ∫ r in 0..B, ∫ l in 0..B, ∫ x in -1..1, ((k1 * r ^ 2 * (l * fr r l x) ^ 2 + W1 r * (l * f r l x) ^ 2) +
      (k2 * l ^ 2 * (r * fl r l x) ^ 2 + W2 l * (r * f r l x) ^ 2)) - γ * (r * (l * f r l x)) ^ 2 + (k1 * l ^ 2 + k2 * r ^ 2) * (1 - x ^ 2) * fx r l x ^ 2 := by
  unfold C3 at *
  --> cf : Continuous fun p => f p.1 p.2.1 p.2.2;  cr : Continuous fun p => fr p.1 p.2.1 p.2.2
  --> cl : Continuous fun p => fl p.1 p.2.1 p.2.2;  cx : Continuous fun p => fx p.1 p.2.1 p.2.2
  have : 0 ≤ ∫ r in 0..B, ∫ l in 0..B, ∫ x in -1..1, (k1 * l ^ 2 + k2 * r ^ 2) * ((1 - x ^ 2) * fx r l x ^ 2 - 1.9 * (f r l x - f r l 0) ^ 2) :=
    intervalIntegral.integral_nonneg hB fun r _ => intervalIntegral.integral_nonneg hB fun l _ => by
      --> r : ℝ;  x✝¹ : r ∈ Icc 0 B;  l : ℝ;  x✝ : l ∈ Icc 0 B
      --> ⊢ 0 ≤ ∫ (x : ℝ) in -1..1, (k1 * l ^ 2 + k2 * r ^ 2) * ((1 - x ^ 2) * fx r l x ^ 2 - 1.9 * (f r l x - f r l 0) ^ 2)
      rw [imul]; /-> ⊢ 0 ≤ (k1 * l ^ 2 + k2 * r ^ 2) * ∫ (x : ℝ) in -1..1, (1 - x ^ 2) * fx r l x ^ 2 - 1.9 * (f r l x - f r l 0) ^ 2 -/ exact mul_nonneg (by positivity) (legendre ⟨dx r l, by fun_prop⟩)
  rw [iswap3 _ (by fun_prop)] at this ⊢
  --> this : 0 ≤ ∫ (x : ℝ) in -1..1, ∫ (r : ℝ) (l : ℝ) in 0..B, …
  --> ⊢ 0 ≤ ∫ (x : ℝ) in -1..1, ∫ (r : ℝ) (l : ℝ) in 0..B, …
  refine this.trans (imono (by simp) fun x h => ?_)
  --> x : ℝ;  h : x ∈ Icc (-1) 1
  --> ⊢ ∫ (r : ℝ) (l : ℝ) in 0..B, (k1 * l ^ 2 + k2 * r ^ 2) * ((1 - x ^ 2) * fx r l x ^ 2 - 1.9 * (f r l x - f r l 0) ^ 2) ≤ …
  have g := gap2 hB hγ cW1 cW2 G1 G2 (f · · x) (fr · · x) (fl · · x) (by fun_prop) (by fun_prop) (by fun_prop) (dr · · x) (dl · · x)
    (fun _ => z _ _ _ h (.inl le_rfl)) fun _ => z _ _ _ h (.inr le_rfl)
  --> g : γ * ((∫ (r : ℝ) (l : ℝ) in 0..B, (r * (l * f r l x)) ^ 2) - (∫ (r : ℝ) in 0..B, w1 r * ∫ (l : ℝ) in 0..B, w2 l * (r * (l * f r l x))) ^ 2) ≤ ∫ (r : ℝ) (l : ℝ) in 0..B, k1 * r ^ 2 * (l * fr r l x) ^ 2 + W1 r * (l * f r l x) ^ 2 + (k2 * l ^ 2 * (r * fl r l x) ^ 2 + W2 l * (r * f r l x) ^ 2)
  obtain ⟨cw1, n1, m1, -⟩ := G1; obtain ⟨cw2, n2, m2, -⟩ := G2
  --> cw1 : Continuous w1;  n1 : ∫ (r : ℝ) in 0..B, w1 r ^ 2 = 1
  --> m1 : ∫ (r : ℝ) in 0..B, (r * w1 r) ^ 2 ≤ c1;  cw2 : Continuous w2
  --> n2 : ∫ (r : ℝ) in 0..B, w2 r ^ 2 = 1;  m2 : ∫ (r : ℝ) in 0..B, (r * w2 r) ^ 2 ≤ c2
  have e : γ * (∫ r in 0..B, w1 r * ∫ l in 0..B, w2 l * (r * (l * f r l x))) ^ 2 =
      γ * (∫ r in 0..B, ∫ l in 0..B, w1 r * (w2 l * (r * (l * (f r l x - f r l 0))))) ^ 2 := by
    rcases orth with o | o
    --> o : γ = 0
    · simp [o]
    --> o : ∫ (r : ℝ) in 0..B, w1 r * ∫ (l : ℝ) in 0..B, w2 l * (r * (l * f r l 0)) = 0
    · simp only [mul_sub]; /-> ⊢ … = γ * (∫ (r : ℝ) (l : ℝ) in 0..B, w1 r * (w2 l * (r * (l * f r l x))) - w1 r * (w2 l * (r * (l * f r l 0)))) ^ 2 -/ simp (disch := fun_prop) only [isub, imul (w1 _), o, sub_zero]
  have cs : ∀ (a b : ℝ → ℝ) (H : ℝ → ℝ → ℝ) (ca cb : ℝ), Continuous a → Continuous b → (Continuous fun p : ℝ × ℝ => H p.1 p.2) → 0 ≤ ca →
      ∫ r in 0..B, a r ^ 2 ≤ ca → ∫ r in 0..B, b r ^ 2 ≤ cb → (∀ r l, w1 r * (w2 l * (r * (l * (f r l x - f r l 0)))) = a r * (b l * H r l)) →
      (∫ r in 0..B, ∫ l in 0..B, w1 r * (w2 l * (r * (l * (f r l x - f r l 0))))) ^ 2 ≤ ca * (cb * ∫ r in 0..B, ∫ l in 0..B, H r l ^ 2) := by
    intro a b H ca cb _ _ _ p u v e
    --> a b : ℝ → ℝ;  H : ℝ → ℝ → ℝ;  ca cb : ℝ;  a✝² : Continuous a;  a✝¹ : Continuous b
    --> a✝ : Continuous fun p => H p.1 p.2;  p : 0 ≤ ca;  u : ∫ (r : ℝ) in 0..B, a r ^ 2 ≤ ca
    --> v : ∫ (r : ℝ) in 0..B, b r ^ 2 ≤ cb
    --> e : ∀ (r l : ℝ), w1 r * (w2 l * (r * (l * (f r l x - f r l 0)))) = a r * (b l * H r l)
    simp only [e, imul]; rw [← imul cb]
    --> ⊢ (∫ (r : ℝ) in 0..B, a r * ∫ (x : ℝ) in 0..B, b x * H r x) ^ 2 ≤ ca * ∫ (x : ℝ) in 0..B, cb * ∫ (l : ℝ) in 0..B, H x l ^ 2
    exact (ics hB a (fun r => ∫ l in 0..B, b l * H r l) (hc := u)).trans (mul_le_mul_of_nonneg_left (imono hB fun r _ => ics hB b (fun l => H r l) (hc := v)) p)
  have a := cs (fun r => r * w1 r) w2 (fun r l => l * (f r l x - f r l 0)) _ _ (by fun_prop) cw2 (by fun_prop) p1.le m1 n2.le fun _ _ => by ring
  --> a : (∫ (r : ℝ) (l : ℝ) in 0..B, w1 r * (w2 l * (r * (l * (f r l x - f r l 0))))) ^ 2 ≤ c1 * (1 * ∫ (r : ℝ) (l : ℝ) in 0..B, (l * (f r l x - f r l 0)) ^ 2)
  have b := cs w1 (fun r => r * w2 r) (fun r l => r * (f r l x - f r l 0)) _ _ cw1 (by fun_prop) (by fun_prop) zero_le_one n1.le m2 fun _ _ => by ring
  --> b : (∫ (r : ℝ) (l : ℝ) in 0..B, w1 r * (w2 l * (r * (l * (f r l x - f r l 0))))) ^ 2 ≤ 1 * (c2 * ∫ (r : ℝ) (l : ℝ) in 0..B, (r * (f r l x - f r l 0)) ^ 2)
  rw [one_mul, ← div_le_iff₀' (by assumption)] at a b
  --> a : (∫ (r : ℝ) (l : ℝ) in 0..B, w1 r * (w2 l * (r * (l * (f r l x - f r l 0))))) ^ 2 / c1 ≤ ∫ (r : ℝ) (l : ℝ) in 0..B, (l * (f r l x - f r l 0)) ^ 2
  --> b : (∫ (r : ℝ) (l : ℝ) in 0..B, w1 r * (w2 l * (r * (l * (f r l x - f r l 0))))) ^ 2 / c2 ≤ ∫ (r : ℝ) (l : ℝ) in 0..B, (r * (f r l x - f r l 0)) ^ 2
  rw [mul_sub, e] at g
  --> g : (γ * ∫ (r : ℝ) (l : ℝ) in 0..B, (r * (l * f r l x)) ^ 2) - γ * (∫ (r : ℝ) (l : ℝ) in 0..B, w1 r * (w2 l * (r * (l * (f r l x - f r l 0))))) ^ 2 ≤ …
  generalize (∫ r in 0..B, ∫ l in 0..B, w1 r * (w2 l * (r * (l * (f r l x - f r l 0))))) = m at a b g
  --> m : ℝ;  a : m ^ 2 / c1 ≤ ∫ (r : ℝ) (l : ℝ) in 0..B, (l * (f r l x - f r l 0)) ^ 2
  --> b : m ^ 2 / c2 ≤ ∫ (r : ℝ) (l : ℝ) in 0..B, (r * (f r l x - f r l 0)) ^ 2;  g : … - γ * m ^ 2 ≤ …
  have c : γ * m ^ 2 ≤ 1.9 * (k1 * (m ^ 2 / c1) + k2 * (m ^ 2 / c2)) := (mul_le_mul_of_nonneg_right hx (sq_nonneg m)).trans (le_of_eq (by ring))
  grw [a, b] at c
  --> c : γ * m ^ 2 ≤ 1.9 * ((k1 * ∫ (r : ℝ) (l : ℝ) in 0..B, (l * (f r l x - f r l 0)) ^ 2) + k2 * ∫ (r : ℝ) (l : ℝ) in 0..B, (r * (f r l x - f r l 0)) ^ 2)
  have d := sub_nonneg.2 (add_le_add g c)
  --> d : 0 ≤ (∫ (r : ℝ) (l : ℝ) in 0..B, k1 * r ^ 2 * (l * fr r l x) ^ 2 + W1 r * (l * f r l x) ^ 2 + (k2 * l ^ 2 * (r * fl r l x) ^ 2 + W2 l * (r * f r l x) ^ 2)) + 1.9 * ((k1 * ∫ (r : ℝ) (l : ℝ) in 0..B, (l * (f r l x - f r l 0)) ^ 2) + k2 * ∫ (r : ℝ) (l : ℝ) in 0..B, (r * (f r l x - f r l 0)) ^ 2) - ((γ * ∫ (r : ℝ) (l : ℝ) in 0..B, (r * (l * f r l x)) ^ 2) - γ * m ^ 2 + γ * m ^ 2)
  rw [sub_add_cancel] at d
  --> d : 0 ≤ (∫ (r : ℝ) (l : ℝ) in 0..B, k1 * r ^ 2 * (l * fr r l x) ^ 2 + W1 r * (l * f r l x) ^ 2 + (k2 * l ^ 2 * (r * fl r l x) ^ 2 + W2 l * (r * f r l x) ^ 2)) + 1.9 * ((k1 * ∫ (r : ℝ) (l : ℝ) in 0..B, (l * (f r l x - f r l 0)) ^ 2) + k2 * ∫ (r : ℝ) (l : ℝ) in 0..B, (r * (f r l x - f r l 0)) ^ 2) - γ * ∫ (r : ℝ) (l : ℝ) in 0..B, (r * (l * f r l x)) ^ 2
  rw [← sub_nonneg]; refine d.trans (le_of_eq ?_)
  simp (disch := fun_prop) only [← imul, ← isub, ← iadd]; congr 1; ext r; congr 1; ext l; /-> r l : ℝ  ⊢ … + 1.9 * (k1 * (l * (f r l x - f r l 0)) ^ 2 + k2 * (r * (f r l x - f r l 0)) ^ 2) - γ * (r * (l * f r l x)) ^ 2 = k1 * r ^ 2 * (l * fr r l x) ^ 2 + W1 r * (l * f r l x) ^ 2 + (k2 * l ^ 2 * (r * fl r l x) ^ 2 + W2 l * (r * f r l x) ^ 2) - γ * (r * (l * f r l x)) ^ 2 + … - (k1 * l ^ 2 + k2 * r ^ 2) * ((1 - x ^ 2) * fx r l x ^ 2 - 1.9 * (f r l x - f r l 0) ^ 2) -/ ring

macro "dcalc" : tactic => `(tactic| with_reducible repeat' first
  | assumption | exact hasDerivAt_const _ _ | exact hasDerivAt_id' _ | apply HasDerivAt.fun_add | apply HasDerivAt.fun_sub
  | apply HasDerivAt.fun_mul | apply HasDerivAt.fun_pow | apply HasDerivAt.div_const | apply HasDerivAt.fun_neg)
def dot (a : V3) (x y z : ℝ) : ℝ := a 0 * x + a 1 * y + a 2 * z
lemma Ch_deriv {f : V3 → ℝ} (hf : Sm f) (y r l x : ℝ) :
    HasDerivAt (fun r => f (Ch y r l x)) (dot (grad f (Ch y r l x)) (2 * r) (2 * y * (l * x + y * r)) (2 * (y - 1) * (l * x + (y - 1) * r))) r ∧
    HasDerivAt (fun l => f (Ch y r l x)) (dot (grad f (Ch y r l x)) 0 (2 * (l + y * r * x)) (2 * (l + (y - 1) * r * x))) l ∧
    HasDerivAt (fun x => f (Ch y r l x)) (dot (grad f (Ch y r l x)) 0 (2 * y * r * l) (2 * (y - 1) * r * l)) x := by
  unfold Ch dot
  refine ⟨?_, ?_, ?_⟩ <;> refine chain (hf.c1.differentiable one_ne_zero _) ?_ ?_ ?_ <;>
    (apply HasDerivAt.congr_deriv; (· dcalc); norm_num <;> ring)

def Dy (y : ℝ) (G a : V3) : ℝ := 2 * (a 0 - (y - 1) * a 2) * G 0 + (y * a 1 + (y - 1) * a 2) * (G 0 + G 1 - G 2)
def Ey (y : ℝ) (G a : V3) : ℝ := 4 * ((a 0 - (y - 1) * a 2) ^ 2 * G 0 +
  (a 0 - (y - 1) * a 2) * (y * a 1 + (y - 1) * a 2) * (G 0 + G 1 - G 2) + (y * a 1 + (y - 1) * a 2) ^ 2 * G 1)
lemma Dy_le (y : ℝ) {G : V3} (h : G ∈ cone) (a : V3) : Dy y G a ^ 2 / G 0 ≤ Ey y G a := by
  rw [div_le_iff₀ h.1, Dy, Ey]; /-> ⊢ (2 * (a 0 - (y - 1) * a 2) * G 0 + (y * a 1 + (y - 1) * a 2) * (G 0 + G 1 - G 2)) ^ 2 ≤ 4 * ((a 0 - (y - 1) * a 2) ^ 2 * G 0 + (a 0 - (y - 1) * a 2) * (y * a 1 + (y - 1) * a 2) * (G 0 + G 1 - G 2) + (y * a 1 + (y - 1) * a 2) ^ 2 * G 1) * G 0 -/ linarith [mul_le_mul_of_nonneg_left h.2.le (sq_nonneg (y * a 1 + (y - 1) * a 2))]
/-- The function is above one whose integral is nonnegative. -/
def NI (F : V3 → ℝ) : Prop := ∃ g, Integrable g mu ∧ 0 ≤ ∫ G, g G ∂mu ∧ ∀ G ∈ cone, g G ≤ F G
lemma NI.add {F H : V3 → ℝ} : NI F → NI H → NI fun G => F G + H G := fun ⟨f, a, b, c⟩ ⟨g, d, e, h⟩ =>
  ⟨fun G => f G + g G, a.add d, by rw [integral_add a d]; positivity, fun G m => add_le_add (c G m) (h G m)⟩
lemma NI.mul {F : V3 → ℝ} {k : ℝ} (hk : 0 ≤ k) : NI F → NI fun G => k * F G := fun ⟨f, a, b, c⟩ =>
  ⟨_, a.const_mul k, by rw [integral_const_mul]; positivity, fun G m => mul_le_mul_of_nonneg_left (c G m) hk⟩
lemma NI.le {F V f : V3 → ℝ} {k : V3} (h : NI F) (hV : LocallyIntegrable V mu) (hf : Sm f)
    (l : ∀ G ∈ cone, F G ≤ Kin k G (grad f G) (grad f G) + V G * (f G * f G)) : 0 ≤ QQ k V f f := by
  obtain ⟨g, a, b, c⟩ := h
  --> g : V3 → ℝ;  a : Integrable g mu;  b : 0 ≤ ∫ (G : V3), g G ∂mu;  c : ∀ G ∈ cone, g G ≤ F G
  rw [QQ, TT, PP, ← integral_add (intT k hf.lip hf.lip) (intP hV hf.lip hf.lip)]
  --> ⊢ 0 ≤ ∫ (a : V3), Kin k a (grad f a) (grad f a) + V a * (f a * f a) ∂mu
  exact b.trans (integral_mono_ae a ((intT k hf.lip hf.lip).add (intP hV hf.lip hf.lip)) (ae_cone.mono fun G m => (c G m).trans (l G m)))
lemma off_supp {f : V3 → ℝ} {G : V3} (h : G ∉ tsupport f) : f G = 0 ∧ grad f G = 0 :=
  ⟨image_eq_zero_of_notMem_tsupport h, by ext i; simp [grad, fderiv_of_notMem_tsupport ℝ h]⟩
@[fun_prop] lemma Ch_cont (y : ℝ) : Continuous fun p : ℝ × ℝ × ℝ => Ch y p.1 p.2.1 p.2.2 := by unfold Ch; /-> ⊢ Continuous fun p => ![p.1 ^ 2, p.2.1 ^ 2 + 2 * y * p.1 * p.2.1 * p.2.2 + y ^ 2 * p.1 ^ 2, p.2.1 ^ 2 + 2 * (y - 1) * p.1 * p.2.1 * p.2.2 + (y - 1) ^ 2 * p.1 ^ 2] -/ fun_prop

lemma along {k : ℝ} {W : ℝ → ℝ} (h : Pos1 k W) (hk : 0 ≤ k) (cW : Continuous W) (y : ℝ) {f : V3 → ℝ} (hf : Sm f) (s : Equiv.Perm (Fin 3)) :
    NI fun G => k * Ey y (pm s G) (pm s (grad f G)) + W √(G (s 0)) / G (s 0) * f G ^ 2 := by
  have one : ∀ f, Sm f → NI fun G => k * Ey y G (grad f G) + W √(G 0) / G 0 * f G ^ 2 := fun f hf => by
    --> hf✝ : Sm f✝  ⊢ NI fun G => k * Ey y G (grad f G) + W √(G 0) / G 0 * f G ^ 2
    obtain ⟨B, hB, far⟩ := ((eventually_ge_atTop 0).and (Ch_far y hf.2)).exists
    --> B : ℝ;  hB : 0 ≤ B;  far : ∀ (r l x : ℝ), x ∈ Icc (-1) 1 → B ≤ r ∨ B ≤ l → Ch y r l x ∉ tsupport f
    have := hf.1.continuous; have := grad_cont hf.c1
    --> this✝ : Continuous f;  this : Continuous (grad f)
    obtain ⟨i, e⟩ := chart_box y hB (F := fun G => k * (Dy y G (grad f G) ^ 2 / G 0) + W √(G 0) / G 0 * f G ^ 2)
      (Measurable.aestronglyMeasurable (by unfold Dy; /-> ⊢ Measurable fun G => k * ((2 * (grad f G 0 - (y - 1) * grad f G 2) * G 0 + (y * grad f G 1 + (y - 1) * grad f G 2) * (G 0 + G 1 - G 2)) ^ 2 / G 0) + W √(G 0) / G 0 * f G ^ 2 -/ fun_prop))
      (fun r l x => l ^ 2 * (k * r ^ 2 * dot (grad f (Ch y r l x)) (2 * r) (2 * y * (l * x + y * r)) (2 * (y - 1) * (l * x + (y - 1) * r)) ^ 2 + W r * f (Ch y r l x) ^ 2))
      (by unfold dot; fun_prop) (fun r l x a b => by simp [off_supp (far r l x a b), Dy]) fun r l x a b => by
        --> r l x : ℝ;  a : 0 < r;  b : 0 < l
        --> ⊢ r ^ 2 * l ^ 2 * (k * (Dy y (Ch y r l x) (grad f (Ch y r l x)) ^ 2 / Ch y r l x 0) + W √(Ch y r l x 0) / Ch y r l x 0 * f (Ch y r l x) ^ 2) = l ^ 2 * (k * r ^ 2 * dot (grad f (Ch y r l x)) (2 * r) (2 * y * (l * x + y * r)) (2 * (y - 1) * (l * x + (y - 1) * r)) ^ 2 + W r * f (Ch y r l x) ^ 2)
        generalize grad f _ = g; generalize f _ = u
        --> g : V3;  u : ℝ
        --> ⊢ r ^ 2 * l ^ 2 * (k * (Dy y (Ch y r l x) g ^ 2 / Ch y r l x 0) + W √(Ch y r l x 0) / Ch y r l x 0 * u ^ 2) = l ^ 2 * (k * r ^ 2 * dot g (2 * r) (2 * y * (l * x + y * r)) … ^ 2 + W r * u ^ 2)
        simp only [Dy, dot, Ch, Matrix.cons_val, Real.sqrt_sq a.le]; field_simp; /-> ⊢ k * (r ^ 2 * 2 * (g 0 - (y - 1) * g 2) + (y * g 1 + (y - 1) * g 2) * (r ^ 2 + (l * (l + r * 2 * y * x) + r ^ 2 * y ^ 2) - (l * (l + r * 2 * (y - 1) * x) + r ^ 2 * (y - 1) ^ 2))) ^ 2 + W r * u ^ 2 = r ^ 2 * k * 2 ^ 2 * (r * g 0 + y * g 1 * (l * x + r * y) + (y - 1) * g 2 * (l * x + r * (y - 1))) ^ 2 + W r * u ^ 2 -/ ring
    --> i : Integrable (fun G => k * (Dy y G (grad f G) ^ 2 / G 0) + W √(G 0) / G 0 * f G ^ 2) mu
    --> e : ∫ (G : V3), k * (Dy y G (grad f G) ^ 2 / G 0) + W √(G 0) / G 0 * f G ^ 2 ∂mu = 8 * ∫ (r : ℝ) (l : ℝ) in 0..B, ∫ (x : ℝ) in -1..1, l ^ 2 * (k * r ^ 2 * dot (grad f (Ch y r l x)) (2 * r) (2 * y * (l * x + y * r)) (2 * (y - 1) * (l * x + (y - 1) * r)) ^ 2 + W r * f (Ch y r l x) ^ 2)
    refine ⟨_, i, ?_, fun G hG => by grw [Dy_le y hG]⟩
    --> ⊢ 0 ≤ ∫ (G : V3), k * (Dy y G (grad f G) ^ 2 / G 0) + W √(G 0) / G 0 * f G ^ 2 ∂mu
    rw [e, iswap3 _ (by unfold dot; fun_prop), iswap3 _ (by unfold dot; /-> ⊢ Continuous fun p => p.2.2 ^ 2 * (k * p.2.1 ^ 2 * (grad f (Ch y p.2.1 p.2.2 p.1) 0 * (2 * p.2.1) + grad f (Ch y p.2.1 p.2.2 p.1) 1 * (2 * y * (p.2.2 * p.1 + y * p.2.1)) + grad f (Ch y p.2.1 p.2.2 p.1) 2 * (2 * (y - 1) * (p.2.2 * p.1 + (y - 1) * p.2.1))) ^ 2 + W p.2.1 * f (Ch y p.2.1 p.2.2 p.1) ^ 2) -/ fun_prop)]
    --> ⊢ 0 ≤ 8 * ∫ (x : ℝ) in 0..B, ∫ (r : ℝ) in -1..1, ∫ (l : ℝ) in 0..B, x ^ 2 * (k * l ^ 2 * dot (grad f (Ch y l x r)) (2 * l) (2 * y * (x * r + y * l)) (2 * (y - 1) * (x * r + (y - 1) * l)) ^ 2 + W l * f (Ch y l x r) ^ 2)
    refine mul_nonneg (by simp) (intervalIntegral.integral_nonneg hB fun l _ => intervalIntegral.integral_nonneg (by simp) fun x hx => ?_)
    --> l : ℝ;  x✝ : l ∈ Icc 0 B;  x : ℝ;  hx : x ∈ Icc (-1) 1
    --> ⊢ 0 ≤ ∫ (l_1 : ℝ) in 0..B, l ^ 2 * (k * l_1 ^ 2 * dot (grad f (Ch y l_1 l x)) (2 * l_1) (2 * y * (l * x + y * l_1)) (2 * (y - 1) * (l * x + (y - 1) * l_1)) ^ 2 + W l_1 * f (Ch y l_1 l x) ^ 2)
    rw [imul]
    --> ⊢ 0 ≤ l ^ 2 * ∫ (x_1 : ℝ) in 0..B, k * x_1 ^ 2 * dot (grad f (Ch y x_1 l x)) (2 * x_1) (2 * y * (l * x + y * x_1)) (2 * (y - 1) * (l * x + (y - 1) * x_1)) ^ 2 + W x_1 * f (Ch y x_1 l x) ^ 2
    exact mul_nonneg (sq_nonneg _) (h B hB _ _ ⟨fun r => (Ch_deriv hf y r l x).1, by unfold dot; fun_prop⟩ (off_supp (far B l x hx (.inl le_rfl))).1)
  obtain ⟨g, a, b, c⟩ := one _ (hf.pm s.symm)
  --> g : V3 → ℝ;  a : Integrable g mu;  b : 0 ≤ ∫ (G : V3), g G ∂mu
  --> c : ∀ G ∈ cone, g G ≤ (fun G => k * Ey y G (grad (fun G => f ((pm (Equiv.symm s)) G)) G) + W √(G 0) / G 0 * f ((pm (Equiv.symm s)) G) ^ 2) G
  refine ⟨fun G => g (pm s G), (pm_mp s).integrable_comp_of_integrable a, by rwa [pm_int], fun G hG => (c _ ((pm_cone s G).2 hG)).trans (le_of_eq ?_)⟩
  --> G : V3;  hG : G ∈ cone
  --> ⊢ (fun G => k * Ey y G (grad (fun G => f ((pm (Equiv.symm s)) G)) G) + W √(G 0) / G 0 * f ((pm (Equiv.symm s)) G) ^ 2) ((pm s) G) = (fun G => …) G
  have : pm s.symm (pm s G) = G := by ext; /-> x✝ : Fin 3  ⊢ (pm (Equiv.symm s)) ((pm s) G) x✝ = G x✝ -/ simp
  simp only [Ey, pm_grad, this, pm_apply, Equiv.symm_symm]

def Hd (G : V3) : ℝ := 1 / G 0 + 1 / G 1 + 1 / G 2
lemma li_Hd : LocallyIntegrable Hd mu := ((li_inv 0).add (li_inv 1)).add (li_inv 2)
def cyc : Equiv.Perm (Fin 3) := ⟨![1, 2, 0], ![2, 0, 1], by decide, by decide⟩
def flip : Equiv.Perm (Fin 3) := ⟨![2, 1, 0], ![2, 1, 0], by decide, by decide⟩
lemma hardy {k : V3} {m : ℝ} (hm : 0 ≤ m) (hk : ∀ i, m ≤ k i) {f : V3 → ℝ} (hf : Lip f) : m / 4 * PP Hd f f ≤ TT k f f := by
  have l : LocallyIntegrable (fun G => -(m / 4) * Hd G) mu := li_Hd.smul (-(m / 4))
  have := dense_pos (k := k) l (fun f hf => by
    --> hf✝ : Lip f✝;  hf : Sm f  ⊢ 0 ≤ QQ k (fun G => -(m / 4) * Hd G) f f
    have a := along hardy1 zero_le_one continuous_const 0 hf
    --> a : ∀ (s : Equiv.Perm (Fin 3)), NI fun G => 1 * Ey 0 ((pm s) G) ((pm s) (grad f G)) + -1 / 4 / G (s 0) * f G ^ 2
    refine ((((a 1).add (a cyc)).add (a cyc.symm)).mul hm).le l hf fun G hG => ?_
    --> G : V3;  hG : G ∈ cone
    --> ⊢ m * (1 * Ey 0 ((pm 1) G) ((pm 1) (grad f G)) + -1 / 4 / G (1 0) * f G ^ 2 + (1 * Ey 0 ((pm cyc) G) ((pm cyc) (grad f G)) + -1 / 4 / G (cyc 0) * f G ^ 2) + (1 * Ey 0 ((pm (Equiv.symm cyc)) G) ((pm (Equiv.symm cyc)) (grad f G)) + -1 / 4 / G ((Equiv.symm cyc) 0) * f G ^ 2)) ≤ Kin k G (grad f G) (grad f G) + -(m / 4) * Hd G * (f G * f G)
    refine sub_nonneg.1 ((Kin_nonneg (k := fun i => k i - m) (fun i => sub_nonneg.2 (hk i)) hG (grad f G)).trans (le_of_eq ?_))
    --> ⊢ Kin (fun i => k i - m) G (grad f G) (grad f G) = … - m * (1 * Ey 0 ((pm 1) G) ((pm 1) (grad f G)) + -1 / 4 / G (1 0) * f G ^ 2 + (1 * Ey 0 ((pm cyc) G) ((pm cyc) (grad f G)) + -1 / 4 / G (cyc 0) * f G ^ 2) + (1 * Ey 0 ((pm (Equiv.symm cyc)) G) ((pm (Equiv.symm cyc)) (grad f G)) + -1 / 4 / G ((Equiv.symm cyc) 0) * f G ^ 2))
    simp [Ey, Kin, Hd, cyc]; ring) hf
  --> this : 0 ≤ QQ k (fun G => -(m / 4) * Hd G) f f
  rw [QQ, PP_smul] at this; /-> this : 0 ≤ TT k f f + -(m / 4) * PP Hd f f -/ linarith

structure GapCert (kp kt sig kap ρ γ : ℝ) : Prop where
  ex : ∃ y kc k1 k2 c1 c2 e1 e2 ec A C : ℝ, 0 ≤ sig ∧ 0 ≤ γ ∧ 0 ≤ kc ∧ 0 ≤ k1 ∧ 0 ≤ k2 ∧ 0 < c1 ∧ 0 < c2 ∧ 0 ≤ A ∧ 0 ≤ C ∧
    k1 = 2 * kp - 2 * kc * (1 - y) ^ 2 ∧ k2 = kt + kp / 2 - kc * (1 + y) ^ 2 / 2 ∧ γ ≤ 1.9 * (k1 / c1 + k2 / c2) ∧
    ρ ≤ e1 + e2 + 2 * ec + γ ∧ Gap1 k1 (fun r => r ^ 2 * (sig / 2 * r - e1) - kap * r) γ c1 ∧
    Gap1 k2 (fun r => r ^ 2 * (sig * r + min (A * r) C - e2)) γ c2 ∧ Pos1 kc fun r => r ^ 2 * (-min (A / 2 * r) C - ec) - kap * r

lemma GapCert.main {kp kt sig kap ρ γ : ℝ} (h : GapCert kp kt sig kap ρ γ) : ∀ᶠ B in atTop, ∃ w1 w2 : ℝ → ℝ, Continuous w1 ∧ Continuous w2 ∧
    ∀ f, Sm f → (∀ r l x, x ∈ Icc (-1) 1 → B ≤ r ∨ B ≤ l → Ch (1 / 2) r l x ∉ tsupport f) →
    (γ = 0 ∨ ∫ r in 0..B, w1 r * ∫ l in 0..B, w2 l * (r * (l * f (Ch (1 / 2) r l 0))) = 0) →
    0 ≤ QQ ![kt, kp, kp] (fun G => Vr sig kap G - ρ) f f := by
  obtain ⟨y, kc, k1, k2, c1, c2, e1, e2, ec, A, C, hs, hγ, q0, q1, q2, p1, p2, hA, hC, d1, d2, hx, hρ, G1, G2, P⟩ := h
  --> y kc k1 k2 c1 c2 e1 e2 ec A C : ℝ;  hs : 0 ≤ sig;  hγ : 0 ≤ γ;  q0 : 0 ≤ kc;  q1 : 0 ≤ k1
  --> q2 : 0 ≤ k2;  p1 : 0 < c1;  p2 : 0 < c2;  hA : 0 ≤ A;  hC : 0 ≤ C
  --> d1 : k1 = 2 * kp - 2 * kc * (1 - y) ^ 2;  d2 : k2 = kt + kp / 2 - kc * (1 + y) ^ 2 / 2
  --> hx : γ ≤ 1.9 * (k1 / c1 + k2 / c2);  hρ : ρ ≤ e1 + e2 + 2 * ec + γ
  --> G1 : Gap1 k1 (fun r => r ^ 2 * (sig / 2 * r - e1) - kap * r) γ c1
  --> G2 : Gap1 k2 (fun r => r ^ 2 * (sig * r + min (A * r) C - e2)) γ c2
  --> P : Pos1 kc fun r => r ^ 2 * (-min (A / 2 * r) C - ec) - kap * r
  filter_upwards [G1, G2, eventually_ge_atTop 0] with B ⟨w1, g1⟩ ⟨w2, g2⟩ hB
  --> B : ℝ;  w1 : ℝ → ℝ;  g1 : GapW k1 (fun r => r ^ 2 * (sig / 2 * r - e1) - kap * r) γ c1 B w1
  --> w2 : ℝ → ℝ;  g2 : GapW k2 (fun r => r ^ 2 * (sig * r + min (A * r) C - e2)) γ c2 B w2;  hB : 0 ≤ B
  refine ⟨w1, w2, g1.1, g2.1, fun f hf far orth => ?_⟩
  --> f : V3 → ℝ;  hf : Sm f
  --> far : ∀ (r l x : ℝ), x ∈ Icc (-1) 1 → B ≤ r ∨ B ≤ l → Ch (1 / 2) r l x ∉ tsupport f
  --> orth : γ = 0 ∨ ∫ (r : ℝ) in 0..B, w1 r * ∫ (l : ℝ) in 0..B, w2 l * (r * (l * f (Ch (1 / 2) r l 0))) = 0
  have := hf.1.continuous; have := grad_cont hf.c1
  --> this✝ : Continuous f;  this : Continuous (grad f)
  have key := gap3 hB hγ (by fun_prop) (by fun_prop) g1 g2 p1 p2 q1 q2 hx (fun r l x => f (Ch (1 / 2) r l x)) _ _ _
    (by unfold C3; fun_prop) (by unfold C3 dot; fun_prop) (by unfold C3 dot; fun_prop) (by unfold C3 dot; /-> ⊢ Continuous fun p => (fun r l x => grad f (Ch (1 / 2) r l x) 0 * 0 + grad f (Ch (1 / 2) r l x) 1 * (2 * (1 / 2) * r * l) + grad f (Ch (1 / 2) r l x) 2 * (2 * (1 / 2 - 1) * r * l)) p.1 p.2.1 p.2.2 -/ fun_prop)
    (fun r l x => (Ch_deriv hf _ r l x).1) (fun r l x => (Ch_deriv hf _ r l x).2.1) (fun r l x => (Ch_deriv hf _ r l x).2.2)
    (fun r l x a b => (off_supp (far r l x a b)).1) orth
  let lam := fun G : V3 => √((G 1 + G 2) / 2 - G 0 / 4)
  let F := fun G => Kin ![kt, kp, kp] G (grad f G) (grad f G) - kc * (Ey y (pm cyc G) (pm cyc (grad f G)) + Ey y (pm flip G) (pm flip (grad f G))) +
    (sig / 2 * √(G 0) - kap / √(G 0) + sig * lam G + min (A * lam G) C - e1 - e2 - γ) * f G ^ 2
  have n : NI F := by
    have aux := fun (g : ℝ → ℝ → ℝ → ℝ) a b (c : 0 ≤ ∫ r in 0..B, ∫ l in 0..B, ∫ x in -1..1, g r l x) => show NI F by
      obtain ⟨i, e⟩ := chart_box (1 / 2) hB (F := F) (Measurable.aestronglyMeasurable (by simp only [F, Kin, Ey, pm_apply, lam]; fun_prop)) g a
        (fun r l x a b => by simp only [F, off_supp (far r l x a b)]; simp [Kin, Ey]) b
      --> a : Continuous fun p => g p.1 p.2.1 p.2.2
      --> b : ∀ (r l x : ℝ), 0 < r → 0 < l → r ^ 2 * l ^ 2 * F (Ch (1 / 2) r l x) = g r l x
      --> i : Integrable F mu
      --> e : ∫ (G : V3), F G ∂mu = 8 * ∫ (r : ℝ) (l : ℝ) in 0..B, ∫ (x : ℝ) in -1..1, g r l x
      exact ⟨F, i, by rw [e]; positivity, fun _ _ => le_rfl⟩
    --> aux : ∀ (g : ℝ → ℝ → ℝ → ℝ), (Continuous fun p => g p.1 p.2.1 p.2.2) → (∀ (r l x : ℝ), 0 < r → 0 < l → r ^ 2 * l ^ 2 * F (Ch (1 / 2) r l x) = g r l x) → 0 ≤ ∫ (r : ℝ) (l : ℝ) in 0..B, ∫ (x : ℝ) in -1..1, g r l x → NI F
    refine aux _ (by unfold dot; fun_prop) (fun r l x a b => ?_) key
    --> r l x : ℝ;  a : 0 < r;  b : 0 < l  ⊢ (long)
    have : lam (Ch (1 / 2) r l x) = l := by
      refine Eq.trans (congrArg Real.sqrt ?_) (Real.sqrt_sq b.le); simp only [Ch, Matrix.cons_val]; /-> ⊢ (l ^ 2 + 2 * (1 / 2) * r * l * x + (1 / 2) ^ 2 * r ^ 2 + (l ^ 2 + 2 * (1 / 2 - 1) * r * l * x + (1 / 2 - 1) ^ 2 * r ^ 2)) / 2 - r ^ 2 / 4 = l ^ 2 -/ ring
    simp only [F, this]
    generalize grad f _ = g; generalize f _ = u
    --> g : V3;  u : ℝ  ⊢ (long)
    simp only [Kin, Ey, dot, pm_apply, cyc, flip, Equiv.coe_fn_mk, Ch, Matrix.cons_val, Real.sqrt_sq a.le, d1, d2]; field_simp; ring
  have a := along P q0 (by fun_prop) y hf
  --> a : ∀ (s : Equiv.Perm (Fin 3)), NI fun G => kc * Ey y ((pm s) G) ((pm s) (grad f G)) + (√(G (s 0)) ^ 2 * (-min (A / 2 * √(G (s 0))) C - ec) - kap * √(G (s 0))) / G (s 0) * f G ^ 2
  refine ((n.add (a cyc)).add (a flip)).le (li_sub (li_Vr _ _) _) hf fun G hG => ?_
  --> G : V3;  hG : G ∈ cone
  --> ⊢ F G + (kc * Ey y ((pm cyc) G) ((pm cyc) (grad f G)) + (√(G (cyc 0)) ^ 2 * (-min (A / 2 * √(G (cyc 0))) C - ec) - kap * √(G (cyc 0))) / G (cyc 0) * f G ^ 2) + (kc * Ey y ((pm flip) G) ((pm flip) (grad f G)) + (√(G (flip 0)) ^ 2 * (-min (A / 2 * √(G (flip 0))) C - ec) - kap * √(G (flip 0))) / G (flip 0) * f G ^ 2) ≤ Kin ![kt, kp, kp] G (grad f G) (grad f G) + (Vr sig kap G - ρ) * (f G * f G)
  have p := cone_pos hG
  --> p : ∀ (i : Fin 3), 0 < G i
  have e : ∀ i w, (√(G i) ^ 2 * w - kap * √(G i)) / G i = w - kap / √(G i) := fun i w => by
    --> i : Fin 3;  w : ℝ  ⊢ (√(G i) ^ 2 * w - kap * √(G i)) / G i = w - kap / √(G i)
    have := Real.sqrt_pos.2 (p i)
    --> this : 0 < √(G i)
    nth_rw 3 [← Real.sq_sqrt (p i).le]; /-> ⊢ (√(G i) ^ 2 * w - kap * √(G i)) / √(G i) ^ 2 = w - kap / √(G i) -/ field_simp
  have l : lam G ≤ (√(G 1) + √(G 2)) / 2 := Real.sqrt_le_iff.2 ⟨by positivity, by
    --> ⊢ (G 1 + G 2) / 2 - G 0 / 4 ≤ ((√(G 1) + √(G 2)) / 2) ^ 2
    have a := Real.sq_sqrt (p 1).le; have b := Real.sq_sqrt (p 2).le
    --> a : √(G 1) ^ 2 = G 1;  b : √(G 2) ^ 2 = G 2
    have : G 1 + G 2 - G 0 ≤ 2 * √(G 1) * √(G 2) := le_of_sq_le_sq (by rw [mul_pow, mul_pow, a, b]; linarith [hG.2]) (by positivity)
    linarith⟩
  have m : min (A * lam G) C ≤ min (A / 2 * √(G 1)) C + min (A / 2 * √(G 2)) C := by
    have := mul_le_mul_of_nonneg_left l hA
    --> this : A * lam G ≤ A * ((√(G 1) + √(G 2)) / 2)
    have := mul_nonneg hA (Real.sqrt_nonneg (G 1)); have := mul_nonneg hA (Real.sqrt_nonneg (G 2))
    --> this✝ : 0 ≤ A * √(G 1);  this : 0 ≤ A * √(G 2)
    simp only [min_def]; /-> ⊢ (if A * lam G ≤ C then A * lam G else C) ≤ (if A / 2 * √(G 1) ≤ C then A / 2 * √(G 1) else C) + if A / 2 * √(G 2) ≤ C then A / 2 * √(G 2) else C -/ split_ifs <;> linarith
  simp only [F, e, Vr, show cyc 0 = 1 from rfl, show flip 0 = 2 from rfl]
  linear_combination f G ^ 2 * (m + sig * l + hρ + sig * (Ls_bounds hG).1)

lemma GapCert.ground {kp kt sig kap ρ : ℝ} (h : GapCert kp kt sig kap ρ 0) (f : V3 → ℝ) (hf : Sm f) :
    0 ≤ QQ ![kt, kp, kp] (fun G => Vr sig kap G - ρ) f f := by
  obtain ⟨B, ⟨_, _, _, _, a⟩, b⟩ := (h.main.and (Ch_far (1 / 2) hf.2)).exists
  --> B : ℝ;  b : ∀ (r l x : ℝ), x ∈ Icc (-1) 1 → B ≤ r ∨ B ≤ l → Ch (1 / 2) r l x ∉ tsupport f
  --> w✝¹ w✝ : ℝ → ℝ;  left✝¹ : Continuous w✝¹;  left✝ : Continuous w✝
  --> a : ∀ (f : V3 → ℝ), Sm f → (∀ (r l x : ℝ), x ∈ Icc (-1) 1 → B ≤ r ∨ B ≤ l → Ch (1 / 2) r l x ∉ tsupport f) → 0 = 0 ∨ ∫ (r : ℝ) in 0..B, w✝¹ r * ∫ (l : ℝ) in 0..B, w✝ l * (r * (l * f (Ch (1 / 2) r l 0))) = 0 → 0 ≤ QQ ![kt, kp, kp] (fun G => Vr sig kap G - ρ) f f
  exact a f hf b (.inl rfl)
lemma GapCert.second {kp kt sig kap ρ γ : ℝ} (h : GapCert kp kt sig kap ρ γ) (f g : V3 → ℝ) (hf : Sm f) (hg : Sm g)
    (neg : QQ ![kt, kp, kp] (fun G => Vr sig kap G - ρ) g g < 0) :
    ∃ b : ℝ, 0 ≤ QQ ![kt, kp, kp] (fun G => Vr sig kap G - ρ) (fun G => f G + b * g G) (fun G => f G + b * g G) := by
  obtain ⟨B, ⟨w1, w2, _, _, a⟩, b, c⟩ := (h.main.and ((Ch_far (1 / 2) hf.2).and (Ch_far (1 / 2) hg.2))).exists
  --> B : ℝ;  w1 w2 : ℝ → ℝ;  left✝¹ : Continuous w1;  left✝ : Continuous w2
  --> a : ∀ (f : V3 → ℝ), Sm f → (∀ (r l x : ℝ), x ∈ Icc (-1) 1 → B ≤ r ∨ B ≤ l → Ch (1 / 2) r l x ∉ tsupport f) → γ = 0 ∨ ∫ (r : ℝ) in 0..B, w1 r * ∫ (l : ℝ) in 0..B, w2 l * (r * (l * f (Ch (1 / 2) r l 0))) = 0 → 0 ≤ QQ ![kt, kp, kp] (fun G => Vr sig kap G - ρ) f f
  --> b : ∀ (r l x : ℝ), x ∈ Icc (-1) 1 → B ≤ r ∨ B ≤ l → Ch (1 / 2) r l x ∉ tsupport f
  --> c : ∀ (r l x : ℝ), x ∈ Icc (-1) 1 → B ≤ r ∨ B ≤ l → Ch (1 / 2) r l x ∉ tsupport g
  let L := fun f : V3 → ℝ => ∫ r in 0..B, w1 r * ∫ l in 0..B, w2 l * (r * (l * f (Ch (1 / 2) r l 0)))
  have n : L g ≠ 0 := fun z => neg.not_ge (a g hg c (.inr z))
  have := hf.1.continuous; have := hg.1.continuous
  --> this✝ : Continuous f;  this : Continuous g
  have lin : ∀ t, L (fun G => f G + t * g G) = L f + t * L g := fun t => by
    --> t : ℝ  ⊢ (L fun G => f G + t * g G) = L f + t * L g
    simp (disch := fun_prop) only [L, ← imul, ← iadd]; congr 1; ext r; congr 1; ext l; /-> r l : ℝ  ⊢ w1 r * (w2 l * (r * (l * (f (Ch (1 / 2) r l 0) + t * g (Ch (1 / 2) r l 0))))) = w1 r * (w2 l * (r * (l * f (Ch (1 / 2) r l 0)))) + t * (w1 r * (w2 l * (r * (l * g (Ch (1 / 2) r l 0))))) -/ ring
  refine ⟨-L f / L g, a _ (hf.comb hg _) (fun r l x p q m => ?_) (.inr ((lin _).trans (by simp [n])))⟩
  --> r l x : ℝ;  p : x ∈ Icc (-1) 1;  q : B ≤ r ∨ B ≤ l
  --> m : Ch (1 / 2) r l x ∈ tsupport fun G => f G + -L f / L g * g G  ⊢ False
  exact (tsupport_add _ _ m).elim (b r l x p q) fun m => c r l x p q (tsupport_mul_subset_right m)
end Y
end

/-! Calculus on one patch. With sides a ≤ b ≤ c, z is the scaled hyperradius, t = a/b, and v measures the cosine of the
largest angle from -1/2. The patch o = 1 has a true junction, and o = 0 has an angle above 120 degrees. -/
noncomputable section
namespace Y
open MeasureTheory Set Filter Topology

abbrev F3 := ℝ → ℝ → ℝ → ℝ
abbrev II : Set ℝ := Icc 0 1
abbrev OO : Set ℝ := Ioo 0 1
def ci (x : ℝ) : ℝ := (max x (1 / 2))⁻¹
@[fun_prop] lemma ci_cont : Continuous ci := Continuous.inv₀ (by fun_prop) fun _ => by positivity
lemma ci_pos (x : ℝ) : 0 < ci x := by unfold ci; /-> ⊢ 0 < (max x (1 / 2))⁻¹ -/ positivity
lemma ci_eq {x : ℝ} (h : 1 ≤ x) : ci x = x⁻¹ := by rw [ci, max_eq_left (by linarith)]
lemma ci_deriv {f : ℝ → ℝ} {d x : ℝ} (h : HasDerivAt f d x) (p : 1 ≤ f x) : HasDerivAt (fun x => ci (f x)) (-d * ci (f x) ^ 2) x :=
  ((h.fun_inv (by linarith)).congr_deriv (by rw [ci_eq p]; ring)).congr_of_eventuallyEq
    ((h.continuousAt.eventually_const_lt (show 1 / 2 < f x by linarith)).mono fun y hy => congrArg _ (max_eq_left hy.le))
section
variable (k : V3) (o t v : ℝ)
def xx : ℝ := ((2 * o - 1) * v * (1 + o * t) - 1) / 2
def xl : ℝ := (o * v * (1 + o * t) - 1) / 2
def CC : ℝ := 1 + t ^ 2 + t - (2 * o - 1) * v * t * (1 + o * t)
def HH : ℝ := k 0 * t ^ 2 + k 1 + k 2 * CC o t v
def iH : ℝ := ci (HH k o t v)
def Ct : ℝ := 2 * t + 1 - (2 * o - 1) * v * (1 + 2 * o * t)
def Cv : ℝ := -(2 * o - 1) * t * (1 + o * t)
def Y4 : ℝ := 4 * (1 - xx o t v ^ 2)
def L2 : ℝ := 1 + t ^ 2 + t * (√(3 * (1 - xl o t v ^ 2)) - xl o t v)
def nW : ℝ := (1 + o * t) * t ^ 2 * iH k o t v ^ 3
def lW : ℝ := nW k o t v * √(L2 o t v) * √(iH k o t v)
def cW : ℝ := (1 + o * t) * t * (1 + t + t * √(ci (CC o t v))) * iH k o t v ^ 2 * √(iH k o t v)
def A22 : ℝ := (1 + o * t) * iH k o t v
def A23 : ℝ := -(o * t * v) * iH k o t v
def A33 : ℝ := ((o * t * v) ^ 2 + Y4 o t v) * iH k o t v * ci (1 + o * t)
def mW : ℝ := (k 1 + k 2 - (k 0 + k 2) * t ^ 2) * iH k o t v ^ 2
def A2 : ℝ := (1 + o * t) * mW k o t v
def A3 : ℝ := (2 * o - 1) * (k 2 * t * Y4 o t v * iH k o t v - 4 * xx o t v) * iH k o t v -
  o * t * v * ((1 - o * t) * iH k o t v * ci (1 + o * t) + mW k o t v)
def DD : ℝ := k 0 * k 1 + k 1 * k 2 + k 2 * k 0
def kb (a1 a2 a3 b1 b2 b3 : ℝ) : ℝ :=
  DD k * nW k o t v * a1 * b1 + A22 k o t v * a2 * b2 + A23 k o t v * (a2 * b3 + a3 * b2) + A33 k o t v * a3 * b3
@[fun_prop] lemma CC_cont : Continuous fun p : ℝ × ℝ => CC o p.1 p.2 := by unfold CC; /-> ⊢ Continuous fun p => 1 + p.1 ^ 2 + p.1 - (2 * o - 1) * p.2 * p.1 * (1 + o * p.1) -/ fun_prop
@[fun_prop] lemma iH_cont : Continuous fun p : ℝ × ℝ => iH k o p.1 p.2 := by unfold iH HH; /-> ⊢ Continuous fun p => ci (k 0 * p.1 ^ 2 + k 1 + k 2 * CC o p.1 p.2) -/ fun_prop
@[fun_prop] lemma nW_cont : Continuous fun p : ℝ × ℝ => nW k o p.1 p.2 := by unfold nW; /-> ⊢ Continuous fun p => (1 + o * p.1) * p.1 ^ 2 * iH k o p.1 p.2 ^ 3 -/ fun_prop
@[fun_prop] lemma lW_cont : Continuous fun p : ℝ × ℝ => lW k o p.1 p.2 := by unfold lW L2 xl; /-> ⊢ Continuous fun p => nW k o p.1 p.2 * √(1 + p.1 ^ 2 + p.1 * (√(3 * (1 - ((o * p.2 * (1 + o * p.1) - 1) / 2) ^ 2)) - (o * p.2 * (1 + o * p.1) - 1) / 2)) * √(iH k o p.1 p.2) -/ fun_prop
@[fun_prop] lemma cW_cont : Continuous fun p : ℝ × ℝ => cW k o p.1 p.2 := by unfold cW; /-> ⊢ Continuous fun p => (1 + o * p.1) * p.1 * (1 + p.1 + p.1 * √(ci (CC o p.1 p.2))) * iH k o p.1 p.2 ^ 2 * √(iH k o p.1 p.2) -/ fun_prop
@[fun_prop] lemma A22_cont : Continuous fun p : ℝ × ℝ => A22 k o p.1 p.2 := by unfold A22; /-> ⊢ Continuous fun p => (1 + o * p.1) * iH k o p.1 p.2 -/ fun_prop
@[fun_prop] lemma A23_cont : Continuous fun p : ℝ × ℝ => A23 k o p.1 p.2 := by unfold A23; fun_prop
@[fun_prop] lemma A33_cont : Continuous fun p : ℝ × ℝ => A33 k o p.1 p.2 := by unfold A33 Y4 xx; /-> ⊢ Continuous fun p => ((o * p.1 * p.2) ^ 2 + 4 * (1 - (((2 * o - 1) * p.2 * (1 + o * p.1) - 1) / 2) ^ 2)) * iH k o p.1 p.2 * ci (1 + o * p.1) -/ fun_prop
@[fun_prop] lemma A2_cont : Continuous fun p : ℝ × ℝ => A2 k o p.1 p.2 := by unfold A2 mW; /-> ⊢ Continuous fun p => (1 + o * p.1) * ((k 1 + k 2 - (k 0 + k 2) * p.1 ^ 2) * iH k o p.1 p.2 ^ 2) -/ fun_prop
@[fun_prop] lemma A3_cont : Continuous fun p : ℝ × ℝ => A3 k o p.1 p.2 := by unfold A3 mW Y4 xx; /-> ⊢ Continuous fun p => (2 * o - 1) * (k 2 * p.1 * (4 * (1 - (((2 * o - 1) * p.2 * (1 + o * p.1) - 1) / 2) ^ 2)) * iH k o p.1 p.2 - 4 * (((2 * o - 1) * p.2 * (1 + o * p.1) - 1) / 2)) * iH k o p.1 p.2 - o * p.1 * p.2 * ((1 - o * p.1) * iH k o p.1 p.2 * ci (1 + o * p.1) + (k 1 + k 2 - (k 0 + k 2) * p.1 ^ 2) * iH k o p.1 p.2 ^ 2) -/ fun_prop
end

structure Geo (k : V3) (o : ℝ) : Prop where
  ho : o = 0 ∨ o = 1
  pos : ∀ i, 0 < k i
  one : 1 ≤ k 1 + k 2
variable {k : V3} {o t v : ℝ}
lemma Geo.J (g : Geo k o) (ht : t ∈ II) : 1 ≤ 1 + o * t ∧ 1 + o * t ≤ 2 := by
  rcases g.ho with rfl | rfl <;> constructor <;> linarith [ht.1, ht.2]
lemma Geo.C (g : Geo k o) (ht : t ∈ II) (hv : v ∈ II) : 1 ≤ CC o t v ∧ CC o t v ≤ 4 := by
  obtain ⟨a, b⟩ := ht; obtain ⟨c, d⟩ := hv
  --> a : 0 ≤ t;  b : t ≤ 1;  c : 0 ≤ v;  d : v ≤ 1
  have := mul_nonneg a c; have e := mul_nonneg a (sub_nonneg.2 d)
  --> this : 0 ≤ t * v;  e : 0 ≤ t * (1 - v)
  unfold CC; /-> ⊢ 1 ≤ 1 + t ^ 2 + t - (2 * o - 1) * v * t * (1 + o * t) ∧ 1 + t ^ 2 + t - (2 * o - 1) * v * t * (1 + o * t) ≤ 4 -/ rcases g.ho with rfl | rfl <;> constructor <;> nlinarith [mul_nonneg a this, mul_nonneg a e]
lemma Geo.H (g : Geo k o) (ht : t ∈ II) (hv : v ∈ II) : 1 ≤ HH k o t v ∧ HH k o t v ≤ k 0 + k 1 + 4 * k 2 := by
  have := pow_le_one₀ (n := 2) ht.1 ht.2
  --> this : t ^ 2 ≤ 1
  unfold HH; /-> ⊢ 1 ≤ k 0 * t ^ 2 + k 1 + k 2 * CC o t v ∧ k 0 * t ^ 2 + k 1 + k 2 * CC o t v ≤ k 0 + k 1 + 4 * k 2 -/ constructor <;> nlinarith [g.C ht hv, g.pos 0, g.pos 2, g.one, sq_nonneg t]
lemma CC_dt (o t v : ℝ) : HasDerivAt (CC o · v) (Ct o t v) t := by
  unfold CC Ct; apply HasDerivAt.congr_deriv; (· dcalc); norm_num; /-> ⊢ (2 * o - 1) * v * (1 + o * t) + (2 * o - 1) * v * t * o = (2 * o - 1) * v * (1 + 2 * o * t) -/ ring
lemma CC_dv (o t v : ℝ) : HasDerivAt (CC o t ·) (Cv o t) v := by
  unfold CC Cv; apply HasDerivAt.congr_deriv; (· dcalc); /-> ⊢ 0 - (((0 * v + (2 * o - 1) * 1) * t + (2 * o - 1) * v * 0) * (1 + o * t) + (2 * o - 1) * v * t * 0) = -(2 * o - 1) * t * (1 + o * t) -/ ring
lemma Geo.dt (g : Geo k o) (ht : t ∈ II) (hv : v ∈ II) : HasDerivAt (iH k o · v) (-(2 * k 0 * t + k 2 * Ct o t v) * iH k o t v ^ 2) t := by
  refine ci_deriv (f := (HH k o · v)) ?_ (g.H ht hv).1
  --> ⊢ HasDerivAt (fun x => HH k o x v) (2 * k 0 * t + k 2 * Ct o t v) t
  have := CC_dt o t v
  --> this : HasDerivAt (fun x => CC o x v) (Ct o t v) t
  unfold HH; apply HasDerivAt.congr_deriv; (· dcalc); norm_num; /-> ⊢ k 0 * (2 * t) = 2 * k 0 * t -/ ring
lemma Geo.dv (g : Geo k o) (ht : t ∈ II) (hv : v ∈ II) : HasDerivAt (iH k o t ·) (-(k 2 * Cv o t) * iH k o t v ^ 2) v :=
  ci_deriv (f := (HH k o t ·)) (((CC_dv o t v).const_mul _).const_add _) (g.H ht hv).1
lemma oi (h : t ∈ OO) : t ∈ II := Ioo_subset_Icc_self h

def IB (g : F3) : ℝ := ∫ z in 0..1, ∫ t in 0..1, ∫ v in 0..1, z ^ 3 * g z t v
section
variable {f g : F3}
lemma IB_add (hf : Continuous fun p : ℝ × ℝ × ℝ => f p.1 p.2.1 p.2.2) (hg : Continuous fun p : ℝ × ℝ × ℝ => g p.1 p.2.1 p.2.2) :
    IB f + IB g = IB fun z t v => f z t v + g z t v := by
  simp (disch := fun_prop) only [IB, mul_add, ← iadd]
lemma IB_mul (c : ℝ) : c * IB f = IB fun z t v => c * f z t v := by simp only [IB, ← imul, mul_left_comm]
lemma IB_sub (hf : Continuous fun p : ℝ × ℝ × ℝ => f p.1 p.2.1 p.2.2) (hg : Continuous fun p : ℝ × ℝ × ℝ => g p.1 p.2.1 p.2.2) :
    IB f - IB g = IB fun z t v => f z t v - g z t v := by
  simp (disch := fun_prop) only [IB, mul_sub, ← isub]
lemma IB_nonneg (h : ∀ z, ∀ t ∈ II, ∀ v ∈ II, 0 ≤ f z t v) : 0 ≤ IB f :=
  intervalIntegral.integral_nonneg zero_le_one fun z hz => intervalIntegral.integral_nonneg zero_le_one fun t ht =>
    intervalIntegral.integral_nonneg zero_le_one fun v hv => mul_nonneg (pow_nonneg hz.1 3) (h z t ht v hv)
lemma IB_congr (h : ∀ z, ∀ t ∈ II, ∀ v ∈ II, f z t v = g z t v) : IB f = IB g :=
  intervalIntegral.integral_congr fun z _ => intervalIntegral.integral_congr fun t ht =>
    intervalIntegral.integral_congr fun v hv => congrArg (_ * ·) (h z t (by simpa using ht) v (by simpa using hv))
lemma izero {f : ℝ → ℝ} (h : ∀ x ∈ OO, f x = 0) : ∫ x in 0..1, f x = 0 := by
  rw [intervalIntegral.integral_of_le zero_le_one, integral_Ioc_eq_integral_Ioo, setIntegral_eq_zero_of_forall_eq_zero h]
lemma ftc0 (G : ℝ → ℝ) {g : ℝ → ℝ} (cG : Continuous G) (cg : Continuous g) (e : G 1 = G 0) (h : ∀ x ∈ OO, HasDerivAt G (g x) x) :
    ∫ x in 0..1, g x = 0 := by
  rw [intervalIntegral.integral_eq_sub_of_hasDerivAt_of_le zero_le_one cG.continuousOn h (cg.intervalIntegrable _ _), e, sub_self]
/-- g is z ∂f/∂z, t ∂f/∂t or ∂f/∂v in the open box. -/
def Dz (f g : F3) : Prop := ∀ z ∈ OO, ∀ t ∈ OO, ∀ v ∈ OO, HasDerivAt (f · t v) (g z t v / z) z
def Dt (f g : F3) : Prop := ∀ z ∈ OO, ∀ t ∈ OO, ∀ v ∈ OO, HasDerivAt (f z · v) (g z t v / t) t
def Dv (f g : F3) : Prop := ∀ z ∈ OO, ∀ t ∈ OO, ∀ v ∈ OO, HasDerivAt (f z t ·) (g z t v) v
lemma div_z (f g : F3) (hf : Continuous fun p : ℝ × ℝ × ℝ => f p.1 p.2.1 p.2.2) (hg : Continuous fun p : ℝ × ℝ × ℝ => g p.1 p.2.1 p.2.2)
    (e : ∀ t v, f 1 t v = 0) (h : Dz f g) : IB (fun z t v => 4 * f z t v + g z t v) = 0 := by
  rw [IB, iswap3 _ (by fun_prop), iswap3 _ (by fun_prop)]
  --> ⊢ ∫ (x : ℝ) (r : ℝ) (l : ℝ) in 0..1, l ^ 3 * (4 * f l x r + g l x r) = 0
  refine izero fun t ht => izero fun v hv => ftc0 (fun z => z ^ 4 * f z t v) (by fun_prop) (by fun_prop) (by simp [e]) fun z hz =>
    ((hasDerivAt_pow 4 z).fun_mul (h z hz t ht v hv)).congr_deriv ?_
  --> t : ℝ;  ht : t ∈ OO;  v : ℝ;  hv : v ∈ OO;  z : ℝ;  hz : z ∈ OO
  --> ⊢ ↑4 * z ^ (4 - 1) * f z t v + z ^ 4 * (g z t v / z) = z ^ 3 * (4 * f z t v + g z t v)
  have := hz.1; norm_num; /-> this : 0 < z  ⊢ 4 * z ^ 3 * f z t v + z ^ 4 * (g z t v / z) = z ^ 3 * (4 * f z t v + g z t v) -/ field_simp
lemma div_t (f g : F3) (hf : Continuous fun p : ℝ × ℝ × ℝ => f p.1 p.2.1 p.2.2) (hg : Continuous fun p : ℝ × ℝ × ℝ => g p.1 p.2.1 p.2.2)
    (h : Dt f g) : IB (fun z t v => f z t v + g z t v - f z 1 v) = 0 := by
  rw [IB, iswap3 _ (by fun_prop)]
  --> ⊢ ∫ (x : ℝ) (r : ℝ) (l : ℝ) in 0..1, r ^ 3 * (f r l x + g r l x - f r 1 x) = 0
  refine izero fun v hv => izero fun z hz => ftc0 (fun t => z ^ 3 * (t * (f z t v - f z 1 v))) (by fun_prop) (by fun_prop) (by simp) fun t ht =>
    (((hasDerivAt_id' t).fun_mul ((h z hz t ht v hv).sub_const _)).const_mul _).congr_deriv ?_
  --> v : ℝ;  hv : v ∈ OO;  z : ℝ;  hz : z ∈ OO;  t : ℝ;  ht : t ∈ OO
  --> ⊢ z ^ 3 * (1 * (f z t v - f z 1 v) + t * (g z t v / t)) = z ^ 3 * (f z t v + g z t v - f z 1 v)
  have := ht.1; field_simp; /-> this : 0 < t  ⊢ z ^ 3 * (f z t v - f z 1 v + g z t v) = z ^ 3 * (f z t v + g z t v - f z 1 v) -/ ring
lemma div_v (f g : F3) (hf : Continuous fun p : ℝ × ℝ × ℝ => f p.1 p.2.1 p.2.2) (hg : Continuous fun p : ℝ × ℝ × ℝ => g p.1 p.2.1 p.2.2)
    (h : Dv f g) : IB (fun z t v => g z t v - (f z t 1 - f z t 0)) = 0 :=
  izero fun z hz => izero fun t ht => ftc0 (fun v => z ^ 3 * (f z t v - v * (f z t 1 - f z t 0))) (by fun_prop) (by fun_prop) (by ring) fun v hv =>
    (((h z hz t ht v hv).fun_sub ((hasDerivAt_id' v).mul_const _)).const_mul _).congr_deriv (by ring)
end

structure Jet where
  (u u1 u2 u3 : F3)
  (c : C3 u) (c1 : C3 u1) (c2 : C3 u2) (c3 : C3 u3)
  (d1 : Dz u u1) (d2 : Dt u u2) (d3 : Dv u u3)
def j0 (W : Jet) : F3 := W.u
def j1 (W : Jet) : F3 := W.u1
def j2 (W : Jet) : F3 := W.u2
def j3 (W : Jet) : F3 := W.u3
@[fun_prop] lemma j0_cont (W : Jet) : Continuous fun p : ℝ × ℝ × ℝ => j0 W p.1 p.2.1 p.2.2 := W.c
@[fun_prop] lemma j1_cont (W : Jet) : Continuous fun p : ℝ × ℝ × ℝ => j1 W p.1 p.2.1 p.2.2 := W.c1
@[fun_prop] lemma j2_cont (W : Jet) : Continuous fun p : ℝ × ℝ × ℝ => j2 W p.1 p.2.1 p.2.2 := W.c2
@[fun_prop] lemma j3_cont (W : Jet) : Continuous fun p : ℝ × ℝ × ℝ => j3 W p.1 p.2.1 p.2.2 := W.c3
lemma Jet.dz (W : Jet) : Dz (j0 W) (j1 W) := W.d1
lemma Jet.dt (W : Jet) : Dt (j0 W) (j2 W) := W.d2
lemma Jet.dv (W : Jet) : Dv (j0 W) (j3 W) := W.d3

/-- A trial function on a patch, with its derivatives. -/
structure Trial (U : ℕ → ℕ → ℕ → F3) : Prop where
  c : ∀ a b c, Continuous fun p : ℝ × ℝ × ℝ => U a b c p.1 p.2.1 p.2.2
  dz : ∀ a b c, a < 2 → Dz (U a b c) (U (a + 1) b c)
  dt : ∀ a b c, b < 2 → Dt (U a b c) (U a (b + 1) c)
  dv : ∀ a b c, Dv (U a b c) (U a b (c + 1))
  zero : ∀ t v, U 0 0 0 1 t v = 0 ∧ U 1 0 0 1 t v = 0
  sm : ∀ p : ℝ × ℝ × ℝ, 0 < p.1 → 0 < p.2.1 → ContDiffAt ℝ 1 (fun p : ℝ × ℝ × ℝ => U 0 0 0 p.1 p.2.1 p.2.2) p
def Trial.jet {U : ℕ → ℕ → ℕ → F3} (h : Trial U) : Jet :=
  ⟨U 0 0 0, U 1 0 0, U 0 1 0, U 0 0 1, h.c .., h.c .., h.c .., h.c .., h.dz 0 0 0 two_pos, h.dt 0 0 0 two_pos, h.dv 0 0 0⟩

section
variable (k : V3) (o : ℝ) (e : V3) (U : ℕ → ℕ → ℕ → F3) (z t v : ℝ)
def pot : ℝ := e 0 * z ^ 3 * lW k o t v + e 1 * z * cW k o t v + e 2 * z ^ 2 * nW k o t v
def fX : ℝ := A22 k o t v * U 0 1 0 z t v + A23 k o t v * U 0 0 1 z t v
def fY : ℝ := A23 k o t v * U 0 1 0 z t v + A33 k o t v * U 0 0 1 z t v
def lap : ℝ := A22 k o t v * U 0 2 0 z t v + 2 * A23 k o t v * U 0 1 1 z t v + A33 k o t v * U 0 0 2 z t v +
  A2 k o t v * U 0 1 0 z t v + A3 k o t v * U 0 0 1 z t v
def res : ℝ := pot k o e z t v * U 0 0 0 z t v - DD k * nW k o t v * (4 * U 1 0 0 z t v + U 2 0 0 z t v) - lap k o U z t v
def kj (A B : Jet) (z t v : ℝ) : ℝ := kb k o t v (j1 A z t v) (j2 A z t v) (j3 A z t v) (j1 B z t v) (j2 B z t v) (j3 B z t v)
def qb (A B : Jet) : ℝ := IB fun z t v => kj k o A B z t v + pot k o e z t v * (j0 A z t v * j0 B z t v)
@[fun_prop] lemma pot_cont : Continuous fun p : ℝ × ℝ × ℝ => pot k o e p.1 p.2.1 p.2.2 := by unfold pot; /-> ⊢ Continuous fun p => e 0 * p.1 ^ 3 * lW k o p.2.1 p.2.2 + e 1 * p.1 * cW k o p.2.1 p.2.2 + e 2 * p.1 ^ 2 * nW k o p.2.1 p.2.2 -/ fun_prop
@[fun_prop] lemma kj_cont (A B : Jet) : Continuous fun p : ℝ × ℝ × ℝ => kj k o A B p.1 p.2.1 p.2.2 := by unfold kj kb; /-> ⊢ Continuous fun p => DD k * nW k o p.2.1 p.2.2 * j1 A p.1 p.2.1 p.2.2 * j1 B p.1 p.2.1 p.2.2 + A22 k o p.2.1 p.2.2 * j2 A p.1 p.2.1 p.2.2 * j2 B p.1 p.2.1 p.2.2 + A23 k o p.2.1 p.2.2 * (j2 A p.1 p.2.1 p.2.2 * j3 B p.1 p.2.1 p.2.2 + j3 A p.1 p.2.1 p.2.2 * j2 B p.1 p.2.1 p.2.2) + A33 k o p.2.1 p.2.2 * j3 A p.1 p.2.1 p.2.2 * j3 B p.1 p.2.1 p.2.2 -/ fun_prop
end

lemma green (g : Geo k o) (e : V3) {U : ℕ → ℕ → ℕ → F3} (h : Trial U) (W : Jet) : qb k o e h.jet W =
    IB (fun z t v => j0 W z t v * res k o e U z t v) + IB (fun z _ v => j0 W z 1 v * fX k o U z 1 v) +
    IB (fun z t _ => j0 W z t 0 * -fY k o U z t 0) + IB (fun z t _ => o * j0 W z t 1 * fY k o U z t 1) := by
  have c := h.c
  --> c : ∀ (a b c : ℕ), Continuous fun p => U a b c p.1 p.2.1 p.2.2
  have a := div_z (fun z t v => DD k * nW k o t v * (U 1 0 0 z t v * j0 W z t v))
    (fun z t v => DD k * nW k o t v * (U 2 0 0 z t v * j0 W z t v + U 1 0 0 z t v * j1 W z t v)) (by fun_prop) (by fun_prop) (by simp [h.zero])
    fun z hz t ht v hv => (((h.dz 1 0 0 one_lt_two z hz t ht v hv).fun_mul (W.dz z hz t ht v hv)).const_mul _).congr_deriv (by ring)
  --> a : (IB fun z t v => 4 * (DD k * nW k o t v * (U 1 0 0 z t v * j0 W z t v)) + DD k * nW k o t v * (U 2 0 0 z t v * j0 W z t v + U 1 0 0 z t v * j1 W z t v)) = 0
  let X2 : F3 := fun z t v => iH k o t v * (o * t * U 0 1 0 z t v + (1 + o * t) * U 0 2 0 z t v - o * t * v * (U 0 0 1 z t v + U 0 1 1 z t v) -
    t * (2 * k 0 * t + k 2 * Ct o t v) * fX k o U z t v)
  have cX : Continuous fun p : ℝ × ℝ × ℝ => fX k o U p.1 p.2.1 p.2.2 := by unfold fX; /-> ⊢ Continuous fun p => A22 k o p.2.1 p.2.2 * U 0 1 0 p.1 p.2.1 p.2.2 + A23 k o p.2.1 p.2.2 * U 0 0 1 p.1 p.2.1 p.2.2 -/ fun_prop
  have cY : Continuous fun p : ℝ × ℝ × ℝ => fY k o U p.1 p.2.1 p.2.2 := by unfold fY; /-> ⊢ Continuous fun p => A23 k o p.2.1 p.2.2 * U 0 1 0 p.1 p.2.1 p.2.2 + A33 k o p.2.1 p.2.2 * U 0 0 1 p.1 p.2.1 p.2.2 -/ fun_prop
  have cL : Continuous fun p : ℝ × ℝ × ℝ => lap k o U p.1 p.2.1 p.2.2 := by unfold lap; /-> ⊢ Continuous fun p => A22 k o p.2.1 p.2.2 * U 0 2 0 p.1 p.2.1 p.2.2 + 2 * A23 k o p.2.1 p.2.2 * U 0 1 1 p.1 p.2.1 p.2.2 + A33 k o p.2.1 p.2.2 * U 0 0 2 p.1 p.2.1 p.2.2 + A2 k o p.2.1 p.2.2 * U 0 1 0 p.1 p.2.1 p.2.2 + A3 k o p.2.1 p.2.2 * U 0 0 1 p.1 p.2.1 p.2.2 -/ fun_prop
  have c2 : Continuous fun p : ℝ × ℝ × ℝ => X2 p.1 p.2.1 p.2.2 := by unfold X2 Ct; /-> ⊢ Continuous fun p => iH k o p.2.1 p.2.2 * (o * p.2.1 * U 0 1 0 p.1 p.2.1 p.2.2 + (1 + o * p.2.1) * U 0 2 0 p.1 p.2.1 p.2.2 - o * p.2.1 * p.2.2 * (U 0 0 1 p.1 p.2.1 p.2.2 + U 0 1 1 p.1 p.2.1 p.2.2) - p.2.1 * (2 * k 0 * p.2.1 + k 2 * (2 * p.2.1 + 1 - (2 * o - 1) * p.2.2 * (1 + 2 * o * p.2.1))) * fX k o U p.1 p.2.1 p.2.2) -/ fun_prop
  have b := div_t (fun z t v => fX k o U z t v * j0 W z t v) (fun z t v => X2 z t v * j0 W z t v + fX k o U z t v * j2 W z t v)
    (by fun_prop) (by unfold X2 Ct; fun_prop) fun z hz t ht v hv => by
      --> z : ℝ;  hz : z ∈ OO;  t : ℝ;  ht : t ∈ OO;  v : ℝ;  hv : v ∈ OO
      --> ⊢ HasDerivAt (fun x => (fun z t v => fX k o U z t v * j0 W z t v) z x v) ((fun z t v => X2 z t v * j0 W z t v + fX k o U z t v * j2 W z t v) z t v / t) t
      have := g.dt (oi ht) (oi hv); have := W.dt z hz t ht v hv; have := ht.1
      --> this✝¹ : HasDerivAt (fun x => iH k o x v) (-(2 * k 0 * t + k 2 * Ct o t v) * iH k o t v ^ 2) t
      --> this✝ : HasDerivAt (fun x => j0 W z x v) (j2 W z t v / t) t;  this : 0 < t
      have := h.dt 0 1 0 one_lt_two z hz t ht v hv; have := h.dt 0 0 1 two_pos z hz t ht v hv
      --> this✝ : HasDerivAt (fun x => U 0 1 0 z x v) (U 0 (1 + 1) 0 z t v / t) t
      --> this : HasDerivAt (fun x => U 0 0 1 z x v) (U 0 (0 + 1) 1 z t v / t) t
      simp only [X2, fX, A22, A23]; apply HasDerivAt.congr_deriv; (· dcalc); simp only [Nat.reduceAdd]; field_simp; ring
  --> b : (IB fun z t v => fX k o U z t v * j0 W z t v + (X2 z t v * j0 W z t v + fX k o U z t v * j2 W z t v) - fX k o U z 1 v * j0 W z 1 v) = 0
  have d := div_v (fun z t v => fY k o U z t v * j0 W z t v)
    (fun z t v => (lap k o U z t v - fX k o U z t v - X2 z t v) * j0 W z t v + fY k o U z t v * j3 W z t v)
    (by fun_prop) (by unfold X2 Ct; fun_prop) fun z hz t ht v hv => by
      --> z : ℝ;  hz : z ∈ OO;  t : ℝ;  ht : t ∈ OO;  v : ℝ;  hv : v ∈ OO
      --> ⊢ HasDerivAt (fun x => (fun z t v => fY k o U z t v * j0 W z t v) z t x) ((fun z t v => (lap k o U z t v - fX k o U z t v - X2 z t v) * j0 W z t v + fY k o U z t v * j3 W z t v) z t v) v
      have := g.dv (oi ht) (oi hv); have := W.dv z hz t ht v hv
      --> this✝ : HasDerivAt (fun x => iH k o t x) (-(k 2 * Cv o t) * iH k o t v ^ 2) v
      --> this : HasDerivAt (fun x => j0 W z t x) (j3 W z t v) v
      have := h.dv 0 1 0 z hz t ht v hv; have := h.dv 0 0 1 z hz t ht v hv
      --> this✝ : HasDerivAt (fun x => U 0 1 0 z t x) (U 0 1 (0 + 1) z t v) v
      --> this : HasDerivAt (fun x => U 0 0 1 z t x) (U 0 0 (1 + 1) z t v) v
      simp only [X2, lap, fX, fY, A22, A23, A33, A2, A3, mW, Y4, xx]; apply HasDerivAt.congr_deriv; /-> ⊢ HasDerivAt (fun x => (-(o * t * x) * iH k o t x * U 0 1 0 z t x + ((o * t * x) ^ 2 + 4 * (1 - (((2 * o - 1) * x * (1 + o * t) - 1) / 2) ^ 2)) * iH k o t x * ci (1 + o * t) * U 0 0 1 z t x) * j0 W z t x) ?f' v -/ (· dcalc)
      have H := (g.H (oi ht) (oi hv)).1; have J := (g.J (oi ht)).1
      --> H : 1 ≤ HH k o t v;  J : 1 ≤ 1 + o * t  ⊢ (long)
      have H0 := one_pos.trans_le H; have J0 := one_pos.trans_le J
      --> H0 : 0 < HH k o t v;  J0 : 0 < 1 + o * t  ⊢ (long)
      simp only [Nat.reduceAdd, Nat.reduceSub, iH, ci_eq H, ci_eq J]; field_simp
      unfold HH CC Ct Cv; rcases g.ho with rfl | rfl <;> ring
  --> d : (IB fun z t v => (lap k o U z t v - fX k o U z t v - X2 z t v) * j0 W z t v + fY k o U z t v * j3 W z t v - (fY k o U z t 1 * j0 W z t 1 - fY k o U z t 0 * j0 W z t 0)) = 0
  refine sub_eq_zero.1 (Eq.trans ?_ (congr($a + $b + $d).trans (by simp)))
  unfold qb res; clear a b d; clear_value X2
  simp (disch := fun_prop) only [IB_add, IB_sub]
  refine IB_congr fun z t _ v _ => ?_
  --> z t : ℝ;  x✝¹ : t ∈ II;  v : ℝ;  x✝ : v ∈ II  ⊢ (long)
  have : o * fY k o U z t 1 = fY k o U z t 1 := by rcases g.ho with rfl | rfl <;> norm_num [fY, A23, A33, Y4, xx]
  rw [kj, kb, fX.eq_1 k o U z t v, fY.eq_1 k o U z t v, show j0 h.jet = U 0 0 0 from rfl, show j1 h.jet = U 1 0 0 from rfl,
    show j2 h.jet = U 0 1 0 from rfl, show j3 h.jet = U 0 0 1 from rfl]
  linear_combination -j0 W z t 1 * this

/-- The function itself, and its values on three faces. -/
def face (o : ℝ) (m : ℕ) (f : ℝ → ℝ → ℝ) (t v : ℝ) : ℝ :=
  if m = 0 then f t v else if m = 1 then f 1 v else if m = 2 then f t 0 else o * f t 1
lemma face_cont (o : ℝ) (m : ℕ) {f : F3} (h : Continuous fun p : ℝ × ℝ × ℝ => f p.1 p.2.1 p.2.2) :
    Continuous fun p : ℝ × ℝ × ℝ => face o m (f p.1) p.2.1 p.2.2 := by unfold face; /-> ⊢ Continuous fun p => if m = 0 then f p.1 p.2.1 p.2.2 else if m = 1 then f p.1 1 p.2.2 else if m = 2 then f p.1 p.2.1 0 else o * f p.1 p.2.1 1 -/ split_ifs <;> fun_prop
lemma sum4 (f : ℕ → ℝ) : ∑ m ∈ Finset.range 4, f m = f 0 + f 1 + f 2 + f 3 := by simp [Finset.sum_range_succ]
lemma trace (g : Geo k o) {Hm : ℝ} (hH : k 0 + k 1 + 4 * k 2 ≤ Hm) (W : Jet) :
    ∑ m ∈ Finset.range 4, IB (fun z t v => face o m (j0 W z) t v ^ 2) ≤ IB fun z t v => 7 * j0 W z t v ^ 2 + 2 * Hm * kj k o W W z t v := by
  have a := div_t (fun z t v => j0 W z t v ^ 2) (fun z t v => 2 * j0 W z t v * j2 W z t v) (by fun_prop) (by fun_prop)
    fun z hz t ht v hv => ((W.dt z hz t ht v hv).fun_pow 2).congr_deriv (by norm_num; /-> z : ℝ;  hz : z ∈ OO;  t : ℝ;  ht : t ∈ OO;  v : ℝ;  hv : v ∈ OO  ⊢ 2 * j0 W z t v * (j2 W z t v / t) = 2 * j0 W z t v * j2 W z t v / t -/ ring)
  --> a : (IB fun z t v => j0 W z t v ^ 2 + 2 * j0 W z t v * j2 W z t v - j0 W z 1 v ^ 2) = 0
  have b := div_v (fun z t v => ((1 + o) * v - 1) * j0 W z t v ^ 2)
    (fun z t v => (1 + o) * j0 W z t v ^ 2 + 2 * ((1 + o) * v - 1) * j0 W z t v * j3 W z t v) (by fun_prop) (by fun_prop)
    fun z hz t ht v hv => ((((hasDerivAt_id' v).const_mul _).sub_const _).fun_mul ((W.dv z hz t ht v hv).fun_pow 2)).congr_deriv (by norm_num; /-> z : ℝ;  hz : z ∈ OO;  t : ℝ;  ht : t ∈ OO;  v : ℝ;  hv : v ∈ OO  ⊢ ((1 + o) * v - 1) * (2 * j0 W z t v * j3 W z t v) = 2 * ((1 + o) * v - 1) * j0 W z t v * j3 W z t v -/ ring)
  --> b : (IB fun z t v => (1 + o) * j0 W z t v ^ 2 + 2 * ((1 + o) * v - 1) * j0 W z t v * j3 W z t v - (((1 + o) * 1 - 1) * j0 W z t 1 ^ 2 - ((1 + o) * 0 - 1) * j0 W z t 0 ^ 2)) = 0
  refine sub_nonneg.1 (le_trans (b := _ + _) (congr($a + $b).trans (add_zero 0)).ge (sub_nonneg.1 ?_))
  --> ⊢ 0 ≤ ((IB …) - ∑ m ∈ Finset.range 4, IB fun z t v => face o m (j0 W z) t v ^ 2) - ((IB fun z t v => j0 W z t v ^ 2 + 2 * j0 W z t v * j2 W z t v - j0 W z 1 v ^ 2) + IB fun z t v => (1 + o) * j0 W z t v ^ 2 + 2 * ((1 + o) * v - 1) * j0 W z t v * j3 W z t v - (((1 + o) * 1 - 1) * j0 W z t 1 ^ 2 - ((1 + o) * 0 - 1) * j0 W z t 0 ^ 2))
  clear a b
  simp only [sum4, face, Nat.reduceEqDiff, reduceIte]
  --> ⊢ 0 ≤ … - ((((IB fun z t v => j0 W z t v ^ 2) + IB fun z t v => j0 W z 1 v ^ 2) + IB fun z t v => j0 W z t 0 ^ 2) + IB fun z t v => (o * j0 W z t 1) ^ 2) - …
  simp (disch := fun_prop) only [IB_add, IB_sub]
  --> ⊢ 0 ≤ IB fun z t v => … - (j0 W z t v ^ 2 + j0 W z 1 v ^ 2 + j0 W z t 0 ^ 2 + (o * j0 W z t 1) ^ 2) - (… + (… - …))
  refine IB_nonneg fun z t ht v hv => ?_
  --> z t : ℝ;  ht : t ∈ II;  v : ℝ;  hv : v ∈ II
  --> ⊢ 0 ≤ 7 * j0 W z t v ^ 2 + 2 * Hm * kj k o W W z t v - (j0 W z t v ^ 2 + j0 W z 1 v ^ 2 + j0 W z t 0 ^ 2 + (o * j0 W z t 1) ^ 2) - (j0 W z t v ^ 2 + 2 * j0 W z t v * j2 W z t v - j0 W z 1 v ^ 2 + ((1 + o) * j0 W z t v ^ 2 + 2 * ((1 + o) * v - 1) * j0 W z t v * j3 W z t v - (((1 + o) * 1 - 1) * j0 W z t 1 ^ 2 - ((1 + o) * 0 - 1) * j0 W z t 0 ^ 2)))
  unfold kj
  --> ⊢ 0 ≤ 7 * j0 W z t v ^ 2 + 2 * Hm * kb k o t v (j1 W z t v) (j2 W z t v) (j3 W z t v) (j1 W z t v) (j2 W z t v) (j3 W z t v) - … - …
  generalize j0 W z t v = w; generalize j1 W z t v = w1; generalize j2 W z t v = w2; generalize j3 W z t v = w3
  --> w w1 w2 w3 : ℝ
  --> ⊢ 0 ≤ 7 * w ^ 2 + 2 * Hm * kb k o t v w1 w2 w3 w1 w2 w3 - (w ^ 2 + j0 W z 1 v ^ 2 + j0 W z t 0 ^ 2 + (o * j0 W z t 1) ^ 2) - (w ^ 2 + 2 * w * w2 - j0 W z 1 v ^ 2 + ((1 + o) * w ^ 2 + 2 * ((1 + o) * v - 1) * w * w3 - …))
  obtain ⟨H, H'⟩ := g.H ht hv; have J := (g.J ht).1
  --> H : 1 ≤ HH k o t v;  H' : HH k o t v ≤ k 0 + k 1 + 4 * k 2;  J : 1 ≤ 1 + o * t
  have H0 := one_pos.trans_le H; have J0 := one_pos.trans_le J
  --> H0 : 0 < HH k o t v;  J0 : 0 < 1 + o * t
  have e : w2 ^ 2 + (((1 + o) * v - 1) * w3) ^ 2 ≤ 2 * HH k o t v * kb k o t v w1 w2 w3 w1 w2 w3 := by
    have : 2 * HH k o t v * kb k o t v w1 w2 w3 w1 w2 w3 = 2 * HH k o t v * DD k * nW k o t v * w1 ^ 2 +
        2 * (((1 + o * t) * w2 - o * t * v * w3) ^ 2 + Y4 o t v * w3 ^ 2) / (1 + o * t) := by
      simp only [kb, A22, A23, A33, iH, ci_eq H, ci_eq J]; field_simp; /-> ⊢ (1 + o * t) * (HH k o t v * DD k * nW k o t v * w1 ^ 2 + (1 + o * t) * w2 ^ 2 + -(o * t * w2 * v * w3 * (1 + 1))) + w3 ^ 2 * (o ^ 2 * t ^ 2 * v ^ 2 + Y4 o t v) = HH k o t v * DD k * nW k o t v * w1 ^ 2 * (1 + o * t) + (… + w3 ^ 2 * Y4 o t v) -/ ring
    rw [this]
    --> ⊢ … ≤ 2 * HH k o t v * DD k * nW k o t v * w1 ^ 2 + 2 * (((1 + o * t) * w2 - o * t * v * w3) ^ 2 + Y4 o t v * w3 ^ 2) / (1 + o * t)
    have := g.pos 0; have := g.pos 1; have := g.pos 2; have := ci_pos (HH k o t v)
    --> this✝² : 0 < k 0;  this✝¹ : 0 < k 1;  this✝ : 0 < k 2;  this : 0 < ci (HH k o t v)
    refine le_add_of_nonneg_of_le (by unfold DD nW iH; positivity) ((le_div_iff₀ J0).2 ?_)
    --> ⊢ (w2 ^ 2 + (((1 + o) * v - 1) * w3) ^ 2) * (1 + o * t) ≤ …
    obtain ⟨t0, t1⟩ := ht; obtain ⟨v0, v1⟩ := hv
    --> t0 : 0 ≤ t;  t1 : t ≤ 1;  v0 : 0 ≤ v;  v1 : v ≤ 1
    rcases g.ho with rfl | rfl
    --> g : Geo k 0;  H : 1 ≤ HH k 0 t v;  H' : HH k 0 t v ≤ k 0 + k 1 + 4 * k 2;  J : 1 ≤ 1 + 0 * t
    --> H0 : 0 < HH k 0 t v;  J0 : 0 < 1 + 0 * t
    --> this✝ : 2 * HH k 0 t v * kb k 0 t v w1 w2 w3 w1 w2 w3 = 2 * HH k 0 t v * DD k * nW k 0 t v * w1 ^ 2 + 2 * (((1 + 0 * t) * w2 - 0 * t * v * w3) ^ 2 + Y4 0 t v * w3 ^ 2) / (1 + 0 * t)
    --> this : 0 < ci (HH k 0 t v)
    --> ⊢ (w2 ^ 2 + (((1 + 0) * v - 1) * w3) ^ 2) * (1 + 0 * t) ≤ 2 * (((1 + 0 * t) * w2 - 0 * t * v * w3) ^ 2 + Y4 0 t v * w3 ^ 2)
    · have : (v - 1) ^ 2 ≤ 2 * Y4 0 t v := by unfold Y4 xx; /-> ⊢ (v - 1) ^ 2 ≤ 2 * (4 * (1 - (((2 * 0 - 1) * v * (1 + 0 * t) - 1) / 2) ^ 2)) -/ nlinarith
      nlinarith [mul_le_mul_of_nonneg_right this (sq_nonneg w3), sq_nonneg w2]
    --> g : Geo k 1;  H : 1 ≤ HH k 1 t v;  H' : HH k 1 t v ≤ k 0 + k 1 + 4 * k 2;  J : 1 ≤ 1 + 1 * t
    --> H0 : 0 < HH k 1 t v;  J0 : 0 < 1 + 1 * t
    --> this✝ : 2 * HH k 1 t v * kb k 1 t v w1 w2 w3 w1 w2 w3 = 2 * HH k 1 t v * DD k * nW k 1 t v * w1 ^ 2 + 2 * (((1 + 1 * t) * w2 - 1 * t * v * w3) ^ 2 + Y4 1 t v * w3 ^ 2) / (1 + 1 * t)
    --> this : 0 < ci (HH k 1 t v)
    --> ⊢ (w2 ^ 2 + (((1 + 1) * v - 1) * w3) ^ 2) * (1 + 1 * t) ≤ 2 * (((1 + 1 * t) * w2 - 1 * t * v * w3) ^ 2 + Y4 1 t v * w3 ^ 2)
    · have p := mul_nonneg t0 v0; have q := mul_le_one₀ t1 v0 v1
      --> p : 0 ≤ t * v;  q : t * v ≤ 1
      have : 1 + t + 2 * (t * v) ^ 2 ≤ 2 * Y4 1 t v := by unfold Y4 xx; /-> ⊢ 1 + t + 2 * (t * v) ^ 2 ≤ 2 * (4 * (1 - (((2 * 1 - 1) * v * (1 + 1 * t) - 1) / 2) ^ 2)) -/ nlinarith [mul_nonneg (add_nonneg v0 p) (show 0 ≤ 2 - v - t * v by linarith)]
      nlinarith [mul_le_mul_of_nonneg_right this (sq_nonneg w3), sq_nonneg ((1 + t) * w2 - 2 * t * v * w3),
        mul_nonneg (mul_nonneg J0.le t0) (sq_nonneg w2), mul_nonneg (mul_nonneg J0.le (mul_nonneg v0 (sub_nonneg.2 v1))) (sq_nonneg w3)]
  have p : 0 ≤ kb k o t v w1 w2 w3 w1 w2 w3 := nonneg_of_mul_nonneg_right (le_trans (by positivity) e) (by positivity)
  have := mul_le_mul_of_nonneg_right (H'.trans hH) p
  --> this : HH k o t v * kb k o t v w1 w2 w3 w1 w2 w3 ≤ Hm * kb k o t v w1 w2 w3 w1 w2 w3
  have := sq_nonneg (w - ((1 + o) * v - 1) * w3)
  --> this : 0 ≤ (w - ((1 + o) * v - 1) * w3) ^ 2
  rcases g.ho with rfl | rfl <;> linarith [sq_nonneg (w - w2), sq_nonneg w]

def Jet.comb (A B : Jet) (b : ℝ) : Jet := ⟨fun z t v => j0 A z t v + b * j0 B z t v, fun z t v => j1 A z t v + b * j1 B z t v,
  fun z t v => j2 A z t v + b * j2 B z t v, fun z t v => j3 A z t v + b * j3 B z t v,
  by unfold C3; fun_prop, by unfold C3; fun_prop, by unfold C3; fun_prop, by unfold C3; /-> ⊢ Continuous fun p => (fun z t v => j3 A z t v + b * j3 B z t v) p.1 p.2.1 p.2.2 -/ fun_prop,
  fun z x t y v w => ((A.dz z x t y v w).fun_add ((B.dz z x t y v w).const_mul b)).congr_deriv (by ring),
  fun z x t y v w => ((A.dt z x t y v w).fun_add ((B.dt z x t y v w).const_mul b)).congr_deriv (by ring),
  fun z x t y v w => (A.dv z x t y v w).fun_add ((B.dv z x t y v w).const_mul b)⟩
lemma qb_comb (k : V3) (o : ℝ) (e : V3) (U A B : Jet) (b : ℝ) : qb k o e U (A.comb B b) = qb k o e U A + b * qb k o e U B := by
  simp (disch := fun_prop) only [qb, IB_mul, IB_add]
  --> ⊢ (IB fun z t v => kj k o U (A.comb B b) z t v + pot k o e z t v * (j0 U z t v * j0 (A.comb B b) z t v)) = IB fun z t v => kj k o U A z t v + pot k o e z t v * (j0 U z t v * j0 A z t v) + b * (kj k o U B z t v + pot k o e z t v * (j0 U z t v * j0 B z t v))
  refine IB_congr fun z t _ v _ => ?_
  --> z t : ℝ;  x✝¹ : t ∈ II;  v : ℝ;  x✝ : v ∈ II
  --> ⊢ kj k o U (A.comb B b) z t v + pot k o e z t v * (j0 U z t v * j0 (A.comb B b) z t v) = kj k o U A z t v + pot k o e z t v * (j0 U z t v * j0 A z t v) + b * (kj k o U B z t v + pot k o e z t v * (j0 U z t v * j0 B z t v))
  simp only [kj, kb, Jet.comb, j0, j1, j2, j3]; ring
lemma qb_symm (k : V3) (o : ℝ) (e : V3) (A B : Jet) : qb k o e A B = qb k o e B A :=
  IB_congr fun z t _ v _ => by simp only [kj, kb]; ring

def eta (x : ℝ) : ℝ := Real.smoothTransition (x - 1)
@[fun_prop] lemma eta_sm : ContDiff ℝ 1 eta := Real.smoothTransition.contDiff.comp (by fun_prop)
@[fun_prop] lemma eta_cont : Continuous eta := eta_sm.continuous
lemma eta0 {x : ℝ} (h : x ≤ 1) : eta x = 0 := Real.smoothTransition.zero_of_nonpos (by linarith)
def eta' (x : ℝ) : ℝ := x * deriv eta x
@[fun_prop] lemma eta'_cont : Continuous eta' := continuous_id.mul eta_sm.continuous_deriv_one
lemma eta_d (n : ℝ) {x : ℝ} (h : 0 < x) : HasDerivAt (fun x => eta (n * x)) (eta' (n * x) / x) x :=
  (((eta_sm.differentiable one_ne_zero) _).hasDerivAt.comp x ((hasDerivAt_id' x).const_mul n)).congr_deriv (by unfold eta'; /-> ⊢ deriv eta (n * x) * (n * 1) = n * x * deriv eta (n * x) / x -/ field_simp)
def Jet.cut (A : Jet) (n : ℝ) : Jet := ⟨fun z t v => eta (n * z) * eta (n * t) * j0 A z t v,
  fun z t v => eta (n * t) * (eta' (n * z) * j0 A z t v + eta (n * z) * j1 A z t v),
  fun z t v => eta (n * z) * (eta' (n * t) * j0 A z t v + eta (n * t) * j2 A z t v), fun z t v => eta (n * z) * eta (n * t) * j3 A z t v,
  by unfold C3; fun_prop, by unfold C3; fun_prop, by unfold C3; fun_prop, by unfold C3; /-> ⊢ Continuous fun p => (fun z t v => eta (n * z) * eta (n * t) * j3 A z t v) p.1 p.2.1 p.2.2 -/ fun_prop,
  fun z x t y v w => (((eta_d n x.1).mul_const _).fun_mul (A.dz z x t y v w)).congr_deriv (by ring),
  fun z x t y v w => (((eta_d n y.1).const_mul _).fun_mul (A.dt z x t y v w)).congr_deriv (by ring),
  fun z x t y v w => (A.dv z x t y v w).const_mul _⟩
lemma cut_lim (F : ℝ → ℝ → ℝ → ℝ → F3) (h : Continuous fun p : (ℝ × ℝ) × (ℝ × ℝ) × ℝ × ℝ × ℝ => F p.1.1 p.1.2 p.2.1.1 p.2.1.2 p.2.2.1 p.2.2.2.1 p.2.2.2.2) :
    Tendsto (fun n : ℝ => IB fun z t v => F (eta (n * z)) (eta' (n * z)) (eta (n * t)) (eta' (n * t)) z t v) atTop (𝓝 (IB (F 1 0 1 0))) := by
  let e := fun x => (eta x, eta' x)
  have ec : Continuous e := by fun_prop
  have e1 : ∀ x, 2 < x → e x = (1, 0) := fun x hx => by
    --> x : ℝ;  hx : 2 < x  ⊢ e x = (1, 0)
    have : eta =ᶠ[𝓝 x] fun _ => 1 := (eventually_gt_nhds hx).mono fun y hy => Real.smoothTransition.one_of_one_le (by linarith)
    --> this : eta =ᶠ[𝓝 x] fun x => 1
    simp [e, eta', this.deriv_eq, this.eq_of_nhds]
  have er : ∀ x, 0 ≤ x → e x ∈ e '' Icc 0 3 := fun x hx => by
    --> x : ℝ;  hx : 0 ≤ x  ⊢ e x ∈ e '' Icc 0 3
    by_cases c : x ≤ 3
    --> c : x ≤ 3
    exacts [⟨x, ⟨hx, c⟩, rfl⟩, ⟨3, by simp, by rw [e1 3 (by norm_num), e1 x (by linarith)]⟩]
  let G := fun p : (ℝ × ℝ) × (ℝ × ℝ) × ℝ × ℝ × ℝ => p.2.2.1 ^ 3 * F p.1.1 p.1.2 p.2.1.1 p.2.1.2 p.2.2.1 p.2.2.2.1 p.2.2.2.2
  have Gc : Continuous G := Continuous.mul (by fun_prop) h
  have cn : ∀ n : ℝ, Continuous fun p : ℝ × ℝ × ℝ => G (e (n * p.1), e (n * p.2.1), p) := fun n => Gc.comp (by fun_prop)
  have K := (isCompact_Icc (a := 0) (b := 3)).image ec
  --> K : IsCompact (e '' Icc 0 3)
  have I : IsCompact II := isCompact_Icc
  obtain ⟨M, hM⟩ := (K.prod (K.prod (I.prod (I.prod I)))).exists_bound_of_continuousOn Gc.continuousOn
  --> M : ℝ;  hM : ∀ x ∈ (e '' Icc 0 3) ×ˢ (e '' Icc 0 3) ×ˢ II ×ˢ II ×ˢ II, ‖G x‖ ≤ M
  have ms := ae_restrict_mem (μ := volume) (s := OO ×ˢ OO ×ˢ OO) (by unfold OO; /-> ⊢ MeasurableSet (Ioo 0 1 ×ˢ Ioo 0 1 ×ˢ Ioo 0 1) -/ measurability)
  --> ms : ∀ᵐ (x : ℝ × ℝ × ℝ) ∂volume.restrict (OO ×ˢ OO ×ˢ OO), x ∈ OO ×ˢ OO ×ˢ OO
  have bx := fun g (h : Continuous g) => box_int h zero_le_one zero_le_one zero_le_one
  --> bx : ∀ (g : ℝ × ℝ × ℝ → ℝ), Continuous g → IntegrableOn g (Ioo 0 1 ×ˢ Ioo 0 1 ×ˢ Ioo 0 1) volume ∧ ∫ (p : ℝ × ℝ × ℝ) in Ioo 0 1 ×ˢ Ioo 0 1 ×ˢ Ioo 0 1, g p = ∫ (x : ℝ) (y : ℝ) (z : ℝ) in 0..1, g (x, y, z)
  have := tendsto_integral_filter_of_dominated_convergence (l := atTop) (f := fun p => G ((1, 0), (1, 0), p)) (fun _ => M)
    (.of_forall fun n => (cn n).aestronglyMeasurable) ((eventually_ge_atTop 0).mono fun n hn => ms.mono fun p hp =>
      hM _ ⟨er _ (mul_nonneg hn hp.1.1.le), er _ (mul_nonneg hn hp.2.1.1.le), oi hp.1, oi hp.2.1, oi hp.2.2⟩) (bx _ continuous_const).1
    (ms.mono fun p hp => tendsto_const_nhds.congr' (by
      --> p : ℝ × ℝ × ℝ;  hp : p ∈ OO ×ˢ OO ×ˢ OO
      --> ⊢ (fun x => G ((1, 0), (1, 0), p)) =ᶠ[atTop] fun n => G (e (n * p.1), e (n * p.2.1), p)
      filter_upwards [eventually_gt_atTop (2 / p.1), eventually_gt_atTop (2 / p.2.1)] with n a b
      --> n : ℝ;  a : 2 / p.1 < n;  b : 2 / p.2.1 < n
      --> ⊢ G ((1, 0), (1, 0), p) = G (e (n * p.1), e (n * p.2.1), p)
      rw [e1 _ ((div_lt_iff₀ hp.1.1).1 a), e1 _ ((div_lt_iff₀ hp.2.1.1).1 b)]))
  --> this : Tendsto (fun n => ∫ (a : ℝ × ℝ × ℝ) in OO ×ˢ OO ×ˢ OO, G (e (n * a.1), e (n * a.2.1), a) ∂volume) atTop (𝓝 (∫ (a : ℝ × ℝ × ℝ) in OO ×ˢ OO ×ˢ OO, G ((1, 0), (1, 0), a) ∂volume))
  rw [(bx (fun p => G ((1, 0), (1, 0), p)) (Gc.comp (by fun_prop))).2] at this
  --> this : Tendsto … atTop (𝓝 (∫ (x : ℝ) (y : ℝ) (z : ℝ) in 0..1, G ((1, 0), (1, 0), x, y, z)))
  exact this.congr fun n => (bx _ (cn n)).2
lemma qb_lim1 (k : V3) (o : ℝ) (e : V3) (W A : Jet) : Tendsto (fun n => qb k o e W (A.cut n)) atTop (𝓝 (qb k o e W A)) := by
  have := cut_lim (fun a a' b b' z t v => kb k o t v (j1 W z t v) (j2 W z t v) (j3 W z t v) (b * (a' * j0 A z t v + a * j1 A z t v))
    (a * (b' * j0 A z t v + b * j2 A z t v)) (a * b * j3 A z t v) + pot k o e z t v * (j0 W z t v * (a * b * j0 A z t v))) (by unfold kb; fun_prop)
  simp only [one_mul, zero_mul, zero_add] at this; exact this
lemma qb_lim2 (k : V3) (o : ℝ) (e : V3) (A : Jet) : Tendsto (fun n => qb k o e (A.cut n) (A.cut n)) atTop (𝓝 (qb k o e A A)) := by
  have := cut_lim (fun a a' b b' z t v => kb k o t v (b * (a' * j0 A z t v + a * j1 A z t v))
    (a * (b' * j0 A z t v + b * j2 A z t v)) (a * b * j3 A z t v) (b * (a' * j0 A z t v + a * j1 A z t v))
    (a * (b' * j0 A z t v + b * j2 A z t v)) (a * b * j3 A z t v) + pot k o e z t v * (a * b * j0 A z t v * (a * b * j0 A z t v))) (by unfold kb; fun_prop)
  simp only [one_mul, zero_mul, zero_add] at this; exact this
end Y
end

/-! Chebyshev series, the weighted Wiener algebra, and the error of a quadrature rule. -/
noncomputable section
namespace Y
open MeasureTheory Filter Topology Finset Real

def Tb (d i : ℕ) (x : ℝ) : ℝ := 2 ^ d * (Polynomial.derivative^[d] (Polynomial.Chebyshev.T ℝ i)).eval (2 * x - 1)
lemma Tb_deriv (d i : ℕ) (x : ℝ) : HasDerivAt (Tb d i) (Tb (d + 1) i x) x :=
  (((Polynomial.hasDerivAt _ _).comp x (((hasDerivAt_id' x).const_mul 2).sub_const 1)).const_mul _).congr_deriv
    (by rw [Tb, Function.iterate_succ_apply']; ring)
@[fun_prop] lemma Tb_cont (d i : ℕ) : Continuous (Tb d i) := by unfold Tb; /-> ⊢ Continuous fun x => 2 ^ d * Polynomial.eval (2 * x - 1) ((⇑Polynomial.derivative)^[d] (Polynomial.Chebyshev.T ℝ ↑i)) -/ fun_prop
@[fun_prop] lemma Tb_sm (d i : ℕ) : ContDiff ℝ 1 (Tb d i) := contDiff_one_iff_deriv.2
  ⟨fun x => (Tb_deriv d i x).differentiableAt, by rw [deriv_eq (Tb_deriv d i)]; /-> ⊢ Continuous (Tb (d + 1) i) -/ fun_prop⟩
lemma Tb_one (d i : ℕ) : Tb d i 1 = ∏ l ∈ range d, 2 * ((i : ℝ) ^ 2 - (l : ℝ) ^ 2) / (2 * l + 1) := by
  rw [Tb, show (2 : ℝ) * 1 - 1 = 1 by norm_num, Polynomial.Chebyshev.iterate_derivative_T_eval_one_eq_div]
  --> ⊢ 2 ^ d * (↑(∏ l ∈ range d, (↑i ^ 2 - ↑l ^ 2)) / ↑(∏ l ∈ range d, (2 * l + 1))) = …
  simp [prod_mul_distrib, mul_div_assoc]
lemma Tb_flip (d i : ℕ) (x : ℝ) : Tb d i (1 - x) = (-1) ^ (i + d) * Tb d i x := by
  induction d generalizing x with
  --> ⊢ Tb 0 i (1 - x) = (-1) ^ (i + 0) * Tb 0 i x
  | zero => rw [Tb, show 2 * (1 - x) - 1 = -(2 * x - 1) by ring]; /-> ⊢ 2 ^ 0 * Polynomial.eval (-(2 * x - 1)) ((⇑Polynomial.derivative)^[0] (Polynomial.Chebyshev.T ℝ ↑i)) = (-1) ^ (i + 0) * Tb 0 i x -/ simp [Tb, -neg_sub, Polynomial.Chebyshev.T_eval_neg]
  | succ d ih =>
    --> ih : ∀ (x : ℝ), Tb d i (1 - x) = (-1) ^ (i + d) * Tb d i x
    --> ⊢ Tb (d + 1) i (1 - x) = (-1) ^ (i + (d + 1)) * Tb (d + 1) i x
    have a := (Tb_deriv d i (1 - x)).comp_const_sub 1 x
    --> a : HasDerivAt (fun x => Tb d i (1 - x)) (-Tb (d + 1) i (1 - x)) x
    simp only [ih] at a
    --> a : HasDerivAt (fun x => (-1) ^ (i + d) * Tb d i x) (-Tb (d + 1) i (1 - x)) x
    linear_combination -a.unique ((Tb_deriv d i x).const_mul _)
lemma Tb_cos (i : ℕ) (θ : ℝ) : Tb 0 i ((1 + cos θ) / 2) = cos (i * θ) := by
  rw [Tb, show 2 * ((1 + cos θ) / 2) - 1 = cos θ by ring]; simp
lemma Tb_sin (i : ℕ) {θ : ℝ} (h : 0 < sin θ) : Tb 1 i ((1 + cos θ) / 2) = 2 * i * sin (i * θ) / sin θ ∧
    Tb 2 i ((1 + cos θ) / 2) = 4 * i * (cos θ * sin (i * θ) / sin θ - i * cos (i * θ)) / sin θ ^ 2 := by
  have a : (Polynomial.derivative (Polynomial.Chebyshev.T ℝ i)).eval (cos θ) = i * sin (i * θ) / sin θ := by
    rw [eq_div_iff h.ne', Polynomial.Chebyshev.T_derivative_eq_U]; /-> ⊢ Polynomial.eval (cos θ) (↑↑i * Polynomial.Chebyshev.U ℝ (↑i - 1)) * sin θ = ↑i * sin (↑i * θ) -/ simp [mul_assoc]
  have b := congrArg (·.eval (cos θ)) (Polynomial.Chebyshev.one_sub_X_sq_mul_derivative_derivative_T_eq_poly_in_T (R := ℝ) i)
  --> b : Polynomial.eval (cos θ) ((1 - Polynomial.X ^ 2) * (⇑Polynomial.derivative)^[2] (Polynomial.Chebyshev.T ℝ ↑i)) = Polynomial.eval (cos θ) (Polynomial.X * Polynomial.derivative (Polynomial.Chebyshev.T ℝ ↑i) - ↑↑i ^ 2 * Polynomial.Chebyshev.T ℝ ↑i)
  simp [a, ← sin_sq] at b
  --> b : sin θ ^ 2 * Polynomial.eval (cos θ) (Polynomial.derivative (Polynomial.derivative (Polynomial.Chebyshev.T ℝ ↑i))) = cos θ * (↑i * sin (↑i * θ) / sin θ) - ↑i ^ 2 * cos (↑i * θ)
  simp only [Tb, show 2 * ((1 + cos θ) / 2) - 1 = cos θ by ring, Function.iterate_succ_apply, Function.iterate_zero_apply, a]
  --> ⊢ 2 ^ 1 * (↑i * sin (↑i * θ) / sin θ) = 2 * ↑i * sin (↑i * θ) / sin θ ∧ 2 ^ 2 * Polynomial.eval (cos θ) (Polynomial.derivative (Polynomial.derivative (Polynomial.Chebyshev.T ℝ ↑i))) = …
  exact ⟨by ring, by rw [eq_div_iff (by positivity)]; /-> ⊢ … * sin θ ^ 2 = … -/ linear_combination 4 * b⟩
lemma Tb_int (i : ℕ) : ∫ x in 0..1, Tb 0 i x = if i % 2 = 0 then 1 / (1 - (i : ℝ) ^ 2) else 0 := by
  split_ifs with h
  --> h : i % 2 = 0  ⊢ ∫ (x : ℝ) in 0..1, Tb 0 i x = 1 / (1 - ↑i ^ 2)
  · have := intervalIntegral.integral_eq_sub_of_hasDerivAt (a := 0) (b := 1) (f := fun x => x * (1 - x) * Tb 1 i x + (x - 1 / 2) * Tb 0 i x)
      (f' := fun x => (1 - (i : ℝ) ^ 2) * Tb 0 i x) (fun x _ => by
        --> x : ℝ;  x✝ : x ∈ Set.uIcc 0 1
        --> ⊢ HasDerivAt (fun x => x * (1 - x) * Tb 1 i x + (x - 1 / 2) * Tb 0 i x) ((1 - ↑i ^ 2) * Tb 0 i x) x
        have b := congrArg (·.eval (2 * x - 1)) (Polynomial.Chebyshev.one_sub_X_sq_mul_derivative_derivative_T_eq_poly_in_T (R := ℝ) i)
        --> b : Polynomial.eval (2 * x - 1) ((1 - Polynomial.X ^ 2) * (⇑Polynomial.derivative)^[2] (Polynomial.Chebyshev.T ℝ ↑i)) = Polynomial.eval (2 * x - 1) (Polynomial.X * Polynomial.derivative (Polynomial.Chebyshev.T ℝ ↑i) - ↑↑i ^ 2 * Polynomial.Chebyshev.T ℝ ↑i)
        have := Tb_deriv 0 i x; have := Tb_deriv 1 i x
        --> this✝ : HasDerivAt (Tb 0 i) (Tb (0 + 1) i x) x;  this : HasDerivAt (Tb 1 i) (Tb (1 + 1) i x) x
        apply HasDerivAt.congr_deriv; /-> ⊢ HasDerivAt (fun x => x * (1 - x) * Tb 1 i x + (x - 1 / 2) * Tb 0 i x) ?f' x -/ (· dcalc)
        --> ⊢ (1 * (1 - x) + x * (0 - 1)) * Tb 1 i x + x * (1 - x) * Tb (1 + 1) i x + ((1 - 0) * Tb 0 i x + (x - 1 / 2) * Tb (0 + 1) i x) = (1 - ↑i ^ 2) * Tb 0 i x
        simp [Tb] at b ⊢; linear_combination b) (Continuous.intervalIntegrable (by fun_prop) _ _)
    --> this : ∫ (y : ℝ) in 0..1, (1 - ↑i ^ 2) * Tb 0 i y = 1 * (1 - 1) * Tb 1 i 1 + (1 - 1 / 2) * Tb 0 i 1 - (0 * (1 - 0) * Tb 1 i 0 + (0 - 1 / 2) * Tb 0 i 0)
    have z := Tb_flip 0 i 1
    --> z : Tb 0 i (1 - 1) = (-1) ^ (i + 0) * Tb 0 i 1
    simp [Tb_one, (Nat.even_iff.2 h).neg_pow] at z
    --> z : Tb 0 i 0 = 1
    rw [imul, z, Tb_one 0] at this
    --> this : (1 - ↑i ^ 2) * ∫ (x : ℝ) in 0..1, Tb 0 i x = 1 * (1 - 1) * Tb 1 i 1 + (1 - 1 / 2) * ∏ l ∈ range 0, 2 * (↑i ^ 2 - ↑l ^ 2) / (2 * ↑l + 1) - (0 * (1 - 0) * Tb 1 i 0 + (0 - 1 / 2) * 1)
    exact eq_one_div_of_mul_eq_one_right (this.trans (by norm_num))
  --> h : ¬i % 2 = 0  ⊢ ∫ (x : ℝ) in 0..1, Tb 0 i x = 0
  · have := intervalIntegral.integral_comp_sub_left (a := 0) (b := 1) (Tb 0 i) 1
    --> this : ∫ (x : ℝ) in 0..1, Tb 0 i (1 - x) = ∫ (x : ℝ) in 1 - 1..1 - 0, Tb 0 i x
    simp [Tb_flip, (Nat.odd_iff.2 (by omega : i % 2 = 1)).neg_pow] at this; /-> this : -∫ (x : ℝ) in 0..1, Tb 0 i x = ∫ (x : ℝ) in 0..1, Tb 0 i x -/ linarith

/-- On [0,1], f is a Chebyshev series with ∑ |cᵢ| cosh(iτ) ≤ M. -/
inductive An (τ : ℝ) : (ℝ → ℝ) → ℝ → Prop
  | base (i : ℕ) : An τ (Tb 0 i) (cosh (i * τ))
  | add {f g a b} : An τ f a → An τ g b → An τ (fun x => f x + g x) (a + b)
  | smul {f a} (c : ℝ) : An τ f a → An τ (fun x => c * f x) (|c| * a)
  | lim {f : ℝ → ℝ} {a b} (g : ℕ → ℝ → ℝ) : (∀ n, An τ (g n) a) → (∀ x ∈ II, Tendsto (g · x) atTop (𝓝 (f x))) → a ≤ b → An τ f b
section
variable {τ a b : ℝ} {f g : ℝ → ℝ}
lemma An.of (h : An τ g a) (e : ∀ x ∈ II, f x = g x) (l : a ≤ b) : An τ f b := .lim (fun _ => g) (fun _ => h) (fun x m => by simp [e x m]) l
lemma An.mono (h : An τ f a) (l : a ≤ b) : An τ f b := h.of (fun _ _ => rfl) l
lemma An.le (h : An τ f a) {x : ℝ} (m : x ∈ II) : |f x| ≤ a := by
  induction h with
  | base i =>
    --> i : ℕ  ⊢ |Tb 0 i x| ≤ cosh (↑i * τ)
    refine le_trans ?_ (one_le_cosh _)
    --> ⊢ |Tb 0 i x| ≤ 1
    simpa [Tb] using Polynomial.Chebyshev.abs_eval_T_real_le_one i (x := 2 * x - 1) (abs_le.2 ⟨by linarith [m.1], by linarith [m.2]⟩)
  --> a✝¹ : An τ f✝ a✝²;  a✝ : An τ g✝ b✝;  p : |f✝ x| ≤ a✝²;  q : |g✝ x| ≤ b✝
  --> ⊢ |(fun x => f✝ x + g✝ x) x| ≤ a✝² + b✝
  | add _ _ p q => exact (abs_add_le _ _).trans (add_le_add p q)
  --> c : ℝ;  a✝ : An τ f✝ a✝¹;  p : |f✝ x| ≤ a✝¹  ⊢ |(fun x => c * f✝ x) x| ≤ |c| * a✝¹
  | smul c _ p => rw [abs_mul]; /-> ⊢ |c| * |f✝ x| ≤ |c| * a✝¹ -/ gcongr
  --> g : ℕ → ℝ → ℝ;  a✝ : ∀ (n : ℕ), An τ (g n) a✝¹
  --> t : ∀ x ∈ II, Tendsto (fun x_1 => g x_1 x) atTop (𝓝 (f✝ x));  l : a✝¹ ≤ b✝
  --> p : ∀ (n : ℕ), |g n x| ≤ a✝¹  ⊢ |f✝ x| ≤ b✝
  | lim g _ t l p => exact (le_of_tendsto' (t x m).abs p).trans l
lemma An.nonneg (h : An τ f a) : 0 ≤ a := (abs_nonneg _).trans (h.le (x := 0) (by simp))
lemma An.const (c : ℝ) : An τ (fun _ => c) |c| := ((An.base 0).smul c).of (by simp [Tb]) (by simp)
lemma An.id : An τ (fun x => x) ((1 + cosh τ) / 2) :=
  (((An.base 0).add (.base 1)).smul (1 / 2)).of (by simp [Tb]) (by norm_num; /-> ⊢ 1 / 2 * (1 + cosh τ) ≤ (1 + cosh τ) / 2 -/ linarith)
lemma An.mul (p : An τ f a) (q : An τ g b) : An τ (fun x => f x * g x) (a * b) := by
  have key : ∀ {f g : ℝ → ℝ} {a b}, An τ f a → (∀ i : ℕ, An τ (fun x => g x * Tb 0 i x) (b * cosh (i * τ))) → An τ (fun x => f x * g x) (a * b) := by
    intro f g a b p h
    --> p✝ : An τ f✝ a✝;  q : An τ g✝ b✝;  h : ∀ (i : ℕ), An τ (fun x => g x * Tb 0 i x) (b * cosh (↑i * τ))
    induction p with
    --> p : An τ f✝ a✝;  i : ℕ  ⊢ An τ (fun x => Tb 0 i x * g x) (cosh (↑i * τ) * b)
    | base i => exact (h i).of (fun _ _ => by ring) (by linarith)
    --> p✝ : An τ f✝¹ a✝³;  q✝ : An τ g✝¹ b✝¹;  a✝¹ : An τ f✝ a✝²;  p : An τ (fun x => f✝ x * g x) (a✝² * b)
    --> q : An τ (fun x => g✝ x * g x) (b✝ * b)
    --> ⊢ An τ (fun x => (fun x => f✝ x + g✝ x) x * g x) ((a✝² + b✝) * b)
    | add _ _ p q => exact (p.add q).of (fun _ _ => by ring) (by linarith)
    --> p✝ : An τ f✝¹ a✝²;  c : ℝ;  a✝ : An τ f✝ a✝¹;  p : An τ (fun x => f✝ x * g x) (a✝¹ * b)
    --> ⊢ An τ (fun x => (fun x => c * f✝ x) x * g x) (|c| * a✝¹ * b)
    | smul c _ p => exact (p.smul c).of (fun _ _ => by ring) (by linarith)
    --> p✝ : An τ f✝¹ a✝²;  q : An τ g✝¹ b✝¹;  g✝ : ℕ → ℝ → ℝ;  a✝ : ∀ (n : ℕ), An τ (g✝ n) a✝¹
    --> t : ∀ x ∈ II, Tendsto (fun x_1 => g✝ x_1 x) atTop (𝓝 (f✝ x));  l : a✝¹ ≤ b✝
    --> p : ∀ (n : ℕ), An τ (fun x => g✝ n x * g x) (a✝¹ * b)  ⊢ An τ (fun x => f✝ x * g x) (b✝ * b)
    | lim _ _ t l p => exact .lim _ p (fun x m => (t x m).mul_const _) (mul_le_mul_of_nonneg_right l (by simpa using (h 0).nonneg))
  refine key p fun i => key q fun j => ?_
  --> i j : ℕ  ⊢ An τ (fun x => Tb 0 i x * Tb 0 j x) (cosh (↑i * τ) * cosh (↑j * τ))
  refine (((An.base (i + j)).add (.base ((i : ℤ) - j).natAbs)).smul (1 / 2)).of (fun x _ => ?_) ?_
  --> x : ℝ;  x✝ : x ∈ II  ⊢ Tb 0 i x * Tb 0 j x = 1 / 2 * (Tb 0 (i + j) x + Tb 0 (↑i - ↑j).natAbs x)
  · have := congrArg (·.eval (2 * x - 1)) (Polynomial.Chebyshev.T_mul_T ℝ i j)
    --> this : Polynomial.eval (2 * x - 1) (2 * Polynomial.Chebyshev.T ℝ ↑i * Polynomial.Chebyshev.T ℝ ↑j) = Polynomial.eval (2 * x - 1) (Polynomial.Chebyshev.T ℝ (↑i + ↑j) + Polynomial.Chebyshev.T ℝ (↑i - ↑j))
    simp only [Tb, Polynomial.Chebyshev.T_natAbs]; simp at this ⊢; linarith
  --> ⊢ |1 / 2| * (cosh (↑(i + j) * τ) + cosh (↑(↑i - ↑j).natAbs * τ)) ≤ cosh (↑i * τ) * cosh (↑j * τ)
  · have : cosh (((i : ℤ) - j).natAbs * τ) = cosh (i * τ - j * τ) := by
      rw [← cosh_abs, ← cosh_abs (_ - _), ← sub_mul]; /-> ⊢ cosh |↑(↑i - ↑j).natAbs * τ| = cosh |(↑i - ↑j) * τ| -/ simp [-cosh_abs, Nat.cast_natAbs]
    rw [this]; norm_num [add_mul, cosh_add, cosh_sub]; /-> ⊢ 1 / 2 * (cosh (↑i * τ) * cosh (↑j * τ) + cosh (↑i * τ) * cosh (↑j * τ)) ≤ cosh (↑i * τ) * cosh (↑j * τ) -/ linarith
lemma An.pow (p : An τ f a) (n : ℕ) : An τ (fun x => f x ^ n) (a ^ n) := by
  induction n with
  --> ⊢ An τ (fun x => f x ^ 0) (a ^ 0)
  | zero => simpa using An.const 1
  --> ih : An τ (fun x => f x ^ n) (a ^ n)  ⊢ An τ (fun x => f x ^ (n + 1)) (a ^ (n + 1))
  | succ n ih => simpa only [pow_succ] using ih.mul p
lemma An.sub (p : An τ f a) (q : An τ g b) : An τ (fun x => f x - g x) (a + b) := (p.add (q.smul (-1))).of (fun _ _ => by ring) (by simp)
lemma An.sum {n : ℕ} {f : ℕ → ℝ → ℝ} {a : ℕ → ℝ} (h : ∀ i, An τ (f i) (a i)) : An τ (fun x => ∑ i ∈ range n, f i x) (∑ i ∈ range n, a i) := by
  induction n with
  --> ⊢ An τ (fun x => ∑ i ∈ range 0, f i x) (∑ i ∈ range 0, a i)
  | zero => simpa using An.const 0
  --> ih : An τ (fun x => ∑ i ∈ range n, f i x) (∑ i ∈ range n, a i)
  --> ⊢ An τ (fun x => ∑ i ∈ range (n + 1), f i x) (∑ i ∈ range (n + 1), a i)
  | succ n ih => simpa only [sum_range_succ] using ih.add (h n)
lemma An.Tb (d i : ℕ) : An τ (Tb d i) ((2 * (i : ℝ) ^ 2) ^ d * cosh (i * τ)) := by
  induction d generalizing i with
  --> ⊢ An τ (Y.Tb 0 i) ((2 * ↑i ^ 2) ^ 0 * cosh (↑i * τ))
  | zero => simpa using An.base i
  | succ d ih =>
    --> ih : ∀ (i : ℕ), An τ (Y.Tb d i) ((2 * ↑i ^ 2) ^ d * cosh (↑i * τ))
    --> ⊢ An τ (Y.Tb (d + 1) i) ((2 * ↑i ^ 2) ^ (d + 1) * cosh (↑i * τ))
    have up : ∀ n ≤ i, An τ (Y.Tb d n) ((2 * (i : ℝ) ^ 2) ^ d * cosh (i * τ)) := fun n h => (ih n).mono
      (mul_le_mul (by gcongr) (cosh_le_cosh.2 (by simp only [abs_mul, Nat.abs_cast]; gcongr)) (cosh_pos _).le (by positivity))
    have M0 := (ih i).nonneg
    --> M0 : 0 ≤ (2 * ↑i ^ 2) ^ d * cosh (↑i * τ)
    rw [pow_succ', mul_assoc]
    --> ⊢ An τ (Y.Tb (d + 1) i) (2 * ↑i ^ 2 * ((2 * ↑i ^ 2) ^ d * cosh (↑i * τ)))
    generalize (2 * (i : ℝ) ^ 2) ^ d * cosh (i * τ) = M at *
    --> M : ℝ;  up : ∀ n ≤ i, An τ (Y.Tb d n) M;  M0 : 0 ≤ M  ⊢ An τ (Y.Tb (d + 1) i) (2 * ↑i ^ 2 * M)
    have u : ∀ n ≤ i, An τ (fun x => 2 ^ d * (Polynomial.derivative^[d] (Polynomial.Chebyshev.U ℝ n)).eval (2 * x - 1)) ((n + 1) * M) := fun n => by
      --> n : ℕ
      --> ⊢ n ≤ i → An τ (fun x => 2 ^ d * Polynomial.eval (2 * x - 1) ((⇑Polynomial.derivative)^[d] (Polynomial.Chebyshev.U ℝ ↑n))) ((↑n + 1) * M)
      have two : ∀ P : Polynomial ℝ, 2 * P = P + P := two_mul
      induction n using Nat.twoStepInduction with
      --> ⊢ 0 ≤ i → An τ (fun x => 2 ^ d * Polynomial.eval (2 * x - 1) ((⇑Polynomial.derivative)^[d] (Polynomial.Chebyshev.U ℝ ↑0))) ((↑0 + 1) * M)
      | zero => exact fun h => (up 0 h).of (by simp [Y.Tb]) (by simp)
      --> ⊢ 1 ≤ i → An τ (fun x => 2 ^ d * Polynomial.eval (2 * x - 1) ((⇑Polynomial.derivative)^[d] (Polynomial.Chebyshev.U ℝ ↑1))) ((↑1 + 1) * M)
      | one => exact fun h => ((up 1 h).add (up 1 h)).of (by simp [Y.Tb, two, mul_add]) (by push_cast; /-> h : 1 ≤ i  ⊢ M + M ≤ (1 + 1) * M -/ linarith)
      | more n a _ =>
        --> a : n ≤ i → An τ (fun x => 2 ^ d * Polynomial.eval (2 * x - 1) ((⇑Polynomial.derivative)^[d] (Polynomial.Chebyshev.U ℝ ↑n))) ((↑n + 1) * M)
        --> a✝ : n + 1 ≤ i → An τ (fun x => 2 ^ d * Polynomial.eval (2 * x - 1) ((⇑Polynomial.derivative)^[d] (Polynomial.Chebyshev.U ℝ ↑(n + 1)))) ((↑(n + 1) + 1) * M)
        --> ⊢ n + 2 ≤ i → An τ (fun x => 2 ^ d * Polynomial.eval (2 * x - 1) ((⇑Polynomial.derivative)^[d] (Polynomial.Chebyshev.U ℝ ↑(n + 2)))) ((↑(n + 2) + 1) * M)
        refine fun h => (((up _ h).add (up _ h)).add (a (by omega))).of (fun x _ => ?_) (by push_cast; /-> h : n + 2 ≤ i  ⊢ M + M + (↑n + 1) * M ≤ (↑n + 2 + 1) * M -/ linarith)
        --> h : n + 2 ≤ i;  x : ℝ;  x✝ : x ∈ II
        --> ⊢ … = Y.Tb d (n + 2) x + Y.Tb d (n + 2) x + 2 ^ d * Polynomial.eval (2 * x - 1) ((⇑Polynomial.derivative)^[d] (Polynomial.Chebyshev.U ℝ ↑n))
        simp only [Y.Tb, Nat.cast_add, Nat.cast_ofNat, Polynomial.Chebyshev.U_eq_two_mul_T_add_U, two, iterate_map_add, Polynomial.eval_add, mul_add]
    rcases i with _ | i
    --> up : ∀ n ≤ 0, An τ (Y.Tb d n) M
    --> u : ∀ n ≤ 0, An τ (fun x => 2 ^ d * Polynomial.eval (2 * x - 1) ((⇑Polynomial.derivative)^[d] (Polynomial.Chebyshev.U ℝ ↑n))) ((↑n + 1) * M)
    --> ⊢ An τ (Y.Tb (d + 1) 0) (2 * ↑0 ^ 2 * M)
    · exact (An.const 0).of (by simp [Y.Tb]) (by simp)
    --> up : ∀ n ≤ i + 1, An τ (Y.Tb d n) M;  u : ∀ n ≤ i + 1, …
    --> ⊢ An τ (Y.Tb (d + 1) (i + 1)) (2 * ↑(i + 1) ^ 2 * M)
    refine ((u i (by omega)).smul (2 * (i + 1 : ℕ))).of (fun x _ => ?_) (by rw [abs_of_pos (by positivity)]; push_cast; /-> ⊢ 2 * (↑i + 1) * ((↑i + 1) * M) ≤ 2 * (↑i + 1) ^ 2 * M -/ linarith)
    --> x : ℝ;  x✝ : x ∈ II
    --> ⊢ Y.Tb (d + 1) (i + 1) x = 2 * ↑(i + 1) * (2 ^ d * Polynomial.eval (2 * x - 1) ((⇑Polynomial.derivative)^[d] (Polynomial.Chebyshev.U ℝ ↑i)))
    rw [Y.Tb, Function.iterate_succ_apply, Polynomial.Chebyshev.T_derivative_eq_U, Int.cast_natCast, Polynomial.iterate_derivative_natCast_mul]
    --> ⊢ 2 ^ (d + 1) * Polynomial.eval (2 * x - 1) (↑(i + 1) * (⇑Polynomial.derivative)^[d] (Polynomial.Chebyshev.U ℝ (↑(i + 1) - 1))) = …
    simp; /-> ⊢ 2 ^ (d + 1) * ((↑i + 1) * …) = 2 * (↑i + 1) * (2 ^ d * Polynomial.eval (2 * x - 1) ((⇑Polynomial.derivative)^[d] (Polynomial.Chebyshev.U ℝ ↑i))) -/ ring
lemma An.rsqrt (h : An τ f a) (l : a ≤ 1 / 4) (e : ∀ x ∈ II, 0 ≤ 1 + g x ∧ (1 + g x) ^ 2 * (1 - f x) = 1) : An τ g a := by
  have a0 := h.nonneg
  --> a0 : 0 ≤ a
  refine .lim (fun n x => (fun w => 1 / 2 * (f x * (1 + w) ^ 2 - w ^ 2))^[n] 0) (fun n => ?_) (fun x m => ?_) le_rfl
  --> n : ℕ  ⊢ An τ (fun x => (fun w => 1 / 2 * (f x * (1 + w) ^ 2 - w ^ 2))^[n] 0) a
  · induction n with
    --> ⊢ An τ (fun x => (fun w => 1 / 2 * (f x * (1 + w) ^ 2 - w ^ 2))^[0] 0) a
    | zero => exact (An.const 0).mono (by simpa)
    | succ n ih =>
      --> ih : An τ (fun x => (fun w => 1 / 2 * (f x * (1 + w) ^ 2 - w ^ 2))^[n] 0) a
      --> ⊢ An τ (fun x => (fun w => 1 / 2 * (f x * (1 + w) ^ 2 - w ^ 2))^[n + 1] 0) a
      simp only [Function.iterate_succ_apply']
      --> ⊢ An τ (fun x => 1 / 2 * (f x * (1 + …^[n] 0) ^ 2 - (fun w => 1 / 2 * (f x * (1 + w) ^ 2 - w ^ 2))^[n] 0 ^ 2)) a
      exact (((h.mul (((An.const 1).add ih).pow 2)).sub (ih.pow 2)).smul _).mono (by norm_num; /-> ⊢ 1 / 2 * (a * (1 + a) ^ 2 + a ^ 2) ≤ a -/ nlinarith [mul_nonneg a0 a0])
  --> x : ℝ;  m : x ∈ II
  --> ⊢ Tendsto (fun x_1 => (fun w => 1 / 2 * (f x * (1 + w) ^ 2 - w ^ 2))^[x_1] 0) atTop (𝓝 (g x))
  obtain ⟨p, q⟩ := e x m; obtain ⟨y1, y2⟩ := abs_le.1 ((h.le m).trans l)
  --> p : 0 ≤ 1 + g x;  q : (1 + g x) ^ 2 * (1 - f x) = 1;  y1 : -(1 / 4) ≤ f x;  y2 : f x ≤ 1 / 4
  generalize f x = y at *; generalize g x = w at *
  --> y : ℝ;  y1 : -(1 / 4) ≤ y;  y2 : y ≤ 1 / 4;  w : ℝ;  p : 0 ≤ 1 + w;  q : (1 + w) ^ 2 * (1 - y) = 1
  --> ⊢ Tendsto (fun x => (fun w => 1 / 2 * (y * (1 + w) ^ 2 - w ^ 2))^[x] 0) atTop (𝓝 w)
  have w1 : -1 / 5 ≤ w := by by_contra! c; /-> c : w < -1 / 5  ⊢ False -/ nlinarith [sq_nonneg (1 + w)]
  have w2 : w ≤ 1 / 5 := by by_contra! c; /-> c : 1 / 5 < w  ⊢ False -/ nlinarith [sq_nonneg (1 + w)]
  refine tendsto_iff_norm_sub_tendsto_zero.2 (squeeze_zero (g := fun n => (3 / 4) ^ n / 5) (fun _ => norm_nonneg _) (fun n => ?_)
    (by simpa using (tendsto_pow_atTop_nhds_zero_of_lt_one (r := (3 / 4 : ℝ)) (by norm_num) (by norm_num)).div_const 5))
  --> n : ℕ  ⊢ ‖(fun w => 1 / 2 * (y * (1 + w) ^ 2 - w ^ 2))^[n] 0 - w‖ ≤ (3 / 4) ^ n / 5
  induction n with
  --> ⊢ ‖(fun w => 1 / 2 * (y * (1 + w) ^ 2 - w ^ 2))^[0] 0 - w‖ ≤ (3 / 4) ^ 0 / 5
  | zero => exact abs_le.2 (by norm_num; /-> ⊢ w ≤ 1 / 5 ∧ -w ≤ 1 / 5 -/ constructor <;> linarith)
  | succ n ih =>
    --> ih : ‖(fun w => 1 / 2 * (y * (1 + w) ^ 2 - w ^ 2))^[n] 0 - w‖ ≤ (3 / 4) ^ n / 5
    --> ⊢ ‖(fun w => 1 / 2 * (y * (1 + w) ^ 2 - w ^ 2))^[n + 1] 0 - w‖ ≤ (3 / 4) ^ (n + 1) / 5
    rw [Function.iterate_succ_apply']; generalize Nat.iterate _ n (0 : ℝ) = u at *
    --> u : ℝ;  ih : ‖u - w‖ ≤ (3 / 4) ^ n / 5
    --> ⊢ ‖1 / 2 * (y * (1 + u) ^ 2 - u ^ 2) - w‖ ≤ (3 / 4) ^ (n + 1) / 5
    obtain ⟨u1, u2⟩ := abs_le.1 (ih.trans (show _ ≤ (1 : ℝ) / 5 by gcongr; /-> ⊢ (3 / 4) ^ n ≤ 1 -/ exact pow_le_one₀ (by norm_num) (by norm_num)))
    --> u1 : -(1 / 5) ≤ u - w;  u2 : u - w ≤ 1 / 5
    have : ‖(y * (2 + u + w) - (u + w)) / 2‖ ≤ 3 / 4 := abs_le.2 (by constructor <;> nlinarith only [u1, u2, w1, w2, y1, y2])
    rw [show 1 / 2 * (y * (1 + u) ^ 2 - u ^ 2) - w = (u - w) * ((y * (2 + u + w) - (u + w)) / 2) by linear_combination -q / 2, norm_mul]
    --> ⊢ ‖u - w‖ * ‖(y * (2 + u + w) - (u + w)) / 2‖ ≤ (3 / 4) ^ (n + 1) / 5
    grw [ih, this]; /-> ⊢ (3 / 4) ^ n / 5 * (3 / 4) ≤ (3 / 4) ^ (n + 1) / 5 -/ exact le_of_eq (by ring)

lemma An.quad {n : ℕ} {x w : ℕ → ℝ} {ε : ℝ} (hx : ∀ j, x j ∈ II) (ε0 : 0 ≤ ε)
    (q : ∀ i : ℕ, |(∫ x in 0..1, Y.Tb 0 i x) - ∑ j ∈ range n, w j * Y.Tb 0 i (x j)| ≤ ε * cosh (i * τ)) (h : An τ f a) :
    IntervalIntegrable f volume 0 1 ∧ |(∫ x in 0..1, f x) - ∑ j ∈ range n, w j * f (x j)| ≤ ε * a := by
  induction h with
  --> i : ℕ
  --> ⊢ IntervalIntegrable (Y.Tb 0 i) volume 0 1 ∧ |(∫ (x : ℝ) in 0..1, Y.Tb 0 i x) - ∑ j ∈ range n, w j * Y.Tb 0 i (x j)| ≤ ε * cosh (↑i * τ)
  | base i => exact ⟨(Tb_cont ..).intervalIntegrable _ _, q i⟩
  | add _ _ p q =>
    --> a✝¹ : An τ f✝ a✝²;  a✝ : An τ g✝ b✝
    --> p : IntervalIntegrable f✝ volume 0 1 ∧ |(∫ (x : ℝ) in 0..1, f✝ x) - ∑ j ∈ range n, w j * f✝ (x j)| ≤ ε * a✝²
    --> q : IntervalIntegrable g✝ volume 0 1 ∧ |(∫ (x : ℝ) in 0..1, g✝ x) - ∑ j ∈ range n, w j * g✝ (x j)| ≤ ε * b✝
    --> ⊢ IntervalIntegrable (fun x => f✝ x + g✝ x) volume 0 1 ∧ |(∫ (x : ℝ) in 0..1, (fun x => f✝ x + g✝ x) x) - ∑ j ∈ range n, w j * (fun x => f✝ x + g✝ x) (x j)| ≤ ε * (a✝² + b✝)
    refine ⟨p.1.add q.1, ?_⟩
    --> ⊢ |(∫ (x : ℝ) in 0..1, (fun x => f✝ x + g✝ x) x) - ∑ j ∈ range n, w j * (fun x => f✝ x + g✝ x) (x j)| ≤ ε * (a✝² + b✝)
    simp only [intervalIntegral.integral_add p.1 q.1, mul_add, sum_add_distrib, add_sub_add_comm]
    --> ⊢ |(∫ (x : ℝ) in 0..1, f✝ x) - ∑ x_1 ∈ range n, w x_1 * f✝ (x x_1) + ((∫ (x : ℝ) in 0..1, g✝ x) - ∑ x_1 ∈ range n, w x_1 * g✝ (x x_1))| ≤ ε * a✝² + ε * b✝
    exact (abs_add_le _ _).trans (add_le_add p.2 q.2)
  | smul c _ p =>
    --> c : ℝ;  a✝ : An τ f✝ a✝¹
    --> p : IntervalIntegrable f✝ volume 0 1 ∧ |(∫ (x : ℝ) in 0..1, f✝ x) - ∑ j ∈ range n, w j * f✝ (x j)| ≤ ε * a✝¹
    --> ⊢ IntervalIntegrable (fun x => c * f✝ x) volume 0 1 ∧ |(∫ (x : ℝ) in 0..1, (fun x => c * f✝ x) x) - ∑ j ∈ range n, w j * (fun x => c * f✝ x) (x j)| ≤ ε * (|c| * a✝¹)
    refine ⟨p.1.const_mul c, ?_⟩
    --> ⊢ |(∫ (x : ℝ) in 0..1, (fun x => c * f✝ x) x) - ∑ j ∈ range n, w j * (fun x => c * f✝ x) (x j)| ≤ ε * (|c| * a✝¹)
    simp only [imul, mul_left_comm _ c, ← mul_sum, ← mul_sub, abs_mul]; /-> ⊢ |c| * |(∫ (x : ℝ) in 0..1, f✝ x) - ∑ i ∈ range n, w i * f✝ (x i)| ≤ ε * (|c| * a✝¹) -/ grw [p.2, mul_left_comm]
  | @lim f a b g h t l p =>
    --> b : ℝ;  g : ℕ → ℝ → ℝ;  h : ∀ (n : ℕ), An τ (g n) a
    --> t : ∀ x ∈ II, Tendsto (fun x_1 => g x_1 x) atTop (𝓝 (f x));  l : a ≤ b
    --> p : ∀ (n_1 : ℕ), IntervalIntegrable (g n_1) volume 0 1 ∧ |(∫ (x : ℝ) in 0..1, g n_1 x) - ∑ j ∈ range n, w j * g n_1 (x j)| ≤ ε * a
    --> ⊢ IntervalIntegrable f volume 0 1 ∧ |(∫ (x : ℝ) in 0..1, f x) - ∑ j ∈ range n, w j * f (x j)| ≤ ε * b
    have ae : ∀ᵐ x ∂volume.restrict (Set.Ioc (0 : ℝ) 1), x ∈ II := (ae_restrict_mem measurableSet_Ioc).mono fun _ h => Set.Ioc_subset_Icc_self h
    refine ⟨(intervalIntegrable_iff_integrableOn_Ioc_of_le zero_le_one).2 ((integrable_const b).mono'
      (aestronglyMeasurable_of_tendsto_ae _ (fun n => (p n).1.1.1) (ae.mono t)) (ae.mono fun _ m => (An.lim g h t l).le m)), ?_⟩
    --> ⊢ |(∫ (x : ℝ) in 0..1, f x) - ∑ j ∈ range n, w j * f (x j)| ≤ ε * b
    have := tendsto_integral_of_dominated_convergence (fun _ => a) (fun n => (p n).1.1.1) (integrable_const _) (fun n => ae.mono fun _ m => (h n).le m) (ae.mono t)
    --> this : Tendsto (fun n => ∫ (a : ℝ) in Set.Ioc 0 1, g n a ∂volume) atTop (𝓝 (∫ (a : ℝ) in Set.Ioc 0 1, f a ∂volume))
    simp only [← intervalIntegral.integral_of_le zero_le_one] at this
    --> this : Tendsto (fun n => ∫ (a : ℝ) in 0..1, g n a) atTop (𝓝 (∫ (a : ℝ) in 0..1, f a))
    grw [← l]; /-> ⊢ |(∫ (x : ℝ) in 0..1, f x) - ∑ j ∈ range n, w j * f (x j)| ≤ ε * a -/ exact le_of_tendsto' (this.sub (tendsto_finset_sum _ fun j _ => (t _ (hx j)).const_mul _)).abs fun n => (p n).2
end

/-- A rule for integrals in t = x ^ p. -/
structure Rule (p : ℕ) (τ ε : ℝ) (n : ℕ) (x w : ℕ → ℝ) : Prop where
  mem : ∀ j, x j ∈ II
  pos : ∀ j < n, 0 ≤ w j
  small : ε ∈ II
  err : ∀ f M, Continuous f → An τ (fun s => f (s ^ p)) M → |(∫ t in 0..1, f t) - ∑ j ∈ range n, w j * f (x j ^ p)| ≤ ε * M
lemma rule {p n : ℕ} {τ ε e : ℝ} {x w : ℕ → ℝ} (hp : 0 < p) (hx : ∀ j, x j ∈ II) (hw : ∀ j < n, 0 ≤ w j) (e0 : 0 ≤ e)
    (tot : ∑ j ∈ range n, w j ≤ 2) (far : 3 ≤ e * cosh ((2 * n : ℕ) * τ))
    (q : ∀ i < 2 * n, |(if i % 2 = 0 then 1 / (1 - (i : ℝ) ^ 2) else 0) - ∑ j ∈ range n, w j * Tb 0 i (x j)| ≤ e * cosh (i * τ))
    (hε : e * (p * ((1 + cosh τ) / 2) ^ (p - 1)) ≤ ε) (ε1 : ε ≤ 1) : Rule p τ ε n x fun j => w j * (p * x j ^ (p - 1)) := by
  refine ⟨hx, fun j h => by have := hw j h; have := (hx j).1; positivity, ⟨le_trans (by positivity) hε, ε1⟩, fun f M c h => ?_⟩
  --> f : ℝ → ℝ;  M : ℝ;  c : Continuous f;  h : An τ (fun s => f (s ^ p)) M
  --> ⊢ |(∫ (t : ℝ) in 0..1, f t) - ∑ j ∈ range n, w j * (↑p * x j ^ (p - 1)) * f (x j ^ p)| ≤ ε * M
  have := (An.quad (n := n) (w := w) hx e0 (fun i => by
    --> i : ℕ  ⊢ |(∫ (x : ℝ) in 0..1, Tb 0 i x) - ∑ j ∈ range n, w j * Tb 0 i (x j)| ≤ e * cosh (↑i * τ)
    by_cases! l : i < 2 * n
    --> l : i < 2 * n
    · rw [Tb_int]; /-> ⊢ |(if i % 2 = 0 then 1 / (1 - ↑i ^ 2) else 0) - ∑ j ∈ range n, w j * Tb 0 i (x j)| ≤ e * cosh (↑i * τ) -/ exact q i l
    --> l : 2 * n ≤ i
    have b : ∀ x ∈ II, |Tb 0 i x| ≤ 1 := fun x m => by simpa using (An.base (τ := 0) i).le m
    have b1 := intervalIntegral.norm_integral_le_of_norm_le_const (a := 0) (b := 1) (f := Tb 0 i) fun x m => b x (Set.Ioc_subset_Icc_self (by simpa using m))
    --> b1 : ‖∫ (x : ℝ) in 0..1, Tb 0 i x‖ ≤ 1 * |1 - 0|
    have b2 : |∑ j ∈ range n, w j * Tb 0 i (x j)| ≤ 2 := (abs_sum_le_sum_abs _ _).trans (le_trans (sum_le_sum fun j m => by
      --> j : ℕ;  m : j ∈ range n  ⊢ |w j * Tb 0 i (x j)| ≤ w j
      have := hw j (mem_range.1 m); rw [abs_mul, abs_of_nonneg this]; exact mul_le_of_le_one_right this (b _ (hx j))) tot)
    refine le_trans ?_ (far.trans (mul_le_mul_of_nonneg_left (cosh_le_cosh.2 (by simp only [abs_mul, Nat.abs_cast]; gcongr)) e0))
    --> ⊢ |(∫ (x : ℝ) in 0..1, Tb 0 i x) - ∑ j ∈ range n, w j * Tb 0 i (x j)| ≤ 3
    norm_num at b1; grw [abs_sub, b1, b2]; norm_num) (((An.id.pow (p - 1)).smul p).mul h)).2
  --> this : |(∫ (x : ℝ) in 0..1, ↑p * x ^ (p - 1) * f (x ^ p)) - ∑ j ∈ range n, w j * (↑p * x j ^ (p - 1) * f (x j ^ p))| ≤ e * (|↑p| * ((1 + cosh τ) / 2) ^ (p - 1) * M)
  have s := intervalIntegral.integral_comp_mul_deriv (a := 0) (b := 1) (fun x _ => hasDerivAt_pow p x) (by fun_prop) c
  --> s : ∫ (x : ℝ) in 0..1, (f ∘ fun x => x ^ p) x * (↑p * x ^ (p - 1)) = ∫ (x : ℝ) in 0 ^ p..1 ^ p, f x
  simp only [zero_pow hp.ne', one_pow, Function.comp_apply, mul_comm (f _)] at s
  --> s : ∫ (x : ℝ) in 0..1, ↑p * x ^ (p - 1) * f (x ^ p) = ∫ (x : ℝ) in 0..1, f x
  have M0 := h.nonneg
  --> M0 : 0 ≤ M
  grw [← s, ← hε]; /-> ⊢ |(∫ (x : ℝ) in 0..1, ↑p * x ^ (p - 1) * f (x ^ p)) - …| ≤ e * (↑p * ((1 + cosh τ) / 2) ^ (p - 1)) * M -/ simpa only [mul_assoc, Nat.abs_cast] using this

def ch (d : ℕ) (c : ℕ → ℝ) (n : ℕ) (x : ℝ) : ℝ := ∑ i ∈ range n, c i * Tb d i x
@[fun_prop] lemma ch_sm (d : ℕ) (c : ℕ → ℝ) (n : ℕ) : ContDiff ℝ 1 (ch d c n) := by unfold ch; /-> ⊢ ContDiff ℝ 1 fun x => ∑ i ∈ range n, c i * Tb d i x -/ fun_prop
@[fun_prop] lemma ch_cont (d : ℕ) (c : ℕ → ℝ) (n : ℕ) : Continuous (ch d c n) := (ch_sm ..).continuous
lemma ch_deriv (d : ℕ) (c : ℕ → ℝ) (n : ℕ) (x : ℝ) : HasDerivAt (ch d c n) (ch (d + 1) c n x) x :=
  HasDerivAt.fun_sum fun i _ => (Tb_deriv d i x).const_mul _
lemma An.ch (τ : ℝ) (d : ℕ) (c : ℕ → ℝ) (n : ℕ) : An τ (ch d c n) (∑ i ∈ range n, |c i| * ((2 * (i : ℝ) ^ 2) ^ d * cosh (i * τ))) :=
  An.sum fun i => (An.Tb d i).smul _
def es (p d : ℕ) (f : ℕ → ℝ) (y : ℝ) : ℝ := if d = 0 then f 0 else if d = 1 then y * f 1 / p else y * (y * f 2 + f 1) / (p : ℝ) ^ 2
def rt (p : ℕ) (t : ℝ) : ℝ := t ^ (p : ℝ)⁻¹
@[fun_prop] lemma rt_cont (p : ℕ) : Continuous (rt p) := continuous_rpow_const (by positivity)
lemma rt_pow {p : ℕ} (hp : 0 < p) {s : ℝ} (h : s ∈ II) : rt p (s ^ p) = s := pow_rpow_inv_natCast h.1 hp.ne'
/-- (t d/dt) ^ d of a Chebyshev series in t ^ (1/p). -/
def eu (p d : ℕ) (c : ℕ → ℝ) (n : ℕ) (t : ℝ) : ℝ := es p d (fun e => ch e c n (rt p t)) (rt p t)
@[fun_prop] lemma eu_cont (p d : ℕ) (c : ℕ → ℝ) (n : ℕ) : Continuous (eu p d c n) := by unfold eu es; /-> ⊢ Continuous fun t => if d = 0 then (fun e => ch e c n (rt p t)) 0 else if d = 1 then rt p t * (fun e => ch e c n (rt p t)) 1 / ↑p else rt p t * (rt p t * (fun e => ch e c n (rt p t)) 2 + (fun e => ch e c n (rt p t)) 1) / ↑p ^ 2 -/ split_ifs <;> fun_prop
lemma eu_sm (p : ℕ) (c : ℕ → ℝ) (n : ℕ) {t : ℝ} (h : 0 < t) : ContDiffAt ℝ 1 (eu p 0 c n) t :=
  (ch_sm 0 c n).contDiffAt.comp t (contDiffAt_rpow_const_of_ne h.ne')
lemma eu_deriv (p : ℕ) {d : ℕ} (hd : d < 2) (c : ℕ → ℝ) (n : ℕ) {t : ℝ} (h : 0 < t) : HasDerivAt (eu p d c n) (eu p (d + 1) c n t / t) t := by
  have r : HasDerivAt (rt p) (rt p t / p / t) t := (hasDerivAt_rpow_const (.inl h.ne')).congr_deriv (by rw [rpow_sub_one h.ne', rt]; /-> ⊢ (↑p)⁻¹ * (t ^ (↑p)⁻¹ / t) = t ^ (↑p)⁻¹ / ↑p / t -/ ring)
  have a : ∀ d, HasDerivAt (fun t => ch d c n (rt p t)) _ t := fun d => (ch_deriv d c n _).comp t r
  --> a : ∀ (d : ℕ), HasDerivAt (fun t => ch d c n (rt p t)) (ch (d + 1) c n (rt p t) * (rt p t / ↑p / t)) t
  have := a 0; have := a 1
  --> this✝ : HasDerivAt (fun t => ch 0 c n (rt p t)) (ch (0 + 1) c n (rt p t) * (rt p t / ↑p / t)) t
  --> this : HasDerivAt (fun t => ch 1 c n (rt p t)) (ch (1 + 1) c n (rt p t) * (rt p t / ↑p / t)) t
  unfold eu es; interval_cases d <;> simp only [Nat.reduceAdd, Nat.reduceEqDiff, reduceIte] <;> (apply HasDerivAt.congr_deriv; (· dcalc); simp only [Nat.reduceAdd]; ring)
lemma An.eu (τ : ℝ) {p : ℕ} (hp : 0 < p) (d : ℕ) (c : ℕ → ℝ) (n : ℕ) : An τ (fun s => eu p d c n (s ^ p))
    (es p d (fun e => ∑ i ∈ range n, |c i| * ((2 * (i : ℝ) ^ 2) ^ e * cosh (i * τ))) ((1 + cosh τ) / 2)) := by
  have a := fun d => An.ch τ d c n
  --> a : ∀ (d : ℕ), An τ (Y.ch d c n) (∑ i ∈ range n, |c i| * ((2 * ↑i ^ 2) ^ d * cosh (↑i * τ)))
  unfold Y.eu es; split_ifs
  --> h✝ : d = 0  ⊢ An τ (fun s => (fun e => Y.ch e c n (rt p (s ^ p))) 0) (… 0)
  · exact (a 0).of (fun s m => by rw [rt_pow hp m]) le_rfl
  --> h✝¹ : ¬d = 0;  h✝ : d = 1
  --> ⊢ An τ (fun s => rt p (s ^ p) * (fun e => Y.ch e c n (rt p (s ^ p))) 1 / ↑p) ((1 + cosh τ) / 2 * … 1 / ↑p)
  · exact ((An.id.mul (a 1)).smul (p : ℝ)⁻¹).of (fun s m => by rw [rt_pow hp m]; ring) (by rw [abs_of_pos (by positivity), inv_mul_eq_div])
  --> h✝¹ : ¬d = 0;  h✝ : ¬d = 1
  --> ⊢ An τ (fun s => rt p (s ^ p) * (rt p (s ^ p) * (fun e => Y.ch e c n (rt p (s ^ p))) 2 + (fun e => Y.ch e c n (rt p (s ^ p))) 1) / ↑p ^ 2) ((1 + cosh τ) / 2 * ((1 + cosh τ) / 2 * … 2 + (fun e => ∑ i ∈ range n, |c i| * ((2 * ↑i ^ 2) ^ e * cosh (↑i * τ))) 1) / ↑p ^ 2)
  · exact ((An.id.mul ((An.id.mul (a 2)).add (a 1))).smul ((p : ℝ) ^ 2)⁻¹).of (fun s m => by rw [rt_pow hp m]; ring) (by rw [abs_of_pos (by positivity), inv_mul_eq_div])

def Pol (f : ℝ → ℝ) (n : ℕ) : Prop := ∃ P : Polynomial ℝ, P.natDegree ≤ n ∧ ∀ x, f x = P.eval x
section
variable {f g : ℝ → ℝ} {a b : ℕ}
lemma Pol.mono (l : a ≤ b) : Pol f a → Pol f b := fun ⟨P, h, e⟩ => ⟨P, h.trans l, e⟩
lemma Pol.mono' (h : Pol f a) (l : a ≤ b) : Pol f b := h.mono l
lemma Pol.const (c : ℝ) : Pol (fun _ => c) 0 := ⟨.C c, by simp, by simp⟩
lemma Pol.id : Pol (fun x => x) 1 := ⟨.X, by simp, by simp⟩
lemma Pol.add : Pol f a → Pol g b → Pol (fun x => f x + g x) (max a b) := fun ⟨P, h, e⟩ ⟨Q, k, d⟩ =>
  ⟨P + Q, Polynomial.natDegree_add_le_of_le h k, by simp [e, d]⟩
lemma Pol.sub : Pol f a → Pol g b → Pol (fun x => f x - g x) (max a b) := fun ⟨P, h, e⟩ ⟨Q, k, d⟩ =>
  ⟨P - Q, Polynomial.natDegree_sub_le_of_le h k, by simp [e, d]⟩
lemma Pol.mul : Pol f a → Pol g b → Pol (fun x => f x * g x) (a + b) := fun ⟨P, h, e⟩ ⟨Q, k, d⟩ =>
  ⟨P * Q, Polynomial.natDegree_mul_le_of_le h k, by simp [e, d]⟩
lemma Pol.div (c : ℝ) (h : Pol f a) : Pol (fun x => f x / c) a := by simpa only [div_eq_mul_inv, add_zero] using h.mul (.const c⁻¹)
lemma Pol.pow (n : ℕ) : Pol f a → Pol (fun x => f x ^ n) (n * a) := fun ⟨P, h, e⟩ => ⟨P ^ n, Polynomial.natDegree_pow_le_of_le n h, by simp [e]⟩
lemma Pol.comp : Pol f a → Pol g b → Pol (fun x => f (g x)) (a * b) := fun ⟨P, h, e⟩ ⟨Q, k, d⟩ =>
  ⟨P.comp Q, Polynomial.natDegree_comp_le.trans (by gcongr), by simp [e, d]⟩
lemma Pol.sum {n : ℕ} {f : ℕ → ℝ → ℝ} (h : ∀ i < n, Pol (f i) a) : Pol (fun x => ∑ i ∈ range n, f i x) a := by
  induction n with
  --> h : ∀ i < 0, Pol (f i) a  ⊢ Pol (fun x => ∑ i ∈ range 0, f i x) a
  | zero => simpa using (Pol.const 0).mono a.zero_le
  --> ih : (∀ i < n, Pol (f i) a) → Pol (fun x => ∑ i ∈ range n, f i x) a;  h : ∀ i < n + 1, Pol (f i) a
  --> ⊢ Pol (fun x => ∑ i ∈ range (n + 1), f i x) a
  | succ n ih => simpa [sum_range_succ] using (ih fun i _ => h i (by omega)).add (h n (by omega))
lemma Pol.Tb (i : ℕ) : Pol (Tb 0 i) i := by
  have := Pol.comp (a := i) ⟨Polynomial.Chebyshev.T ℝ i, by simp, fun _ => rfl⟩ (((Pol.const 2).mul .id).sub (.const 1))
  --> this : Pol (fun x => Polynomial.eval (2 * x - 1) (Polynomial.Chebyshev.T ℝ ↑i)) (i * max (0 + 1) 0)
  unfold Y.Tb; /-> ⊢ Pol (fun x => 2 ^ 0 * Polynomial.eval (2 * x - 1) ((⇑Polynomial.derivative)^[0] (Polynomial.Chebyshev.T ℝ ↑i))) i -/ simpa using this
lemma Pol.ch (c : ℕ → ℝ) (n : ℕ) : Pol (fun x => ch 0 c n x) n := Pol.sum fun i h => ((Pol.const _).mul (.Tb i)).mono (by omega)
def ang (N a : ℕ) : ℝ := (2 * a + 1) / (2 * N) * π
def cn (N a : ℕ) : ℝ := (1 + cos (ang N a)) / 2
lemma cos_mem (θ : ℝ) : (1 + cos θ) / 2 ∈ II := ⟨by linarith [neg_one_le_cos θ], by linarith [cos_le_one θ]⟩
def dct (N : ℕ) (y : ℕ → ℝ) (i : ℕ) : ℝ := (if i = 0 then 1 else 2) / N * ∑ a ∈ range N, y a * cos (i * ang N a)
lemma Pol.dct {N : ℕ} (h : Pol f a) (l : a < N) (x : ℝ) : f x = Y.ch 0 (Y.dct N fun j => f (cn N j)) N x := by
  obtain ⟨P, h, e⟩ := h.comp (((Pol.const 1).add .id).div 2)
  --> P : Polynomial ℝ;  h : P.natDegree ≤ a * max 0 1
  --> e : ∀ (x : ℝ), (fun x => f ((1 + x) / 2)) x = Polynomial.eval x P
  replace h : P.natDegree ≤ a := by simpa using h
  replace e : ∀ x, f x = P.eval (2 * x - 1) := fun x => by rw [← e]; /-> ⊢ f x = (fun x => f ((1 + x) / 2)) (2 * x - 1) -/ simp
  have N0 : N ≠ 0 := by omega
  have m : P ∈ Polynomial.degreeLT ℝ N := Polynomial.mem_degreeLT.2 (Polynomial.degree_le_natDegree.trans_lt (by exact_mod_cast h.trans_lt l))
  rw [← Polynomial.Sequence.span_degreeLT (Polynomial.Chebyshev.chebyshevTsequence ℝ) (by simp)] at m
  --> m : P ∈ Submodule.span ℝ (↑(Polynomial.Chebyshev.chebyshevTsequence ℝ) '' Set.Iio N)
  simp only [e]; clear h e
  --> h : Pol f a
  --> ⊢ Polynomial.eval (2 * x - 1) P = Y.ch 0 (Y.dct N fun j => Polynomial.eval (2 * cn N j - 1) P) N x
  induction m using Submodule.span_induction with
  --> ⊢ Polynomial.eval (2 * x - 1) 0 = Y.ch 0 (Y.dct N fun j => Polynomial.eval (2 * cn N j - 1) 0) N x
  | zero => simp [Y.ch, Y.dct]
  --> Q : Polynomial ℝ
  --> hy✝ : Q ∈ Submodule.span ℝ (↑(Polynomial.Chebyshev.chebyshevTsequence ℝ) '' Set.Iio N)
  --> p : Polynomial.eval (2 * x - 1) P = Y.ch 0 (Y.dct N fun j => Polynomial.eval (2 * cn N j - 1) P) N x
  --> q : Polynomial.eval (2 * x - 1) Q = Y.ch 0 (Y.dct N fun j => Polynomial.eval (2 * cn N j - 1) Q) N x
  --> ⊢ Polynomial.eval (2 * x - 1) (P + Q) = Y.ch 0 (Y.dct N fun j => Polynomial.eval (2 * cn N j - 1) (P + Q)) N x
  | add P Q _ _ p q => simp only [Polynomial.eval_add]; rw [p, q]; /-> ⊢ Y.ch 0 (Y.dct N fun j => Polynomial.eval (2 * cn N j - 1) P) N x + Y.ch 0 (Y.dct N fun j => Polynomial.eval (2 * cn N j - 1) Q) N x = Y.ch 0 (Y.dct N fun j => Polynomial.eval (2 * cn N j - 1) P + Polynomial.eval (2 * cn N j - 1) Q) N x -/ simp only [Y.ch, Y.dct, add_mul, mul_add, sum_add_distrib]
  --> c : ℝ
  --> p : Polynomial.eval (2 * x - 1) P = Y.ch 0 (Y.dct N fun j => Polynomial.eval (2 * cn N j - 1) P) N x
  --> ⊢ Polynomial.eval (2 * x - 1) (c • P) = Y.ch 0 (Y.dct N fun j => Polynomial.eval (2 * cn N j - 1) (c • P)) N x
  | smul c P _ p => simp only [Polynomial.eval_smul, smul_eq_mul]; rw [p]; /-> ⊢ c * Y.ch 0 (Y.dct N fun j => Polynomial.eval (2 * cn N j - 1) P) N x = Y.ch 0 (Y.dct N fun j => c * Polynomial.eval (2 * cn N j - 1) P) N x -/ simp only [Y.ch, Y.dct, mul_assoc, ← mul_sum, mul_left_comm _ c]
  | mem P m =>
    --> m : P ∈ ↑(Polynomial.Chebyshev.chebyshevTsequence ℝ) '' Set.Iio N
    obtain ⟨j, (hj : j < N), rfl⟩ := m
    --> j : ℕ;  hj : j < N
    --> ⊢ Polynomial.eval (2 * x - 1) (↑(Polynomial.Chebyshev.chebyshevTsequence ℝ) j) = Y.ch 0 (Y.dct N fun j_1 => Polynomial.eval (2 * cn N j_1 - 1) (↑(Polynomial.Chebyshev.chebyshevTsequence ℝ) j)) N x
    have t : ∀ y, (Polynomial.Chebyshev.chebyshevTsequence ℝ j).eval y = (Polynomial.Chebyshev.T ℝ j).eval y := fun _ => rfl
    have s : ∀ k : ℤ, |k| < 2 * N → ∑ a ∈ range N, cos (k * ang N a) = if k = 0 then (N : ℝ) else 0 := fun k hk => by
      --> k : ℤ;  hk : |k| < 2 * ↑N  ⊢ ∑ a ∈ range N, cos (↑k * ang N a) = if k = 0 then ↑N else 0
      split_ifs with h
      --> h : k = 0  ⊢ ∑ a ∈ range N, cos (↑k * ang N a) = ↑N
      · simp [h]
      --> h : ¬k = 0  ⊢ ∑ a ∈ range N, cos (↑k * ang N a) = 0
      simpa [Polynomial.Chebyshev.sumZeroes, N0, ang] using Polynomial.Chebyshev.sumZeroes_T_of_not_dvd (n := N) (k := k) fun c => h (Int.eq_zero_of_abs_lt_dvd c hk)
    have o : ∀ i ∈ range N, Y.dct N (fun a => cos (j * ang N a)) i = if i = j then 1 else 0 := fun i hi => by
      --> i : ℕ;  hi : i ∈ range N  ⊢ Y.dct N (fun a => cos (↑j * ang N a)) i = if i = j then 1 else 0
      rw [mem_range] at hi
      --> hi : i < N
      have : ∀ θ, cos (j * θ) * cos (i * θ) = (cos ((i + j : ℤ) * θ) + cos ((i - j : ℤ) * θ)) / 2 := fun θ => by
        --> θ : ℝ  ⊢ cos (↑j * θ) * cos (↑i * θ) = (cos (↑(↑i + ↑j) * θ) + cos (↑(↑i - ↑j) * θ)) / 2
        push_cast; rw [add_mul, sub_mul, cos_add, cos_sub]; /-> ⊢ cos (↑j * θ) * cos (↑i * θ) = (cos (↑i * θ) * cos (↑j * θ) - sin (↑i * θ) * sin (↑j * θ) + (cos (↑i * θ) * cos (↑j * θ) + sin (↑i * θ) * sin (↑j * θ))) / 2 -/ ring
      simp only [Y.dct, this, ← sum_div, sum_add_distrib]
      --> ⊢ (if i = 0 then 1 else 2) / ↑N * ((∑ x ∈ range N, cos (↑(↑i + ↑j) * ang N x) + ∑ x ∈ range N, cos (↑(↑i - ↑j) * ang N x)) / 2) = if i = j then 1 else 0
      rw [s _ (abs_lt.2 (by omega)), s _ (abs_lt.2 (by omega))]
      --> ⊢ (if i = 0 then 1 else 2) / ↑N * (((if ↑i + ↑j = 0 then ↑N else 0) + if ↑i - ↑j = 0 then ↑N else 0) / 2) = if i = j then 1 else 0
      split_ifs <;> first | omega | (field_simp <;> ring)
    simp only [t, cn, show ∀ y : ℝ, 2 * ((1 + y) / 2) - 1 = y from fun _ => by ring, Polynomial.Chebyshev.T_real_cos, Int.cast_natCast]
    --> ⊢ Polynomial.eval (2 * x - 1) (Polynomial.Chebyshev.T ℝ ↑j) = Y.ch 0 (Y.dct N fun j_1 => cos (↑j * ang N j_1)) N x
    rw [Y.ch, sum_congr rfl fun i h => by rw [o i h]]; /-> ⊢ … = ∑ i ∈ range N, (if i = j then 1 else 0) * Y.Tb 0 i x -/ simp [hj, Y.Tb]
lemma Pol.pos {N n : ℕ} (h : Pol f a) (l : a < N + 1) {lo hi : ℝ} (lt : lo < hi) (n0 : 0 < n)
    (c : ∀ j < n, ∑ i ∈ range N, |Y.dct (N + 1) (fun b => f (lo + (hi - lo) * (j + cn (N + 1) b) / n)) (i + 1)| ≤
      Y.dct (N + 1) (fun b => f (lo + (hi - lo) * (j + cn (N + 1) b) / n)) 0) {z : ℝ} (z1 : lo ≤ z) (z2 : z < hi) : 0 ≤ f z := by
  have d := sub_pos.2 lt; have := sub_nonneg.2 z1
  --> d : 0 < hi - lo;  this : 0 ≤ z - lo
  obtain ⟨y, y0, y1, rfl⟩ : ∃ y : ℝ, 0 ≤ y ∧ y < n ∧ z = lo + (hi - lo) * y / n :=
    ⟨n * ((z - lo) / (hi - lo)), by positivity, mul_lt_of_lt_one_right (by positivity) ((div_lt_one d).2 (by linarith)), by field_simp; /-> ⊢ z = lo + (z - lo) -/ ring⟩
  --> ⊢ 0 ≤ f (lo + (hi - lo) * y / ↑n)
  have e := (h.comp ((Pol.const lo).add (((Pol.const (hi - lo)).mul ((Pol.const ⌊y⌋₊).add .id)).div n))).dct (N := N + 1) (by simpa using l) (y - ⌊y⌋₊)
  --> e : f (lo + (hi - lo) * (↑⌊y⌋₊ + (y - ↑⌊y⌋₊)) / ↑n) = Y.ch 0 (Y.dct (N + 1) fun j => f (lo + (hi - lo) * (↑⌊y⌋₊ + cn (N + 1) j) / ↑n)) (N + 1) (y - ↑⌊y⌋₊)
  specialize c _ ((Nat.floor_lt y0).2 y1)
  --> c : ∑ i ∈ range N, |Y.dct (N + 1) (fun b => f (lo + (hi - lo) * (↑⌊y⌋₊ + cn (N + 1) b) / ↑n)) (i + 1)| ≤ Y.dct (N + 1) (fun b => f (lo + (hi - lo) * (↑⌊y⌋₊ + cn (N + 1) b) / ↑n)) 0
  simp only [add_sub_cancel] at e
  --> e : f (lo + (hi - lo) * y / ↑n) = …
  generalize Y.dct _ _ = w at c e
  --> w : ℕ → ℝ;  c : ∑ i ∈ range N, |w (i + 1)| ≤ w 0
  --> e : f (lo + (hi - lo) * y / ↑n) = Y.ch 0 w (N + 1) (y - ↑⌊y⌋₊)
  rw [e, Y.ch, sum_range_succ', show Y.Tb 0 0 _ = 1 by simp [Y.Tb], mul_one]
  --> ⊢ 0 ≤ ∑ k ∈ range N, w (k + 1) * Y.Tb 0 (k + 1) (y - ↑⌊y⌋₊) + w 0
  grw [← c, ← sum_add_distrib]
  --> ⊢ 0 ≤ ∑ x ∈ range N, (w (x + 1) * Y.Tb 0 (x + 1) (y - ↑⌊y⌋₊) + |w (x + 1)|)
  refine sum_nonneg fun i _ => ?_
  --> i : ℕ;  x✝ : i ∈ range N  ⊢ 0 ≤ w (i + 1) * Y.Tb 0 (i + 1) (y - ↑⌊y⌋₊) + |w (i + 1)|
  have := (abs_le.1 (((An.base (τ := 0) (i + 1)).smul (w (i + 1))).le (x := y - ⌊y⌋₊) ⟨by linarith [Nat.floor_le y0], by linarith [Nat.lt_floor_add_one y]⟩)).1
  --> this : -(|w (i + 1)| * cosh (↑(i + 1) * 0)) ≤ w (i + 1) * Y.Tb 0 (i + 1) (y - ↑⌊y⌋₊)
  simp only [mul_zero, cosh_zero] at this; /-> this : -(|w (i + 1)| * 1) ≤ w (i + 1) * Y.Tb 0 (i + 1) (y - ↑⌊y⌋₊) -/ linarith
end
macro "pcalc" : tactic => `(tactic| with_reducible repeat' first
  | exact Pol.const _ | exact Pol.id | apply Pol.add | apply Pol.sub | apply Pol.mul | apply Pol.pow | apply Pol.div
  | (show Pol _ _; apply_assumption))
end Y
end

/-! The facts of part 1 of numerics.py bound the second eigenvalue. -/
noncomputable section
namespace Y
open Filter Topology Finset Real
open Numerics hiding ang cn

lemma ang_eq : Numerics.ang = ang := rfl
lemma cn_eq : Numerics.cn = cn := rfl
lemma pl_deriv (j m : ℕ) (z : ℝ) : HasDerivAt (pl j m) (dpl j m z) z :=
  HasDerivAt.fun_sum fun i _ => (((((hasDerivAt_id' z).const_mul 2).sub_const 1).fun_pow i).const_mul _).congr_deriv (by ring)
lemma ineq_pos (F : Facts) {j m : ℕ} (hj : j < 3) (hm : m < if j = 2 then 2 else 6) {z : ℝ} (a : glo j m ≤ z) (b : z < ghi j m) : 0 ≤ ineq j m z := by
  have p1 : ∀ j m, Pol (fun z => pl j m z) gn := fun j m => Pol.sum fun i h => by apply Pol.mono'; (· pcalc); norm_num; /-> hj : j✝ < 3;  hm : m✝ < if j✝ = 2 then 2 else 6;  a : glo j✝ m✝ ≤ z;  b : z < ghi j✝ m✝;  i : ℕ;  h : i < gn  ⊢ i ≤ gn -/ omega
  have p2 : ∀ j m, Pol (fun z => dpl j m z) (gn - 1) := fun j m => Pol.sum fun i h => by apply Pol.mono'; (· pcalc); norm_num; /-> hj : j✝ < 3;  hm : m✝ < if j✝ = 2 then 2 else 6;  a : glo j✝ m✝ ≤ z;  b : z < ghi j✝ m✝;  i : ℕ;  h : i < gn  ⊢ i ≤ gn - 1 + 1 -/ omega
  have g0 := F.order0
  --> g0 : 0 < gn
  refine Pol.pos (f := fun z => ineq j m z) (a := 2 * gn + 4) (N := 2 * gn + 4) (n := 512) ?_ (by omega) (a.trans_lt b) (by omega) (fun c hc => ?_) a b
  --> ⊢ Pol (fun z => ineq j m z) (2 * gn + 4)
  · clear hm; simp only [ineq, ground, ric]; split_ifs <;> (apply Pol.mono'; (· pcalc); omega)
  --> c : ℕ;  hc : c < 512
  --> ⊢ ∑ i ∈ range (2 * gn + 4), |dct (2 * gn + 4 + 1) (fun b => ineq j m (glo j m + (ghi j m - glo j m) * (↑c + cn (2 * gn + 4 + 1) b) / ↑512)) (i + 1)| ≤ dct (2 * gn + 4 + 1) (fun b => ineq j m (glo j m + (ghi j m - glo j m) * (↑c + cn (2 * gn + 4 + 1) b) / ↑512)) 0
  · simpa only [margin, gcos, dct, ang_eq, cn_eq, sub_nonneg, Nat.cast_ofNat] using F.margins j hj m hm c hc

def zr (l r : ℝ) : ℝ := r / l * ci (1 + r / l)
section
variable {l r : ℝ} (hl : 0 < l) (hr : 0 ≤ r)
include hl hr
lemma zr_eq : zr l r = r / (l + r) := by rw [zr, ci_eq (le_add_of_nonneg_right (by positivity))]; /-> ⊢ r / l * (1 + r / l)⁻¹ = r / (l + r) -/ field_simp
lemma zr_mem : 0 ≤ zr l r ∧ zr l r < 1 := by rw [zr_eq hl hr]; /-> ⊢ 0 ≤ r / (l + r) ∧ r / (l + r) < 1 -/ exact ⟨by positivity, (div_lt_one (by positivity)).2 (by linarith)⟩
lemma zr_deriv : HasDerivAt (zr l) (l / (l + r) ^ 2) r := by
  have h : 1 ≤ 1 + r / l := le_add_of_nonneg_right (by positivity)
  have d := (hasDerivAt_id' r).div_const l
  --> d : HasDerivAt (fun x => x / l) (1 / l) r
  exact (d.fun_mul (ci_deriv (d.const_add 1) h)).congr_deriv (by rw [ci_eq h]; field_simp; /-> ⊢ l + r + -r = l -/ ring)
lemma zr_le {c : ℝ} (h : c < 1) : (r ≤ l * c / (1 - c) → zr l r ≤ c) ∧ (l * c / (1 - c) ≤ r → c ≤ zr l r) := by
  have := sub_pos.2 h; have : 0 < l + r := by positivity
  simp only [zr_eq hl hr, le_div_iff₀, div_le_iff₀, *]; /-> ⊢ (r * (1 - c) ≤ l * c → r ≤ c * (l + r)) ∧ (l * c ≤ r * (1 - c) → c * (l + r) ≤ r) -/ constructor <;> intro <;> linarith
end
lemma ric_at {j m : ℕ} {s d0 d1 wm w0 w1 r : ℝ} (hl : 0 < gq j 1) (hr : 0 ≤ r) (hd : d0 + d1 * zr (gq j 1) r ≠ 0)
    (h : 0 ≤ ric j m s d0 d1 wm w0 (zr (gq j 1) r) * (1 - zr (gq j 1) r) + w1 * (gq j 1 * zr (gq j 1) r * (d0 + d1 * zr (gq j 1) r)) ^ 2)
    {y : ℝ → ℝ} (hy : y = fun r => pl j m (zr (gq j 1) r) / (d0 + d1 * zr (gq j 1) r)) {W : ℝ} (hW : wm * r + w0 * r ^ 2 + w1 * r ^ 3 ≤ W) :
    ∃ d, HasDerivAt y d r ∧ 0 ≤ gk j * (r ^ 2 * d + 2 * r * y r - r ^ 2 * (2 * s * y r + y r ^ 2)) + W := by
  subst hy
  --> ⊢ ∃ d, HasDerivAt (fun r => pl j m (zr (gq j 1) r) / (d0 + d1 * zr (gq j 1) r)) d r ∧ 0 ≤ gk j * (r ^ 2 * d + 2 * r * (fun r => pl j m (zr (gq j 1) r) / (d0 + d1 * zr (gq j 1) r)) r - r ^ 2 * (2 * s * (fun r => pl j m (zr (gq j 1) r) / (d0 + d1 * zr (gq j 1) r)) r + (fun r => pl j m (zr (gq j 1) r) / (d0 + d1 * zr (gq j 1) r)) r ^ 2)) + W
  have z := zr_deriv hl hr
  --> z : HasDerivAt (zr (gq j 1)) (gq j 1 / (gq j 1 + r) ^ 2) r
  refine ⟨_, ((pl_deriv j m _).comp r z).fun_div ((z.const_mul d1).const_add d0) hd, ?_⟩
  --> ⊢ 0 ≤ gk j * (r ^ 2 * ((dpl j m (zr (gq j 1) r) * (gq j 1 / (gq j 1 + r) ^ 2) * (d0 + d1 * zr (gq j 1) r) - (pl j m ∘ zr (gq j 1)) r * (d1 * (gq j 1 / (gq j 1 + r) ^ 2))) / (d0 + d1 * zr (gq j 1) r) ^ 2) + … - …) + W
  grw [← hW]
  --> ⊢ 0 ≤ … + (wm * r + w0 * r ^ 2 + w1 * r ^ 3)
  refine (mul_nonneg h (b := r * ((gq j 1 + r) / gq j 1 / (d0 + d1 * zr (gq j 1) r)) ^ 2) (by positivity)).trans (le_of_eq ?_)
  --> ⊢ (ric j m s d0 d1 wm w0 (zr (gq j 1) r) * (1 - zr (gq j 1) r) + w1 * (gq j 1 * zr (gq j 1) r * (d0 + d1 * zr (gq j 1) r)) ^ 2) * (r * ((gq j 1 + r) / gq j 1 / (d0 + d1 * zr (gq j 1) r)) ^ 2) = …
  simp only [ric, Function.comp_apply]
  generalize d0 + d1 * zr (gq j 1) r = d at hd; generalize pl j m _ = n; generalize dpl j m _ = n'
  --> d : ℝ;  hd : d ≠ 0;  n n' : ℝ  ⊢ (long)
  rw [zr_eq hl hr]; field_simp; ring
lemma ground_at {j : ℕ} {wm w0 w1 r W : ℝ} (hl : 0 < gq j 1) (hr : 0 ≤ r) (h : 0 ≤ ground j wm w0 w1 (zr (gq j 1) r))
    (hW : wm * r + (w0 - gq j 0) * r ^ 2 + w1 * r ^ 3 ≤ W) : ∃ d, HasDerivAt (fun r => pl j 0 (zr (gq j 1) r)) d r ∧
    0 ≤ gk j * (r ^ 2 * d + 2 * r * pl j 0 (zr (gq j 1) r) - r ^ 2 * (2 * 0 * pl j 0 (zr (gq j 1) r) + pl j 0 (zr (gq j 1) r) ^ 2)) + W :=
  ric_at (m := 0) (d0 := 1) (d1 := 0) (y := fun r => pl j 0 (zr (gq j 1) r)) hl hr (by simp) (by simpa [ground] using h) (by simp) hW
lemma gap_of (F : Facts) {j : ℕ} (hj : j < 2) {W : ℝ → ℝ} (cW : Continuous W) (h : Ric (gk j) (fun _ => 0) W (Set.Ici 0) fun r => pl j 0 (zr (gq j 1) r)) :
    Gap1 (gk j) W gam (gq j 5) := by
  obtain ⟨k0, l0, c0, c1⟩ := F.radial j (by omega)
  --> k0 : 0 ≤ gk j;  l0 : 0 < gq j 1;  c0 : 0 < gq j 2;  c1 : gq j 2 < 1
  obtain ⟨p1, p2, -, ha, hb⟩ := F.nodal j hj
  --> p1 : gq j 2 < gq j 3;  p2 : gq j 4 < gq j 2;  ha : 0 ≤ gq j 6;  hb : 0 ≤ gq j 7
  have P := fun m (h : m < 6) z => @ineq_pos F j m (by omega) (by simpa [hj.ne]) z
  --> P : ∀ m < 6, ∀ (z : ℝ), glo j m ≤ z → z < ghi j m → 0 ≤ ineq j m z
  simp only [ineq, hj.ne, if_false, glo, ghi] at P
  have r0 : 0 ≤ gq j 1 * gq j 2 / (1 - gq j 2) := by have := sub_pos.2 c1; /-> this : 0 < 1 - gq j 2 -/ positivity
  refine gap1 (y1 := fun r => pl j 1 (zr (gq j 1) r) / (-gq j 3 + 1 * zr (gq j 1) r)) (y2 := fun r => pl j 2 (zr (gq j 1) r) / (-gq j 4 + 1 * zr (gq j 1) r))
    k0 F.angular.1 r0 (by unfold pl zr; fun_prop) cW h (fun r ⟨a, b⟩ => ?_) (fun r b => ?_) (fun r b => ?_) ha hb fun r a => ?_
  --> r : ℝ;  x✝ : r ∈ Set.Icc 0 (gq j 1 * gq j 2 / (1 - gq j 2));  a : 0 ≤ r
  --> b : r ≤ gq j 1 * gq j 2 / (1 - gq j 2)
  --> ⊢ ∃ d, HasDerivAt (fun r => pl j 1 (zr (gq j 1) r) / (-gq j 3 + 1 * zr (gq j 1) r)) d r ∧ 0 ≤ gk j * (r ^ 2 * d + 2 * r * (fun r => pl j 1 (zr (gq j 1) r) / (-gq j 3 + 1 * zr (gq j 1) r)) r - r ^ 2 * (2 * pl j 0 (zr (gq j 1) r) * (fun r => pl j 1 (zr (gq j 1) r) / (-gq j 3 + 1 * zr (gq j 1) r)) r + (fun r => pl j 1 (zr (gq j 1) r) / (-gq j 3 + 1 * zr (gq j 1) r)) r ^ 2)) + (fun r => -gam * r ^ 2) r
  · have z := (zr_le l0 a c1).1 b
    --> z : zr (gq j 1) r ≤ gq j 2
    exact ric_at (wm := 0) (w0 := -gam) (w1 := 0) l0 a (by linarith) (add_nonneg (mul_nonneg
      (P 0 (by omega) _ (zr_mem l0 a).1 (by norm_num; linarith)) (sub_pos.2 (zr_mem l0 a).2).le) (by simp)) rfl (by simp)
  --> r : ℝ;  b : r ∈ Set.Ici (gq j 1 * gq j 2 / (1 - gq j 2))
  --> ⊢ ∃ d, HasDerivAt (fun r => pl j 2 (zr (gq j 1) r) / (-gq j 4 + 1 * zr (gq j 1) r)) d r ∧ 0 ≤ gk j * (r ^ 2 * d + 2 * r * (fun r => pl j 2 (zr (gq j 1) r) / (-gq j 4 + 1 * zr (gq j 1) r)) r - r ^ 2 * (2 * pl j 0 (zr (gq j 1) r) * (fun r => pl j 2 (zr (gq j 1) r) / (-gq j 4 + 1 * zr (gq j 1) r)) r + (fun r => pl j 2 (zr (gq j 1) r) / (-gq j 4 + 1 * zr (gq j 1) r)) r ^ 2)) + (fun r => -gam * r ^ 2) r
  · have a := r0.trans b; have z := (zr_le l0 a c1).2 b
    --> a : 0 ≤ r;  z : gq j 2 ≤ zr (gq j 1) r
    exact ric_at (wm := 0) (w0 := -gam) (w1 := 0) l0 a (by linarith) (add_nonneg (mul_nonneg
      (P 1 (by omega) _ z (zr_mem l0 a).2) (sub_pos.2 (zr_mem l0 a).2).le) (by simp)) rfl (by simp)
  --> r : ℝ;  b : gq j 1 * gq j 2 / (1 - gq j 2) ≤ r
  --> ⊢ pl j 2 (zr (gq j 1) r) / (-gq j 4 + 1 * zr (gq j 1) r) ≤ 0
  · have a := r0.trans b; have z := (zr_le l0 a c1).2 b
    --> a : 0 ≤ r;  z : gq j 2 ≤ zr (gq j 1) r
    exact div_nonpos_of_nonpos_of_nonneg (by simpa using P 2 (by omega) _ z (zr_mem l0 a).2) (by linarith)
  --> r : ℝ;  a : 0 ≤ r
  --> ⊢ 3 * gq j 6 + 4 * gq j 7 * r - 2 * pl j 0 (zr (gq j 1) r) * r * (gq j 6 + gq j 7 * r) ≤ gq j 5 - r ^ 2
  · refine sub_nonneg.1 ((mul_nonneg (P 3 (by omega) _ (zr_mem l0 a).1 (zr_mem l0 a).2) (sq_nonneg ((gq j 1 + r) / gq j 1))).trans (le_of_eq ?_))
    simp only [Nat.reduceEqDiff, reduceIte]; generalize pl j 0 _ = n
    --> n : ℝ
    --> ⊢ ((gq j 5 - 3 * gq j 6) * (1 - zr (gq j 1) r) ^ 2 - (gq j 1 * zr (gq j 1) r) ^ 2 - 4 * gq j 7 * (gq j 1 * zr (gq j 1) r) * (1 - zr (gq j 1) r) + 2 * n * (gq j 1 * zr (gq j 1) r) * (gq j 6 * (1 - zr (gq j 1) r) + gq j 7 * (gq j 1 * zr (gq j 1) r))) * ((gq j 1 + r) / gq j 1) ^ 2 = gq j 5 - r ^ 2 - (3 * gq j 6 + 4 * gq j 7 * r - 2 * n * r * (gq j 6 + gq j 7 * r))
    rw [zr_eq l0 a]; field_simp; /-> ⊢ (gq j 5 - 3 * gq j 6) * (gq j 1 + r - r) ^ 2 - r ^ 2 * gq j 1 ^ 2 - r * gq j 1 * (gq j 1 + r - r) * 4 * gq j 7 + r * gq j 1 * 2 * n * (gq j 6 * (gq j 1 + r - r) + r * gq j 1 * gq j 7) = gq j 1 ^ 2 * (gq j 5 - r ^ 2 - (3 * gq j 6 + r * 4 * gq j 7 - r * 2 * n * (gq j 6 + r * gq j 7))) -/ ring

lemma gapCert (F : Facts) (hs : 0 ≤ sig) : GapCert kp kt sig kap rho gam := by
  obtain ⟨a0, a1, a2, a3⟩ := F.angular
  --> a0 : 0 ≤ gam;  a1 : 0 ≤ gp 2;  a2 : 0 ≤ gp 3;  a3 : gam ≤ 1.9 * (gk 0 / gq 0 5 + gk 1 / gq 1 5)
  obtain ⟨k0, l0, -⟩ := F.radial 0 (by omega); obtain ⟨k1, l1, -⟩ := F.radial 1 (by omega); obtain ⟨k2, l2, -⟩ := F.radial 2 (by omega)
  --> k0 : 0 ≤ gk 0;  l0 : 0 < gq 0 1;  k1 : 0 ≤ gk 1;  l1 : 0 < gq 1 1;  k2 : 0 ≤ gk 2;  l2 : 0 < gq 2 1
  have P := @ineq_pos F
  --> P : ∀ {j m : ℕ}, j < 3 → (m < if j = 2 then 2 else 6) → ∀ {z : ℝ}, glo j m ≤ z → z < ghi j m → 0 ≤ ineq j m z
  refine ⟨gp 0, gk 2, gk 0, gk 1, gq 0 5, gq 1 5, gq 0 0, gq 1 0, gq 2 0, gp 2, gp 3, hs, a0, k2, k0, k1, (F.nodal 0 (by omega)).2.2.1,
    (F.nodal 1 (by omega)).2.2.1, a1, a2, by simp [gk], by simp [gk], a3, le_rfl, gap_of F (by omega) (by fun_prop) fun r h => ?_,
    gap_of F (by omega) (by fun_prop) fun r h => ?_, Ric.pos (y := fun r => pl 2 0 (zr (gq 2 1) r)) (fun r h => ?_) k2 (by fun_prop)⟩
  --> r : ℝ;  h : r ∈ Set.Ici 0
  --> ⊢ ∃ d, HasDerivAt (fun r => pl 0 0 (zr (gq 0 1) r)) d r ∧ 0 ≤ gk 0 * (r ^ 2 * d + 2 * r * (fun r => pl 0 0 (zr (gq 0 1) r)) r - r ^ 2 * (2 * (fun x => 0) r * (fun r => pl 0 0 (zr (gq 0 1) r)) r + (fun r => pl 0 0 (zr (gq 0 1) r)) r ^ 2)) + (r ^ 2 * (sig / 2 * r - gq 0 0) - kap * r)
  · exact ground_at (wm := -kap) (w0 := 0) (w1 := sig / 2) l0 h (@P 0 4 (by omega) (by simp) _ (zr_mem l0 h).1 (zr_mem l0 h).2) (by linarith)
  --> r : ℝ;  h : r ∈ Set.Ici 0
  --> ⊢ ∃ d, HasDerivAt (fun r => pl 1 0 (zr (gq 1 1) r)) d r ∧ 0 ≤ gk 1 * (r ^ 2 * d + 2 * r * (fun r => pl 1 0 (zr (gq 1 1) r)) r - r ^ 2 * (2 * (fun x => 0) r * (fun r => pl 1 0 (zr (gq 1 1) r)) r + (fun r => pl 1 0 (zr (gq 1 1) r)) r ^ 2)) + r ^ 2 * (sig * r + min (gp 2 * r) (gp 3) - gq 1 0)
  · rcases min_choice (gp 2 * r) (gp 3) with e | e <;> simp only [e]
    --> e : min (gp 2 * r) (gp 3) = gp 2 * r
    --> ⊢ ∃ d, … ∧ 0 ≤ gk 1 * (r ^ 2 * d + 2 * r * pl 1 0 (zr (gq 1 1) r) - r ^ 2 * (2 * 0 * pl 1 0 (zr (gq 1 1) r) + pl 1 0 (zr (gq 1 1) r) ^ 2)) + r ^ 2 * (sig * r + gp 2 * r - gq 1 0)
    · exact ground_at (wm := 0) (w0 := 0) (w1 := sig + gp 2) l1 h (@P 1 4 (by omega) (by simp) _ (zr_mem l1 h).1 (zr_mem l1 h).2) (by linarith)
    --> e : min (gp 2 * r) (gp 3) = gp 3
    --> ⊢ ∃ d, … ∧ 0 ≤ gk 1 * (r ^ 2 * d + 2 * r * pl 1 0 (zr (gq 1 1) r) - r ^ 2 * (2 * 0 * pl 1 0 (zr (gq 1 1) r) + pl 1 0 (zr (gq 1 1) r) ^ 2)) + r ^ 2 * (sig * r + gp 3 - gq 1 0)
    · exact ground_at (wm := 0) (w0 := gp 3) (w1 := sig) l1 h (@P 1 5 (by omega) (by simp) _ (zr_mem l1 h).1 (zr_mem l1 h).2) (by linarith)
  --> r : ℝ;  h : r ∈ Set.Ici 0
  --> ⊢ ∃ d, HasDerivAt (fun r => pl 2 0 (zr (gq 2 1) r)) d r ∧ 0 ≤ gk 2 * (r ^ 2 * d + 2 * r * (fun r => pl 2 0 (zr (gq 2 1) r)) r - r ^ 2 * (2 * (fun x => 0) r * (fun r => pl 2 0 (zr (gq 2 1) r)) r + (fun r => pl 2 0 (zr (gq 2 1) r)) r ^ 2)) + (r ^ 2 * (-min (gp 2 / 2 * r) (gp 3) - gq 2 0) - kap * r)
  rcases le_total (zr (gq 2 1) r) (gq 2 2) with z | z
  --> z : zr (gq 2 1) r ≤ gq 2 2
  · exact ground_at (wm := -kap) (w0 := 0) (w1 := -gp 2 / 2) l2 h (@P 2 0 (by omega) (by simp) _ (zr_mem l2 h).1 (by norm_num [ghi]; /-> ⊢ zr (gq 2 1) r < gq 2 2 + 1 / 1000000000 -/ linarith))
      (by linear_combination r ^ 2 * min_le_left (gp 2 / 2 * r) (gp 3))
  --> z : gq 2 2 ≤ zr (gq 2 1) r
  · exact ric_at (m := 0) (d0 := 1) (d1 := 0) (wm := -kap) (w0 := -gp 3 - gq 2 0) (w1 := 0) l2 h (by simp) (add_nonneg (mul_nonneg
      (@P 2 1 (by omega) (by simp) _ z (zr_mem l2 h).2) (sub_pos.2 (zr_mem l2 h).2).le) (by simp)) (by simp)
      (by linear_combination r ^ 2 * min_le_right (gp 2 / 2 * r) (gp 3))
end Y
end

/-! Twelve patches cover the space of triangles. Functions that match on their faces glue to Lipschitz functions. -/
noncomputable section
namespace Y
open MeasureTheory Set Filter Topology
open scoped ENNReal

abbrev S3 := Equiv.Perm (Fin 3)
abbrev Pt := S3 × Fin 2
def oo (P : Pt) : ℝ := (P.2 : ℕ)
structure Par where
  k : V3
  (Rm Hm km : ℝ)
  Rm0 : 0 < Rm
  km0 : 0 < km
  kmin : ∀ i, km ≤ k i
  one : ∀ s : S3, 1 ≤ k (s 1) + k (s 2)
  top : ∀ s : S3, k (s 0) + k (s 1) + 4 * k (s 2) ≤ Hm
variable (p : Par)
lemma Par.geo (P : Pt) : Geo (pm P.1 p.k) (oo P) :=
  ⟨by obtain ⟨s, o⟩ := P; fin_cases o <;> simp [oo], fun i => p.km0.trans_le (p.kmin _), p.one _⟩
def Ph0 (R : ℝ) (k : V3) (o z t v : ℝ) : V3 :=
  ![R ^ 2 * z ^ 2 * iH k o t v * t ^ 2, R ^ 2 * z ^ 2 * iH k o t v, R ^ 2 * z ^ 2 * iH k o t v * CC o t v]
def Ph (P : Pt) (z t v : ℝ) : V3 := pm P.1.symm (Ph0 p.Rm (pm P.1 p.k) (oo P) z t v)
@[fun_prop] lemma Ph0_cont (R : ℝ) (k : V3) (o : ℝ) : Continuous fun q : ℝ × ℝ × ℝ => Ph0 R k o q.1 q.2.1 q.2.2 := by unfold Ph0; /-> ⊢ Continuous fun q => ![R ^ 2 * q.1 ^ 2 * iH k o q.2.1 q.2.2 * q.2.1 ^ 2, R ^ 2 * q.1 ^ 2 * iH k o q.2.1 q.2.2, R ^ 2 * q.1 ^ 2 * iH k o q.2.1 q.2.2 * CC o q.2.1 q.2.2] -/ fun_prop
@[fun_prop] lemma Ph_cont (P : Pt) : Continuous fun q : ℝ × ℝ × ℝ => Ph p P q.1 q.2.1 q.2.2 := by unfold Ph; /-> ⊢ Continuous fun q => (pm (Equiv.symm P.1)) (Ph0 p.Rm ((pm P.1) p.k) (oo P) q.1 q.2.1 q.2.2) -/ fun_prop
lemma pm_pm (s : S3) (G : V3) : pm s (pm s.symm G) = G := by ext; /-> x✝ : Fin 3  ⊢ (pm s) ((pm (Equiv.symm s)) G) x✝ = G x✝ -/ simp
lemma pm_pm' (s : S3) (G : V3) : pm s.symm (pm s G) = G := by ext; simp
section
variable {k : V3} {o R z t v : ℝ}
lemma Geo.nW (g : Geo k o) (ht : t ∈ OO) (v : ℝ) : 0 < nW k o t v := by
  have := ht.1; have := one_pos.trans_le (g.J (oi ht)).1; have := ci_pos (HH k o t v); unfold Y.nW iH; /-> this✝¹ : 0 < t;  this✝ : 0 < 1 + o * t;  this : 0 < ci (HH k o t v)  ⊢ 0 < (1 + o * t) * t ^ 2 * ci (HH k o t v) ^ 3 -/ positivity
lemma Geo.x (g : Geo k o) (ht : t ∈ OO) (hv : v ∈ OO) : -1 < xx o t v ∧ xx o t v < t / 2 := by
  unfold xx; /-> ⊢ -1 < ((2 * o - 1) * v * (1 + o * t) - 1) / 2 ∧ ((2 * o - 1) * v * (1 + o * t) - 1) / 2 < t / 2 -/ rcases g.ho with rfl | rfl <;> constructor <;> nlinarith [ht.1, hv.1, hv.2]
lemma Ph0_eq (R : ℝ) (k : V3) (o z t v : ℝ) : Ph0 R k o z t v = ![(R * z * √(iH k o t v) * t) ^ 2, (R * z * √(iH k o t v)) ^ 2,
    (R * z * √(iH k o t v) * t) ^ 2 + (R * z * √(iH k o t v)) ^ 2 - 2 * (R * z * √(iH k o t v) * t) * (R * z * √(iH k o t v)) * xx o t v] := by
  have : √(iH k o t v) ^ 2 = iH k o t v := Real.sq_sqrt (ci_pos _).le
  generalize √(iH k o t v) = h at *
  --> h : ℝ;  this : h ^ 2 = iH k o t v
  --> ⊢ Ph0 R k o z t v = ![(R * z * h * t) ^ 2, (R * z * h) ^ 2, (R * z * h * t) ^ 2 + (R * z * h) ^ 2 - 2 * (R * z * h * t) * (R * z * h) * xx o t v]
  simp only [Ph0, ← this, CC, xx, Matrix.vecCons_inj, and_true]; /-> ⊢ R ^ 2 * z ^ 2 * h ^ 2 * t ^ 2 = (R * z * h * t) ^ 2 ∧ R ^ 2 * z ^ 2 * h ^ 2 = (R * z * h) ^ 2 ∧ R ^ 2 * z ^ 2 * h ^ 2 * (1 + t ^ 2 + t - (2 * o - 1) * v * t * (1 + o * t)) = … - 2 * (R * z * h * t) * (R * z * h) * (((2 * o - 1) * v * (1 + o * t) - 1) / 2) -/ refine ⟨?_, ?_, ?_⟩ <;> ring
lemma Geo.cone (g : Geo k o) (hR : 0 < R) (hz : 0 < z) (ht : t ∈ OO) (hv : v ∈ OO) : Ph0 R k o z t v ∈ cone := by
  have h : 0 < R * z * √(iH k o t v) := mul_pos (mul_pos hR hz) (Real.sqrt_pos.2 (ci_pos _))
  rw [Ph0_eq]; generalize R * z * √(iH k o t v) = b at *
  --> b : ℝ;  h : 0 < b  ⊢ ![(b * t) ^ 2, b ^ 2, (b * t) ^ 2 + b ^ 2 - 2 * (b * t) * b * xx o t v] ∈ Y.cone
  have := ht.1
  --> this : 0 < t
  have x : 0 < 1 - xx o t v ^ 2 := by nlinarith [g.x ht hv, ht.2]
  have : 0 < b ^ 4 * t ^ 2 * (1 - xx o t v ^ 2) := by positivity
  constructor <;> simp only [Matrix.cons_val]; positivity; /-> ⊢ ((b * t) ^ 2 + b ^ 2 - ((b * t) ^ 2 + b ^ 2 - 2 * (b * t) * b * xx o t v)) ^ 2 < 4 * (b * t) ^ 2 * b ^ 2 -/ linarith
end

lemma Ph_rad (P : Pt) (z : ℝ) {t v : ℝ} (ht : t ∈ II) (hv : v ∈ II) : ∑ i, p.k i * Ph p P z t v i = p.Rm ^ 2 * z ^ 2 := by
  have H := ((p.geo P).H ht hv).1; have H0 := one_pos.trans_le H
  --> H : 1 ≤ HH ((pm P.1) p.k) (oo P) t v;  H0 : 0 < HH ((pm P.1) p.k) (oo P) t v
  rw [← Equiv.sum_comp P.1, Fin.sum_univ_three]
  --> ⊢ p.k (P.1 0) * Ph p P z t v (P.1 0) + p.k (P.1 1) * Ph p P z t v (P.1 1) + p.k (P.1 2) * Ph p P z t v (P.1 2) = p.Rm ^ 2 * z ^ 2
  simp only [Ph, pm_apply, Equiv.symm_apply_apply, Ph0, Matrix.cons_val, iH, ci_eq H]; field_simp; /-> ⊢ p.Rm ^ 2 * z ^ 2 * (p.k (P.1 0) * t ^ 2 + p.k (P.1 1) + p.k (P.1 2) * CC (oo P) t v) = p.Rm ^ 2 * z ^ 2 * HH ((pm P.1) p.k) (oo P) t v -/ simp only [HH, pm_apply]
def srt : Set V3 := {G | G 0 < G 1 ∧ G 1 < G 2}
lemma srt_meas : MeasurableSet srt := (measurableSet_lt (measurable_pi_apply 0) (measurable_pi_apply 1)).inter
  (measurableSet_lt (measurable_pi_apply 1) (measurable_pi_apply 2))
abbrev nuP : Measure (ℝ × ℝ × ℝ) := volume.restrict (Ioi 0 ×ˢ OO ×ˢ OO)
lemma lrot {a b c : Measure ℝ} [SFinite a] [SFinite b] [SFinite c] (F : ℝ → ℝ → ℝ → ℝ≥0∞)
    (h : Measurable fun p : ℝ × ℝ × ℝ => F p.1 p.2.1 p.2.2) :
    ∫⁻ x, ∫⁻ y, ∫⁻ z, F x y z ∂c ∂b ∂a = ∫⁻ y, ∫⁻ z, ∫⁻ x, F x y z ∂a ∂c ∂b := by
  rw [← lint3 h, lintegral_prod_symm _ h.aemeasurable]; /-> ⊢ ∫⁻ (y : ℝ × ℝ), ∫⁻ (x : ℝ), F (x, y).1 (x, y).2.1 (x, y).2.2 ∂a ∂b.prod c = … -/ exact lintegral_prod _ h.lintegral_prod_left'.aemeasurable
lemma sector {k : V3} {R : ℝ} (hR : 0 < R) {F : V3 → ℝ≥0∞} (hF : Measurable F) : ∫⁻ G, srt.indicator F G ∂mu =
    ∑ o : Fin 2, ∫⁻ q, .ofReal (4 * R ^ 6 * q.1 ^ 5 * nW k (o : ℕ) q.2.1 q.2.2) * F (Ph0 R k (o : ℕ) q.1 q.2.1 q.2.2) ∂nuP := by
  have hm := hF.indicator srt_meas
  --> hm : Measurable (srt.indicator F)
  let K := fun t x : ℝ => ∫⁻ l in Ioi 0, .ofReal (8 * l ^ 5 * t ^ 2) * srt.indicator F ![(l * t) ^ 2, l ^ 2, (l * t) ^ 2 + l ^ 2 - 2 * (l * t) * l * x]
  have mem : ∀ l t x : ℝ, 0 < l → 0 < t → (![(l * t) ^ 2, l ^ 2, (l * t) ^ 2 + l ^ 2 - 2 * (l * t) * l * x] ∈ srt ↔ t < 1 ∧ x < t / 2) := fun l t x a b => by
    --> l t x : ℝ;  a : 0 < l;  b : 0 < t
    --> ⊢ ![(l * t) ^ 2, l ^ 2, (l * t) ^ 2 + l ^ 2 - 2 * (l * t) * l * x] ∈ srt ↔ t < 1 ∧ x < t / 2
    have : 0 < l ^ 2 * t := by positivity
    have : 0 < l ^ 2 * (1 + t) := by positivity
    refine and_congr ?_ ?_ <;> simp only [Matrix.cons_val] <;> constructor <;> intro _ <;> nlinarith
  have K0 : ∀ t x, 0 < t → ¬ (t < 1 ∧ x < t / 2) → K t x = 0 := fun t x a b =>
    setLIntegral_eq_zero measurableSet_Ioi fun l hl => by simp only [indicator_of_notMem (mt (mem l t x hl a).1 b), mul_zero, Pi.zero_apply]
  have cut : ∀ (s t : Set ℝ) (f : ℝ → ℝ≥0∞), MeasurableSet s → MeasurableSet t → t ⊆ s → (∀ x ∈ s, x ∉ t → f x = 0) → ∫⁻ x in s, f x = ∫⁻ x in t, f x :=
    fun s t f a b c d => by
      --> s t : Set ℝ;  f : ℝ → ℝ≥0∞;  a : MeasurableSet s;  b : MeasurableSet t;  c : t ⊆ s
      --> d : ∀ x ∈ s, x ∉ t → f x = 0  ⊢ ∫⁻ (x : ℝ) in s, f x = ∫⁻ (x : ℝ) in t, f x
      rw [← lintegral_inter_add_diff f s b, inter_eq_right.2 c, setLIntegral_eq_zero (a.diff b) fun x hx => d x hx.1 hx.2, add_zero]
  have h1 : ∫⁻ G, srt.indicator F G ∂mu = ∫⁻ t in Ioi 0, ∫⁻ x in Ioo (-1) 1, K t x := by
    simp only [K]
    --> ⊢ ∫⁻ (G : V3), srt.indicator F G ∂mu = ∫⁻ (t : ℝ) in Ioi 0, ∫⁻ (x : ℝ) in Ioo (-1) 1, ∫⁻ (l : ℝ) in Ioi 0, ENNReal.ofReal (8 * l ^ 5 * t ^ 2) * srt.indicator F ![(l * t) ^ 2, l ^ 2, (l * t) ^ 2 + l ^ 2 - 2 * (l * t) * l * x]
    rw [mu_chart hm, lrot _ (by fun_prop)]; symm
    --> ⊢ … = ∫⁻ (y : ℝ) in Ioi 0, ∫⁻ (z : ℝ) in Ioo (-1) 1, ∫⁻ (x : ℝ) in Ioi 0, ENNReal.ofReal (8 * x ^ 2 * y ^ 2) * srt.indicator F ![x ^ 2, y ^ 2, x ^ 2 + y ^ 2 - 2 * x * y * z] ∂volume ∂volume ∂volume
    rw [lrot _ (by fun_prop), lrot _ (by fun_prop)]
    --> ⊢ ∫⁻ (y : ℝ) in Ioi 0, ∫⁻ (z : ℝ) in Ioi 0, ∫⁻ (x : ℝ) in Ioo (-1) 1, ENNReal.ofReal (8 * y ^ 5 * z ^ 2) * srt.indicator F ![(y * z) ^ 2, y ^ 2, (y * z) ^ 2 + y ^ 2 - 2 * (y * z) * y * x] ∂volume ∂volume ∂volume = …
    refine setLIntegral_congr_fun measurableSet_Ioi fun l (hl : 0 < l) => ?_
    --> l : ℝ;  hl : 0 < l
    --> ⊢ ∫⁻ (z : ℝ) in Ioi 0, ∫⁻ (x : ℝ) in Ioo (-1) 1, ENNReal.ofReal (8 * l ^ 5 * z ^ 2) * srt.indicator F ![(l * z) ^ 2, l ^ 2, (l * z) ^ 2 + l ^ 2 - 2 * (l * z) * l * x] ∂volume ∂volume = ∫⁻ (z : ℝ) in Ioo (-1) 1, ∫⁻ (x : ℝ) in Ioi 0, ENNReal.ofReal (8 * x ^ 2 * l ^ 2) * srt.indicator F ![x ^ 2, l ^ 2, x ^ 2 + l ^ 2 - 2 * x * l * z] ∂volume ∂volume
    rw [lintegral_lintegral_swap (by fun_prop)]
    --> ⊢ ∫⁻ (y : ℝ) in Ioo (-1) 1, ∫⁻ (x : ℝ) in Ioi 0, ENNReal.ofReal (8 * l ^ 5 * x ^ 2) * srt.indicator F ![(l * x) ^ 2, l ^ 2, (l * x) ^ 2 + l ^ 2 - 2 * (l * x) * l * y] ∂volume ∂volume = …
    refine lintegral_congr fun x => Eq.symm ?_
    --> x : ℝ
    --> ⊢ ∫⁻ (x_1 : ℝ) in Ioi 0, ENNReal.ofReal (8 * x_1 ^ 2 * l ^ 2) * srt.indicator F ![x_1 ^ 2, l ^ 2, x_1 ^ 2 + l ^ 2 - 2 * x_1 * l * x] ∂volume = ∫⁻ (x_1 : ℝ) in Ioi 0, ENNReal.ofReal (8 * l ^ 5 * x_1 ^ 2) * srt.indicator F ![(l * x_1) ^ 2, l ^ 2, (l * x_1) ^ 2 + l ^ 2 - 2 * (l * x_1) * l * x] ∂volume
    rw [subst_aff (s := Ioi 0) (t := Ioi 0) measurableSet_Ioi 0 hl.ne' (by simp [hl])]
    --> ⊢ ∫⁻ (x_1 : ℝ) in Ioi 0, ENNReal.ofReal |l| * (ENNReal.ofReal (8 * (0 + l * x_1) ^ 2 * l ^ 2) * srt.indicator F ![(0 + l * x_1) ^ 2, l ^ 2, (0 + l * x_1) ^ 2 + l ^ 2 - 2 * (0 + l * x_1) * l * x]) = …
    refine lintegral_congr fun t => ?_
    --> t : ℝ
    --> ⊢ ENNReal.ofReal |l| * (ENNReal.ofReal (8 * (0 + l * t) ^ 2 * l ^ 2) * srt.indicator F ![(0 + l * t) ^ 2, l ^ 2, (0 + l * t) ^ 2 + l ^ 2 - 2 * (0 + l * t) * l * x]) = ENNReal.ofReal (8 * l ^ 5 * t ^ 2) * srt.indicator F ![(l * t) ^ 2, l ^ 2, (l * t) ^ 2 + l ^ 2 - 2 * (l * t) * l * x]
    rw [abs_of_pos hl, omul hl.le, zero_add]; congr 2; /-> ⊢ l * (8 * (l * t) ^ 2 * l ^ 2) = 8 * l ^ 5 * t ^ 2 -/ ring
  have h2 : ∀ o : ℝ, o = 0 ∨ o = 1 → ∀ t ∈ OO, ∀ s : Set ℝ, (∀ v, -1 / 2 + (2 * o - 1) * (1 + o * t) / 2 * v ∈ s ↔ v ∈ OO) → s ⊆ Iio (t / 2) →
      ∫⁻ x in s, K t x = ∫⁻ v in OO, ∫⁻ z in Ioi 0, .ofReal (4 * R ^ 6 * z ^ 5 * nW k o t v) * F (Ph0 R k o z t v) := fun o ho t ht s hs lt => by
    --> o : ℝ;  ho : o = 0 ∨ o = 1;  t : ℝ;  ht : t ∈ OO;  s : Set ℝ
    --> hs : ∀ (v : ℝ), -1 / 2 + (2 * o - 1) * (1 + o * t) / 2 * v ∈ s ↔ v ∈ OO;  lt : s ⊆ Iio (t / 2)
    --> ⊢ ∫⁻ (x : ℝ) in s, K t x = ∫⁻ (v : ℝ) in OO, ∫⁻ (z : ℝ) in Ioi 0, ENNReal.ofReal (4 * R ^ 6 * z ^ 5 * nW k o t v) * F (Ph0 R k o z t v)
    have t0 := ht.1
    --> t0 : 0 < t
    have J : 0 < 1 + o * t := by rcases ho with rfl | rfl <;> linarith
    have ab : |(2 * o - 1) * (1 + o * t) / 2| = (1 + o * t) / 2 := by rw [abs_div, abs_mul, abs_of_pos J]; /-> ⊢ |2 * o - 1| * (1 + o * t) / |2| = (1 + o * t) / 2 -/ rcases ho with rfl | rfl <;> norm_num
    rw [subst_aff measurableSet_Ioo _ (abs_pos.1 (by rw [ab]; positivity)) hs]
    --> ⊢ ∫⁻ (x : ℝ) in Ioo 0 1, ENNReal.ofReal |(2 * o - 1) * (1 + o * t) / 2| * K t (-1 / 2 + (2 * o - 1) * (1 + o * t) / 2 * x) = …
    refine setLIntegral_congr_fun measurableSet_Ioo fun v hv => ?_
    --> v : ℝ;  hv : v ∈ Ioo 0 1  ⊢ … * K t (-1 / 2 + (2 * o - 1) * (1 + o * t) / 2 * v) = …
    have x := lt ((hs v).2 hv)
    --> x : -1 / 2 + (2 * o - 1) * (1 + o * t) / 2 * v ∈ Iio (t / 2)
    rw [show -1 / 2 + (2 * o - 1) * (1 + o * t) / 2 * v = xx o t v by unfold xx; ring] at x ⊢
    --> x : xx o t v ∈ Iio (t / 2)  ⊢ … * K t (xx o t v) = …
    have h0 : 0 < √(iH k o t v) := Real.sqrt_pos.2 (ci_pos _)
    have e : √(iH k o t v) ^ 2 = iH k o t v := Real.sq_sqrt (ci_pos _).le
    simp only [K, Ph0_eq]
    --> ⊢ … * ∫⁻ (l : ℝ) in Ioi 0, ENNReal.ofReal (8 * l ^ 5 * t ^ 2) * srt.indicator F ![(l * t) ^ 2, l ^ 2, (l * t) ^ 2 + l ^ 2 - 2 * (l * t) * l * xx o t v] = ∫⁻ (z : ℝ) in Ioi 0, … * F ![(R * z * √(iH k o t v) * t) ^ 2, (R * z * √(iH k o t v)) ^ 2, (R * z * √(iH k o t v) * t) ^ 2 + (R * z * √(iH k o t v)) ^ 2 - 2 * (R * z * √(iH k o t v) * t) * (R * z * √(iH k o t v)) * xx o t v]
    generalize √(iH k o t v) = h at *
    --> h : ℝ;  h0 : 0 < h;  e : h ^ 2 = iH k o t v
    --> ⊢ … = ∫⁻ (z : ℝ) in Ioi 0, … * F ![(R * z * h * t) ^ 2, (R * z * h) ^ 2, (R * z * h * t) ^ 2 + (R * z * h) ^ 2 - 2 * (R * z * h * t) * (R * z * h) * xx o t v]
    rw [subst_aff (s := Ioi 0) (t := Ioi 0) measurableSet_Ioi 0 (mul_pos hR h0).ne' (by simp [mul_pos hR h0]), pull]
    --> ⊢ ∫⁻ (x : ℝ) in Ioi 0, … * (ENNReal.ofReal |R * h| * (ENNReal.ofReal (8 * (0 + R * h * x) ^ 5 * t ^ 2) * srt.indicator F ![((0 + R * h * x) * t) ^ 2, (0 + R * h * x) ^ 2, ((0 + R * h * x) * t) ^ 2 + (0 + R * h * x) ^ 2 - 2 * ((0 + R * h * x) * t) * (0 + R * h * x) * xx o t v])) = …
    refine setLIntegral_congr_fun measurableSet_Ioi fun z (hz : 0 < z) => ?_
    --> z : ℝ;  hz : 0 < z
    --> ⊢ … * (ENNReal.ofReal |R * h| * (ENNReal.ofReal (8 * (0 + R * h * z) ^ 5 * t ^ 2) * srt.indicator F ![((0 + R * h * z) * t) ^ 2, (0 + R * h * z) ^ 2, ((0 + R * h * z) * t) ^ 2 + (0 + R * h * z) ^ 2 - 2 * ((0 + R * h * z) * t) * (0 + R * h * z) * xx o t v])) = …
    rw [indicator_of_mem ((mem _ _ _ (by positivity) t0).2 ⟨ht.2, x⟩), ab, abs_of_pos (by positivity), omul (by positivity), omul (by positivity),
      zero_add, mul_right_comm R h z, nW, ← e]
    --> ⊢ ENNReal.ofReal ((1 + o * t) / 2 * (R * h) * (8 * (R * z * h) ^ 5 * t ^ 2)) * … = ENNReal.ofReal (4 * R ^ 6 * z ^ 5 * ((1 + o * t) * t ^ 2 * (h ^ 2) ^ 3)) * F ![(R * z * h * t) ^ 2, (R * z * h) ^ 2, (R * z * h * t) ^ 2 + (R * z * h) ^ 2 - 2 * (R * z * h * t) * (R * z * h) * xx o t v]
    congr 2; /-> ⊢ (1 + o * t) / 2 * (R * h) * (8 * (R * z * h) ^ 5 * t ^ 2) = 4 * R ^ 6 * z ^ 5 * ((1 + o * t) * t ^ 2 * (h ^ 2) ^ 3) -/ ring
  have cm : ∀ o : ℝ, Measurable fun q : ℝ × ℝ × ℝ => ENNReal.ofReal (4 * R ^ 6 * q.1 ^ 5 * nW k o q.2.1 q.2.2) * F (Ph0 R k o q.1 q.2.1 q.2.2) := fun o =>
    (Continuous.measurable (by fun_prop)).ennreal_ofReal.mul (hF.comp (Ph0_cont ..).measurable)
  simp only [nuP, Measure.volume_eq_prod, ← Measure.prod_restrict, lintegral_prod_symm _ (cm _).aemeasurable, lintegral_prod _ (cm _).lintegral_prod_left'.aemeasurable]
  --> ⊢ ∫⁻ (G : V3), srt.indicator F G ∂mu = ∑ x, ∫⁻ (x_1 : ℝ) in OO, ∫⁻ (y : ℝ) in OO, ∫⁻ (x_2 : ℝ) in Ioi 0, ENNReal.ofReal (4 * R ^ 6 * x_2 ^ 5 * nW k (↑↑x) x_1 y) * F (Ph0 R k (↑↑x) x_2 x_1 y) ∂volume ∂volume ∂volume
  rw [h1, cut _ OO _ measurableSet_Ioi measurableSet_Ioo Ioo_subset_Ioi_self fun t a b => by simp [K0 t _ a fun c => b ⟨a, c.1⟩],
    ← lintegral_finset_sum _ fun (o : Fin 2) _ => by exact (cm (o : ℕ)).lintegral_prod_left'.lintegral_prod_right']
  --> ⊢ ∫⁻ (x : ℝ) in OO, ∫⁻ (x_1 : ℝ) in Ioo (-1) 1, K x x_1 = ∫⁻ (a : ℝ) in OO, ∑ b, ∫⁻ (y : ℝ) in OO, ∫⁻ (x : ℝ) in Ioi 0, ENNReal.ofReal (4 * R ^ 6 * x ^ 5 * nW k (↑↑b) a y) * F (Ph0 R k (↑↑b) x a y) ∂volume ∂volume ∂volume
  refine setLIntegral_congr_fun measurableSet_Ioo fun t ht => ?_
  --> t : ℝ;  ht : t ∈ OO
  --> ⊢ ∫⁻ (x : ℝ) in Ioo (-1) 1, K t x = ∑ b, ∫⁻ (y : ℝ) in OO, ∫⁻ (x : ℝ) in Ioi 0, ENNReal.ofReal (4 * R ^ 6 * x ^ 5 * nW k (↑↑b) t y) * F (Ph0 R k (↑↑b) x t y) ∂volume ∂volume
  have t0 := ht.1
  --> t0 : 0 < t
  rw [cut _ (Ioo (-1) (t / 2)) _ measurableSet_Ioo measurableSet_Ioo (Ioo_subset_Ioo_right (by linarith [ht.2])) fun x a b => K0 t x t0 fun c => b ⟨a.1, c.2⟩,
    ← Ioo_union_Ico_eq_Ioo (b := -1 / 2) (by norm_num) (by linarith), lintegral_union measurableSet_Ico (disjoint_left.2 fun x a b => a.2.not_ge b.1),
    ← restrict_Ioo_eq_restrict_Ico, Fin.sum_univ_two]
  --> ⊢ (∫⁻ (a : ℝ) in Ioo (-1) (-1 / 2), K t a) + ∫⁻ (a : ℝ) in Ioo (-1 / 2) (t / 2), K t a = ∫⁻ (y : ℝ) in OO, ∫⁻ (x : ℝ) in Ioi 0, ENNReal.ofReal (4 * R ^ 6 * x ^ 5 * nW k (↑↑0) t y) * F (Ph0 R k (↑↑0) x t y) ∂volume ∂volume + ∫⁻ (y : ℝ) in OO, ∫⁻ (x : ℝ) in Ioi 0, ENNReal.ofReal (4 * R ^ 6 * x ^ 5 * nW k (↑↑1) t y) * F (Ph0 R k (↑↑1) x t y) ∂volume ∂volume
  refine congrArg₂ _ (h2 _ (by simp) t ht _ (fun v => ?_) fun x a => show x < _ by linarith [a.2]) (h2 _ (by simp) t ht _ (fun v => ?_) Ioo_subset_Iio_self) <;>
    simp only [Fin.val_zero, Fin.val_one, Nat.cast_zero, Nat.cast_one] <;> constructor <;> rintro ⟨a, b⟩ <;> constructor <;> nlinarith

def Jp (P : Pt) (q : ℝ × ℝ × ℝ) : ℝ := 4 * p.Rm ^ 6 * q.1 ^ 5 * nW (pm P.1 p.k) (oo P) q.2.1 q.2.2
def mP (P : Pt) : Measure V3 := (nuP.withDensity fun q => .ofReal (Jp p P q)).map fun q => Ph p P q.1 q.2.1 q.2.2
lemma boxP_meas : MeasurableSet (Ioi (0 : ℝ) ×ˢ OO ×ˢ OO) := by unfold OO; /-> ⊢ MeasurableSet (Ioi 0 ×ˢ Ioo 0 1 ×ˢ Ioo 0 1) -/ measurability
lemma trP (P : Pt) : Tr (mP p P) nuP (fun q => Ph p P q.1 q.2.1 q.2.2) (Jp p P) := by
  have m : Measurable (Jp p P) := Continuous.measurable (by unfold Jp; /-> ⊢ Continuous fun q => 4 * p.Rm ^ 6 * q.1 ^ 5 * nW ((pm P.1) p.k) (oo P) q.2.1 q.2.2 -/ fun_prop)
  refine ⟨(Ph_cont p P).measurable, m, (ae_restrict_mem boxP_meas).mono fun q ⟨(a : 0 < q.1), b, _⟩ => ?_, fun F hF => ?_⟩
  --> q : ℝ × ℝ × ℝ;  x✝ : q ∈ Ioi 0 ×ˢ OO ×ˢ OO;  a : 0 < q.1;  b : q.2.1 ∈ OO;  right✝ : q.2.2 ∈ OO
  --> ⊢ 0 < Jp p P q
  · have := p.Rm0; have := (p.geo P).nW b q.2.2; unfold Jp; /-> this✝ : 0 < p.Rm;  this : 0 < nW ((pm P.1) p.k) (oo P) q.2.1 q.2.2  ⊢ 0 < 4 * p.Rm ^ 6 * q.1 ^ 5 * nW ((pm P.1) p.k) (oo P) q.2.1 q.2.2 -/ positivity
  --> F : V3 → ℝ≥0∞;  hF : Measurable F
  --> ⊢ ∫⁻ (a : V3), F a ∂mP p P = ∫⁻ (b : ℝ × ℝ × ℝ), ENNReal.ofReal (Jp p P b) * F (Ph p P b.1 b.2.1 b.2.2) ∂nuP
  rw [mP, lintegral_map hF (Ph_cont p P).measurable]
  --> ⊢ (∫⁻ (a : ℝ × ℝ × ℝ), F (Ph p P a.1 a.2.1 a.2.2) ∂nuP.withDensity fun q => ENNReal.ofReal (Jp p P q)) = …
  exact lintegral_withDensity_eq_lintegral_mul _ m.ennreal_ofReal (hF.comp (Ph_cont p P).measurable)
lemma mu_sum : mu = ∑ P, mP p P := by
  refine Measure.ext_of_lintegral _ fun F hF => ?_
  --> F : V3 → ℝ≥0∞;  hF : Measurable F  ⊢ ∫⁻ (a : V3), F a ∂mu = ∫⁻ (a : V3), F a ∂∑ P, mP p P
  have m : ∀ s : S3, Measurable fun G => F (pm s.symm G) := fun s => hF.comp (pm _).continuous.measurable
  have : ∀ s : S3, ∑ o, ∫⁻ G, F G ∂mP p (s, o) = ∫⁻ G, srt.indicator (fun G => F (pm s.symm G)) (pm s G) ∂mu := fun s => by
    --> s : S3
    --> ⊢ ∑ o, ∫⁻ (G : V3), F G ∂mP p (s, o) = ∫⁻ (G : V3), srt.indicator (fun G => F ((pm (Equiv.symm s)) G)) ((pm s) G) ∂mu
    rw [(pm_mp s).lintegral_comp ((m s).indicator srt_meas), sector (k := pm s p.k) p.Rm0 (m s)]
    --> ⊢ ∑ o, ∫⁻ (G : V3), F G ∂mP p (s, o) = ∑ o, ∫⁻ (q : ℝ × ℝ × ℝ), ENNReal.ofReal (4 * p.Rm ^ 6 * q.1 ^ 5 * nW ((pm s) p.k) (↑↑o) q.2.1 q.2.2) * F ((pm (Equiv.symm s)) (Ph0 p.Rm ((pm s) p.k) (↑↑o) q.1 q.2.1 q.2.2)) ∂nuP
    exact Finset.sum_congr rfl fun o _ => (trP p _).eq F hF
  simp only [lintegral_finset_sum_measure, Fintype.sum_prod_type, this]
  --> ⊢ ∫⁻ (a : V3), F a ∂mu = ∑ x, ∫⁻ (G : V3), srt.indicator (fun G => F ((pm (Equiv.symm x)) G)) ((pm x) G) ∂mu
  rw [← lintegral_finset_sum _ fun s _ => by exact ((m s).indicator srt_meas).comp (pm s).continuous.measurable]
  --> ⊢ ∫⁻ (a : V3), F a ∂mu = ∫⁻ (a : V3), ∑ b, srt.indicator (fun G => F ((pm (Equiv.symm b)) G)) ((pm b) a) ∂mu
  have ne : ∀ i j : Fin 3, ∀ᵐ G : V3, G i = G j → i = j := fun i j => by
    --> i j : Fin 3  ⊢ ∀ᵐ (G : V3), G i = G j → i = j
    by_cases h : i = j
    --> h : i = j
    · simp [h]
    --> h : ¬i = j
    have := Measure.addHaar_submodule volume (LinearMap.eqLocus (LinearMap.proj i : V3 →ₗ[ℝ] ℝ) (LinearMap.proj j)) fun c => by
      --> c : (LinearMap.proj i).eqLocus (LinearMap.proj j) = ⊤  ⊢ False
      simpa [h, Ne.symm h] using Submodule.eq_top_iff'.1 c (Pi.single i 1)
    --> this : volume ↑((LinearMap.proj i).eqLocus (LinearMap.proj j)) = 0
    exact (measure_eq_zero_iff_ae_notMem.1 this).mono fun G a b => (a b).elim
  refine lintegral_congr_ae (ae_restrict_of_ae ((ae_all_iff.2 fun i => ae_all_iff.2 (ne i)).mono fun G (inj : ∀ i j, _) => ?_))
  --> G : V3;  inj : ∀ (i j : Fin 3), G i = G j → i = j
  --> ⊢ F G = (fun a => ∑ b, srt.indicator (fun G => F ((pm (Equiv.symm b)) G)) ((pm b) a)) G
  have e : ∀ s : S3, pm s G ∈ srt ↔ StrictMono (G ∘ s) := fun s => by simp [Fin.strictMono_iff_lt_succ, Fin.forall_fin_two, srt]
  dsimp only
  --> ⊢ F G = ∑ b, srt.indicator (fun G => F ((pm (Equiv.symm b)) G)) ((pm b) G)
  rw [Fintype.sum_eq_single (Tuple.sort G), indicator_of_mem, pm_pm']
  --> ⊢ (pm (Tuple.sort G)) G ∈ srt
  · exact (e _).2 ((Tuple.monotone_sort G).strictMono_of_injective fun a b h => (Tuple.sort G).injective (inj _ _ h))
  --> ⊢ ∀ (x : Equiv.Perm (Fin 3)), x ≠ Tuple.sort G → srt.indicator (fun G => F ((pm (Equiv.symm x)) G)) ((pm x) G) = 0
  exact fun s hs => indicator_of_notMem (fun c => hs (Equiv.ext fun i => inj _ _
    (congrFun (Tuple.unique_monotone ((e s).1 c).monotone (Tuple.monotone_sort G)) i))) _

lemma box_le {F : V3 → ℝ} (hF : Integrable F mu) (g : Pt → F3) (cg : ∀ P, Continuous fun q : ℝ × ℝ × ℝ => g P q.1 q.2.1 q.2.2)
    {ok : V3 → Prop} (hok : ∀ᵐ G, ok G) (h : ∀ P, ∀ z ∈ OO, ∀ t ∈ OO, ∀ v ∈ OO, ok (Ph p P z t v) →
      g P z t v ≤ p.Rm ^ 2 * z ^ 2 * nW (pm P.1 p.k) (oo P) t v * F (Ph p P z t v))
    (out : ∀ G ∈ cone, p.Rm ^ 2 < ∑ i, p.k i * G i → 0 ≤ F G) : 4 * p.Rm ^ 4 * ∑ P, IB (g P) ≤ ∫ G, F G ∂mu := by
  have ae := ae_cone.and (ae_restrict_of_ae hok)
  --> ae : ∀ᵐ (x : V3) ∂mu, x ∈ cone ∧ ok x
  rw [mu_sum p] at hF ae ⊢
  --> hF : Integrable F (∑ P, mP p P);  ae : ∀ᵐ (x : V3) ∂∑ P, mP p P, x ∈ cone ∧ ok x
  --> ⊢ 4 * p.Rm ^ 4 * ∑ P, IB (g P) ≤ ∫ (G : V3), F G ∂∑ P, mP p P
  rw [integrable_finset_sum_measure] at hF
  --> hF : ∀ i ∈ Finset.univ, Integrable F (mP p i)
  rw [integral_finset_sum_measure hF, Finset.mul_sum]
  --> ⊢ ∑ i, 4 * p.Rm ^ 4 * IB (g i) ≤ ∑ i, ∫ (a : V3), F a ∂mP p i
  refine Finset.sum_le_sum fun P hP => ?_
  --> P : Pt;  hP : P ∈ Finset.univ  ⊢ 4 * p.Rm ^ 4 * IB (g P) ≤ ∫ (a : V3), F a ∂mP p P
  have c := cg P
  --> c : Continuous fun q => g P q.1 q.2.1 q.2.2
  have b := box_int (g := fun q => 4 * p.Rm ^ 4 * (q.1 ^ 3 * g P q.1 q.2.1 q.2.2)) (by fun_prop) zero_le_one zero_le_one zero_le_one
  --> b : IntegrableOn (fun q => 4 * p.Rm ^ 4 * (q.1 ^ 3 * g P q.1 q.2.1 q.2.2)) (Ioo 0 1 ×ˢ Ioo 0 1 ×ˢ Ioo 0 1) volume ∧ ∫ (p_1 : ℝ × ℝ × ℝ) in Ioo 0 1 ×ˢ Ioo 0 1 ×ˢ Ioo 0 1, 4 * p.Rm ^ 4 * (p_1.1 ^ 3 * g P p_1.1 p_1.2.1 p_1.2.2) = ∫ (x : ℝ) (y : ℝ) (z : ℝ) in 0..1, 4 * p.Rm ^ 4 * ((x, y, z).1 ^ 3 * g P (x, y, z).1 (x, y, z).2.1 (x, y, z).2.2)
  have ms : MeasurableSet (OO ×ˢ OO ×ˢ OO) := by unfold OO; measurability
  simp only [imul (4 * p.Rm ^ 4)] at b
  --> b : … ∧ ∫ (q : ℝ × ℝ × ℝ) in Ioo 0 1 ×ˢ Ioo 0 1 ×ˢ Ioo 0 1, 4 * p.Rm ^ 4 * (q.1 ^ 3 * g P q.1 q.2.1 q.2.2) = 4 * p.Rm ^ 4 * ∫ (x : ℝ) (x_1 : ℝ) (x_2 : ℝ) in 0..1, x ^ 3 * g P x x_1 x_2
  rw [(trP p P).int (hF P hP).1, IB, ← b.2, ← inter_eq_right.2 (prod_mono Ioo_subset_Ioi_self le_rfl : OO ×ˢ OO ×ˢ OO ⊆ Ioi 0 ×ˢ OO ×ˢ OO), ← setIntegral_indicator ms]
  --> ⊢ ∫ (x : ℝ × ℝ × ℝ) in Ioi 0 ×ˢ OO ×ˢ OO, (OO ×ˢ OO ×ˢ OO).indicator (fun q => 4 * p.Rm ^ 4 * (q.1 ^ 3 * g P q.1 q.2.1 q.2.2)) x ∂volume ≤ ∫ (b : ℝ × ℝ × ℝ), Jp p P b * F (Ph p P b.1 b.2.1 b.2.2) ∂nuP
  refine integral_mono_ae (b.1.integrable_indicator ms).integrableOn (((trP p P).iff (hF P hP).1).1 (hF P hP)) ?_
  --> ⊢ ((OO ×ˢ OO ×ˢ OO).indicator fun q => …) ≤ᵐ[volume.restrict (Ioi 0 ×ˢ OO ×ˢ OO)] fun b => …
  filter_upwards [ae_restrict_mem boxP_meas, (trP p P).pos, (trP p P).ae (ae_mono (Finset.single_le_sum (f := mP p) (fun _ _ => Measure.zero_le _) hP) ae),
    ae_restrict_of_ae (Measure.quasiMeasurePreserving_fst.ae (Measure.ae_ne volume (1 : ℝ)))] with ⟨z, t, v⟩ ⟨(hz : 0 < z), ht, hv⟩ pos ⟨hc, o⟩ (n : z ≠ 1)
  --> z t v : ℝ;  hz : 0 < z;  ht : (z, t, v).2.1 ∈ OO;  hv : (z, t, v).2.2 ∈ OO
  --> pos : 0 < Jp p P (z, t, v);  hc : Ph p P (z, t, v).1 (z, t, v).2.1 (z, t, v).2.2 ∈ cone
  --> o : ok (Ph p P (z, t, v).1 (z, t, v).2.1 (z, t, v).2.2);  n : z ≠ 1
  --> ⊢ (OO ×ˢ OO ×ˢ OO).indicator (fun q => …) (z, t, v) ≤ Jp p P (z, t, v) * F (Ph p P (z, t, v).1 (z, t, v).2.1 (z, t, v).2.2)
  have := p.Rm0
  --> this : 0 < p.Rm
  rcases n.lt_or_gt with l | l
  --> l : z < 1
  · rw [indicator_of_mem (by exact ⟨⟨hz, l⟩, ht, hv⟩)]
    --> ⊢ 4 * p.Rm ^ 4 * ((z, t, v).1 ^ 3 * g P (z, t, v).1 (z, t, v).2.1 (z, t, v).2.2) ≤ …
    dsimp only [Jp]; grw [h P z ⟨hz, l⟩ t ht v hv o]; /-> ⊢ 4 * p.Rm ^ 4 * (z ^ 3 * (p.Rm ^ 2 * z ^ 2 * nW ((pm P.1) p.k) (oo P) t v * F (Ph p P z t v))) ≤ 4 * p.Rm ^ 6 * z ^ 5 * nW ((pm P.1) p.k) (oo P) t v * F (Ph p P z t v) -/ exact le_of_eq (by ring)
  --> l : 1 < z
  · rw [indicator_of_notMem fun c => l.not_gt c.1.2]
    --> ⊢ 0 ≤ Jp p P (z, t, v) * F (Ph p P (z, t, v).1 (z, t, v).2.1 (z, t, v).2.2)
    exact mul_nonneg pos.le (out _ hc (by rw [Ph_rad p P z (oi ht) (oi hv)]; /-> ⊢ p.Rm ^ 2 < p.Rm ^ 2 * z ^ 2 -/ exact lt_mul_right (by positivity) (by nlinarith)))

def Rep (f : V3 → ℝ) (W : Pt → Jet) : Prop := ∀ P, ∀ z ∈ OO, ∀ t ∈ OO, ∀ v ∈ OO, f (Ph p P z t v) = j0 (W P) z t v
section
variable (R : ℝ) (k : V3) (o : ℝ) (a : V3) (z t v : ℝ)
def p1 : ℝ := 2 * R ^ 2 * z ^ 2 * iH k o t v * dot a (t ^ 2) 1 (CC o t v)
def p2 : ℝ := R ^ 2 * z ^ 2 * iH k o t v * t * (2 * t * a 0 + Ct o t v * a 2 - (2 * k 0 * t + k 2 * Ct o t v) * iH k o t v * dot a (t ^ 2) 1 (CC o t v))
def p3 : ℝ := R ^ 2 * z ^ 2 * iH k o t v * Cv o t * (a 2 - k 2 * iH k o t v * dot a (t ^ 2) 1 (CC o t v))
end
lemma Ph_deriv {f : V3 → ℝ} (P : Pt) {z t v : ℝ} (hz : z ∈ OO) (ht : t ∈ OO) (hv : v ∈ OO) (hf : DifferentiableAt ℝ f (Ph p P z t v)) :
    HasDerivAt (fun z => f (Ph p P z t v)) (p1 p.Rm (pm P.1 p.k) (oo P) (pm P.1 (grad f (Ph p P z t v))) z t v / z) z ∧
    HasDerivAt (fun t => f (Ph p P z t v)) (p2 p.Rm (pm P.1 p.k) (oo P) (pm P.1 (grad f (Ph p P z t v))) z t v / t) t ∧
    HasDerivAt (fun v => f (Ph p P z t v)) (p3 p.Rm (pm P.1 p.k) (oo P) (pm P.1 (grad f (Ph p P z t v))) z t v) v := by
  have d : DifferentiableAt ℝ (fun G => f (pm P.1.symm G)) (Ph0 p.Rm (pm P.1 p.k) (oo P) z t v) := DifferentiableAt.comp (f := pm P.1.symm) _ hf (pm _).differentiableAt
  have e : pm P.1 (grad f (Ph p P z t v)) = grad (fun G => f (pm P.1.symm G)) (Ph0 p.Rm (pm P.1 p.k) (oo P) z t v) := by ext i; rw [pm_grad]; /-> i : Fin 3  ⊢ (pm P.1) (grad f (Ph p P z t v)) i = grad f ((pm (Equiv.symm P.1)) …) ((Equiv.symm P.1).symm i) -/ rfl
  have e' : ∀ z t v, f (Ph p P z t v) = (fun G => f (pm P.1.symm G)) (Ph0 p.Rm (pm P.1 p.k) (oo P) z t v) := fun _ _ _ => rfl
  generalize (fun G => f (pm P.1.symm G)) = g at d e e'
  --> g : V3 → ℝ;  d : DifferentiableAt ℝ g (Ph0 p.Rm ((pm P.1) p.k) (oo P) z t v)
  --> e : (pm P.1) (grad f (Ph p P z t v)) = grad g (Ph0 p.Rm ((pm P.1) p.k) (oo P) z t v)
  --> e' : ∀ (z t v : ℝ), f (Ph p P z t v) = g (Ph0 p.Rm ((pm P.1) p.k) (oo P) z t v)
  simp only [e, e']
  have := (p.geo P).dt (oi ht) (oi hv); have := (p.geo P).dv (oi ht) (oi hv); have := CC_dt (oo P) t v; have := CC_dv (oo P) t v
  --> this✝² : HasDerivAt (fun x => iH ((pm P.1) p.k) (oo P) x v) (-(2 * (pm P.1) p.k 0 * t + (pm P.1) p.k 2 * Ct (oo P) t v) * iH ((pm P.1) p.k) (oo P) t v ^ 2) t
  --> this✝¹ : HasDerivAt (fun x => iH ((pm P.1) p.k) (oo P) t x) (-((pm P.1) p.k 2 * Cv (oo P) t) * iH ((pm P.1) p.k) (oo P) t v ^ 2) v
  --> this✝ : HasDerivAt (fun x => CC (oo P) x v) (Ct (oo P) t v) t
  --> this : HasDerivAt (fun x => CC (oo P) t x) (Cv (oo P) t) v  ⊢ (long)
  have := hz.1; have := ht.1
  --> this✝ : 0 < z;  this : 0 < t  ⊢ (long)
  unfold Ph0 p1 p2 p3 dot at *
  --> d : DifferentiableAt ℝ g ![p.Rm ^ 2 * z ^ 2 * iH ((pm P.1) p.k) (oo P) t v * t ^ 2, p.Rm ^ 2 * z ^ 2 * iH ((pm P.1) p.k) (oo P) t v, p.Rm ^ 2 * z ^ 2 * iH ((pm P.1) p.k) (oo P) t v * CC (oo P) t v]
  --> e : (pm P.1) (grad f (Ph p P z t v)) = grad g ![p.Rm ^ 2 * z ^ 2 * iH ((pm P.1) p.k) (oo P) t v * t ^ 2, p.Rm ^ 2 * z ^ 2 * iH ((pm P.1) p.k) (oo P) t v, p.Rm ^ 2 * z ^ 2 * iH ((pm P.1) p.k) (oo P) t v * CC (oo P) t v]
  --> e' : ∀ (z t v : ℝ), f (Ph p P z t v) = g ![p.Rm ^ 2 * z ^ 2 * iH ((pm P.1) p.k) (oo P) t v * t ^ 2, p.Rm ^ 2 * z ^ 2 * iH ((pm P.1) p.k) (oo P) t v, p.Rm ^ 2 * z ^ 2 * iH ((pm P.1) p.k) (oo P) t v * CC (oo P) t v]
  --> ⊢ (long)
  refine ⟨?_, ?_, ?_⟩ <;> (apply HasDerivAt.congr_deriv; (· apply chain; dcalc); generalize grad g _ = a; (try simp only [Nat.reduceSub]); field_simp; ring)
def pb {f : V3 → ℝ} (hf : Sm f) (P : Pt) : Jet :=
  have := hf.1.continuous; have := grad_cont hf.c1
  ⟨fun z t v => f (Ph p P z t v), fun z t v => p1 p.Rm (pm P.1 p.k) (oo P) (pm P.1 (grad f (Ph p P z t v))) z t v,
    fun z t v => p2 p.Rm (pm P.1 p.k) (oo P) (pm P.1 (grad f (Ph p P z t v))) z t v,
    fun z t v => p3 p.Rm (pm P.1 p.k) (oo P) (pm P.1 (grad f (Ph p P z t v))) z t v,
    by unfold C3; fun_prop, by unfold C3 p1 dot; fun_prop, by unfold C3 p2 dot Ct; fun_prop, by unfold C3 p3 dot Cv; /-> ⊢ Continuous fun p_1 => (fun z t v => p.Rm ^ 2 * z ^ 2 * iH ((pm P.1) p.k) (oo P) t v * (-(2 * oo P - 1) * t * (1 + oo P * t)) * ((pm P.1) (grad f (Ph p P z t v)) 2 - (pm P.1) p.k 2 * iH ((pm P.1) p.k) (oo P) t v * ((pm P.1) (grad f (Ph p P z t v)) 0 * t ^ 2 + (pm P.1) (grad f (Ph p P z t v)) 1 * 1 + (pm P.1) (grad f (Ph p P z t v)) 2 * CC (oo P) t v))) p_1.1 p_1.2.1 p_1.2.2 -/ fun_prop,
    fun _ a _ b _ c => (Ph_deriv p P a b c (hf.c1.differentiable one_ne_zero _)).1,
    fun _ a _ b _ c => (Ph_deriv p P a b c (hf.c1.differentiable one_ne_zero _)).2.1,
    fun _ a _ b _ c => (Ph_deriv p P a b c (hf.c1.differentiable one_ne_zero _)).2.2⟩
lemma Rep.kin {p : Par} {f g : V3 → ℝ} {A B : Pt → Jet} (hA : Rep p f A) (hB : Rep p g B) (P : Pt) {z t v : ℝ} (hz : z ∈ OO) (ht : t ∈ OO) (hv : v ∈ OO)
    (hf : DifferentiableAt ℝ f (Ph p P z t v)) (hg : DifferentiableAt ℝ g (Ph p P z t v)) : kj (pm P.1 p.k) (oo P) (A P) (B P) z t v =
    p.Rm ^ 2 * z ^ 2 * nW (pm P.1 p.k) (oo P) t v * Kin p.k (Ph p P z t v) (grad f (Ph p P z t v)) (grad g (Ph p P z t v)) := by
  have u : ∀ {f A}, Rep p f A → DifferentiableAt ℝ f (Ph p P z t v) →
      j1 (A P) z t v = p1 p.Rm (pm P.1 p.k) (oo P) (pm P.1 (grad f (Ph p P z t v))) z t v ∧
      j2 (A P) z t v = p2 p.Rm (pm P.1 p.k) (oo P) (pm P.1 (grad f (Ph p P z t v))) z t v ∧
      j3 (A P) z t v = p3 p.Rm (pm P.1 p.k) (oo P) (pm P.1 (grad f (Ph p P z t v))) z t v := fun {f A} h d => by
    --> hA : Rep p f✝ A✝;  hf : DifferentiableAt ℝ f✝ (Ph p P z t v);  h : Rep p f A
    --> d : DifferentiableAt ℝ f (Ph p P z t v)
    --> ⊢ j1 (A P) z t v = p1 p.Rm ((pm P.1) p.k) (oo P) ((pm P.1) (grad f (Ph p P z t v))) z t v ∧ j2 (A P) z t v = p2 p.Rm ((pm P.1) p.k) (oo P) ((pm P.1) (grad f (Ph p P z t v))) z t v ∧ j3 (A P) z t v = p3 p.Rm ((pm P.1) p.k) (oo P) ((pm P.1) (grad f (Ph p P z t v))) z t v
    obtain ⟨a, b, c⟩ := Ph_deriv p P hz ht hv d
    --> a : HasDerivAt (fun z => f (Ph p P z t v)) (p1 p.Rm ((pm P.1) p.k) (oo P) ((pm P.1) (grad f (Ph p P z t v))) z t v / z) z
    --> b : HasDerivAt (fun t => f (Ph p P z t v)) (p2 p.Rm ((pm P.1) p.k) (oo P) ((pm P.1) (grad f (Ph p P z t v))) z t v / t) t
    --> c : HasDerivAt (fun v => f (Ph p P z t v)) (p3 p.Rm ((pm P.1) p.k) (oo P) ((pm P.1) (grad f (Ph p P z t v))) z t v) v
    exact ⟨(div_left_inj' hz.1.ne').1 ((((A P).dz z hz t ht v hv).congr_of_eventuallyEq ((isOpen_Ioo.eventually_mem hz).mono fun z hz => h P z hz t ht v hv)).unique a),
      (div_left_inj' ht.1.ne').1 ((((A P).dt z hz t ht v hv).congr_of_eventuallyEq ((isOpen_Ioo.eventually_mem ht).mono fun t ht => h P z hz t ht v hv)).unique b),
      (((A P).dv z hz t ht v hv).congr_of_eventuallyEq ((isOpen_Ioo.eventually_mem hv).mono fun v hv => h P z hz t ht v hv)).unique c⟩
  have K : ∀ G a b, Kin p.k G a b = Kin (pm P.1 p.k) (pm P.1 G) (pm P.1 a) (pm P.1 b) := fun G a b => by
    --> G a b : V3  ⊢ Kin p.k G a b = Kin ((pm P.1) p.k) ((pm P.1) G) ((pm P.1) a) ((pm P.1) b)
    rcases perm_cases P.1 with e | e | e | e | e | e <;> simp only [Kin, pm_apply, e] <;> ring
  simp only [kj, u hA hf, u hB hg]; rw [K]
  generalize pm P.1 (grad f _) = a; generalize pm P.1 (grad g _) = b
  --> a b : V3
  --> ⊢ kb ((pm P.1) p.k) (oo P) t v (p1 p.Rm ((pm P.1) p.k) (oo P) a z t v) (p2 p.Rm ((pm P.1) p.k) (oo P) a z t v) (p3 p.Rm ((pm P.1) p.k) (oo P) a z t v) (p1 p.Rm ((pm P.1) p.k) (oo P) b z t v) (p2 p.Rm ((pm P.1) p.k) (oo P) b z t v) (p3 p.Rm ((pm P.1) p.k) (oo P) b z t v) = … * Kin ((pm P.1) p.k) ((pm P.1) (Ph p P z t v)) a b
  rw [Ph, pm_pm]
  --> ⊢ … = … * Kin ((pm P.1) p.k) (Ph0 p.Rm ((pm P.1) p.k) (oo P) z t v) a b
  have g := p.geo P
  --> hB : Rep p g✝ B;  hg : DifferentiableAt ℝ g✝ (Ph p P z t v);  g : Geo ((pm P.1) p.k) (oo P)
  clear * - g ht hv
  generalize pm P.1 p.k = k at *; generalize oo P = o at *
  --> k : V3;  o : ℝ;  g : Geo k o
  --> ⊢ kb k o t v (p1 p.Rm k o a z t v) (p2 p.Rm k o a z t v) (p3 p.Rm k o a z t v) (p1 p.Rm k o b z t v) (p2 p.Rm k o b z t v) (p3 p.Rm k o b z t v) = p.Rm ^ 2 * z ^ 2 * nW k o t v * Kin k (Ph0 p.Rm k o z t v) a b
  have H := (g.H (oi ht) (oi hv)).1; have J := (g.J (oi ht)).1
  --> H : 1 ≤ HH k o t v;  J : 1 ≤ 1 + o * t
  have H0 := one_pos.trans_le H; have J0 := one_pos.trans_le J
  --> H0 : 0 < HH k o t v;  J0 : 0 < 1 + o * t
  simp only [kb, Kin, Ph0, Matrix.cons_val, p1, p2, p3, nW, A22, A23, A33, iH, ci_eq H, ci_eq J]; field_simp
  unfold HH CC Ct Cv Y4 xx dot DD; rcases g.ho with rfl | rfl <;> ring

def ev (sig kap E : ℝ) : V3 := ![sig * p.Rm ^ 3, -kap * p.Rm, -E * p.Rm ^ 2]
lemma pot_eq (sig kap E : ℝ) (P : Pt) {z t v : ℝ} (hz : z ∈ OO) (ht : t ∈ OO) (hv : v ∈ OO) :
    pot (pm P.1 p.k) (oo P) (ev p sig kap E) z t v = p.Rm ^ 2 * z ^ 2 * nW (pm P.1 p.k) (oo P) t v * (Vr sig kap (Ph p P z t v) - E) := by
  have g := p.geo P
  --> g : Geo ((pm P.1) p.k) (oo P)
  have hc := g.cone p.Rm0 hz.1 ht hv
  --> hc : Ph0 p.Rm ((pm P.1) p.k) (oo P) z t v ∈ cone
  have K : ∀ (s : S3), ∀ G ∈ cone, Vr sig kap (pm s G) = Vr sig kap G := fun s G h => by
    --> s : S3;  G : V3;  h : G ∈ cone  ⊢ Vr sig kap ((pm s) G) = Vr sig kap G
    rcases perm_cases s with e | e | e | e | e | e <;> simp only [Vr, Ls_pm h, pm_apply, e] <;> ring
  rw [Ph, K _ _ hc]
  --> ⊢ … = … * (Vr sig kap (Ph0 p.Rm ((pm P.1) p.k) (oo P) z t v) - E)
  generalize pm P.1 p.k = k at *; generalize oo P = o at *
  --> k : V3;  o : ℝ;  g : Geo k o;  hc : Ph0 p.Rm k o z t v ∈ cone
  --> ⊢ pot k o (ev p sig kap E) z t v = p.Rm ^ 2 * z ^ 2 * nW k o t v * (Vr sig kap (Ph0 p.Rm k o z t v) - E)
  rw [Ph0_eq] at hc ⊢
  --> hc : ![(p.Rm * z * √(iH k o t v) * t) ^ 2, (p.Rm * z * √(iH k o t v)) ^ 2, (p.Rm * z * √(iH k o t v) * t) ^ 2 + (p.Rm * z * √(iH k o t v)) ^ 2 - 2 * (p.Rm * z * √(iH k o t v) * t) * (p.Rm * z * √(iH k o t v)) * xx o t v] ∈ cone
  --> ⊢ pot k o (ev p sig kap E) z t v = p.Rm ^ 2 * z ^ 2 * nW k o t v * (Vr sig kap ![(p.Rm * z * √(iH k o t v) * t) ^ 2, (p.Rm * z * √(iH k o t v)) ^ 2, (p.Rm * z * √(iH k o t v) * t) ^ 2 + (p.Rm * z * √(iH k o t v)) ^ 2 - 2 * (p.Rm * z * √(iH k o t v) * t) * (p.Rm * z * √(iH k o t v)) * xx o t v] - E)
  have h0 : 0 < √(iH k o t v) := Real.sqrt_pos.2 (ci_pos _)
  have e : √(iH k o t v) ^ 2 = iH k o t v := Real.sq_sqrt (ci_pos _).le
  have C := (g.C (oi ht) (oi hv)).1
  --> C : 1 ≤ CC o t v
  have C0 := Real.sqrt_pos.2 (one_pos.trans_le C)
  --> C0 : 0 < √(CC o t v)
  simp only [pot, lW, cW, nW, Vr, ev, Matrix.cons_val, ci_eq C, Real.sqrt_inv]
  generalize √(iH k o t v) = h at *
  --> h : ℝ
  --> hc : ![(p.Rm * z * h * t) ^ 2, (p.Rm * z * h) ^ 2, (p.Rm * z * h * t) ^ 2 + (p.Rm * z * h) ^ 2 - 2 * (p.Rm * z * h * t) * (p.Rm * z * h) * xx o t v] ∈ cone
  --> h0 : 0 < h;  e : h ^ 2 = iH k o t v  ⊢ (long)
  have t0 := ht.1; have := hz.1; have := p.Rm0
  --> t0 : 0 < t;  this✝ : 0 < z;  this : 0 < p.Rm  ⊢ (long)
  obtain ⟨b, hb⟩ : ∃ b, p.Rm * z * h = b := ⟨_, rfl⟩
  have b0 : 0 < b := by rw [← hb]; /-> ⊢ 0 < p.Rm * z * h -/ positivity
  rw [hb] at hc ⊢
  --> hc : ![(b * t) ^ 2, b ^ 2, (b * t) ^ 2 + b ^ 2 - 2 * (b * t) * b * xx o t v] ∈ cone  ⊢ (long)
  have sq : ∀ x y, x = b ^ 2 * y → √x = b * √y := fun x y h => by rw [h, Real.sqrt_mul (sq_nonneg _), Real.sqrt_sq b0.le]
  have L : Ls ![(b * t) ^ 2, b ^ 2, (b * t) ^ 2 + b ^ 2 - 2 * (b * t) * b * xx o t v] = b * √(L2 o t v) := by
    have x := (g.x ht hv).2
    --> x : xx o t v < t / 2
    rcases g.ho with rfl | rfl
    --> g : Geo k 0;  C : 1 ≤ CC 0 t v;  C0 : 0 < √(CC 0 t v);  e : h ^ 2 = iH k 0 t v
    --> hc : ![(b * t) ^ 2, b ^ 2, (b * t) ^ 2 + b ^ 2 - 2 * (b * t) * b * xx 0 t v] ∈ cone
    --> x : xx 0 t v < t / 2
    --> ⊢ Ls ![(b * t) ^ 2, b ^ 2, (b * t) ^ 2 + b ^ 2 - 2 * (b * t) * b * xx 0 t v] = b * √(L2 0 t v)
    · have : L2 0 t v = (1 + t) ^ 2 := by
        rw [L2, show 3 * (1 - xl 0 t v ^ 2) = (3 / 2) ^ 2 by unfold xl; ring, Real.sqrt_sq (by norm_num), xl]; /-> ⊢ 1 + t ^ 2 + t * (3 / 2 - (0 * v * (1 + 0 * t) - 1) / 2) = (1 + t) ^ 2 -/ ring
      rw [Ls_outer (by positivity) b0 (by unfold xx; linarith [hv.1]) hc, this, Real.sqrt_sq (by positivity)]; /-> ⊢ b * t + b = b * (1 + t) -/ ring
    --> g : Geo k 1;  C : 1 ≤ CC 1 t v;  C0 : 0 < √(CC 1 t v);  e : h ^ 2 = iH k 1 t v
    --> hc : ![(b * t) ^ 2, b ^ 2, (b * t) ^ 2 + b ^ 2 - 2 * (b * t) * b * xx 1 t v] ∈ cone
    --> x : xx 1 t v < t / 2
    --> ⊢ Ls ![(b * t) ^ 2, b ^ 2, (b * t) ^ 2 + b ^ 2 - 2 * (b * t) * b * xx 1 t v] = b * √(L2 1 t v)
    · rw [Ls_inner (by positivity) b0 (by unfold xx; nlinarith [hv.1]) (by linarith [ht.2]) hc]
      --> ⊢ √((b * t) ^ 2 + b ^ 2 + b * t * b * (√(3 * (1 - xx 1 t v ^ 2)) - xx 1 t v)) = b * √(L2 1 t v)
      apply sq; rw [L2, show xl 1 t v = xx 1 t v by unfold xl xx; ring]; /-> ⊢ (b * t) ^ 2 + b ^ 2 + … = b ^ 2 * (1 + t ^ 2 + t * (√(3 * (1 - xx 1 t v ^ 2)) - xx 1 t v)) -/ ring
  rw [L, Real.sqrt_sq (by positivity), Real.sqrt_sq b0.le, sq (_ - _) (CC o t v) (by unfold CC xx; ring), ← hb, ← e]
  --> ⊢ sig * p.Rm ^ 3 * z ^ 3 * ((1 + o * t) * t ^ 2 * (h ^ 2) ^ 3 * √(L2 o t v) * h) + -kap * p.Rm * z * ((1 + o * t) * t * (1 + t + t * (√(CC o t v))⁻¹) * (h ^ 2) ^ 2 * h) + -E * p.Rm ^ 2 * z ^ 2 * ((1 + o * t) * t ^ 2 * (h ^ 2) ^ 3) = p.Rm ^ 2 * z ^ 2 * ((1 + o * t) * t ^ 2 * (h ^ 2) ^ 3) * (sig * (p.Rm * z * h * √(L2 o t v)) - kap * (1 / (p.Rm * z * h * t) + 1 / (p.Rm * z * h) + 1 / (p.Rm * z * h * √(CC o t v))) - E)
  field_simp; /-> ⊢ (1 + o * t) * (sig * p.Rm ^ 2 * z ^ 2 * t * h ^ 2 * √(L2 o t v) * √(CC o t v) + -(kap * ((1 + t) * √(CC o t v) + t)) + -(p.Rm * z * t * h * √(CC o t v) * E)) = (1 + o * t) * (sig * p.Rm ^ 2 * z ^ 2 * t * h ^ 2 * √(L2 o t v) * √(CC o t v) - kap * ((1 + t) * √(CC o t v) + t) - p.Rm * z * t * h * √(CC o t v) * E) -/ ring

def QB (e : V3) (A B : Pt → Jet) : ℝ := ∑ P, qb (pm P.1 p.k) (oo P) e (A P) (B P)
lemma QQ_box (sig kap E : ℝ) {f g : V3 → ℝ} {A B : Pt → Jet} (hf : Lip f) (hg : Lip g) (hA : Rep p f A) (hB : Rep p g B)
    (out : ∀ G ∈ cone, p.Rm ^ 2 < ∑ i, p.k i * G i → g G = 0) :
    QQ p.k (fun G => Vr sig kap G - E) f g = 4 * p.Rm ^ 4 * QB p (ev p sig kap E) A B := by
  have i1 := intT p.k hf hg; have i2 := intP (li_sub (li_Vr sig kap) E) hf hg
  --> i1 : Integrable (fun G => Kin p.k G (grad f G) (grad g G)) mu
  --> i2 : Integrable (fun G => (Vr sig kap G - E) * (f G * g G)) mu
  have ok := (hf.1.choose_spec.ae_differentiableAt (μ := volume)).and hg.1.choose_spec.ae_differentiableAt
  --> ok : ∀ᵐ (x : V3), DifferentiableAt ℝ f x ∧ DifferentiableAt ℝ g x
  have z : ∀ G ∈ cone, p.Rm ^ 2 < ∑ i, p.k i * G i → Kin p.k G (grad f G) (grad g G) + (Vr sig kap G - E) * (f G * g G) = 0 := fun G a b => by
    --> G : V3;  a : G ∈ cone;  b : p.Rm ^ 2 < ∑ i, p.k i * G i
    --> ⊢ Kin p.k G (grad f G) (grad g G) + (Vr sig kap G - E) * (f G * g G) = 0
    have : g =ᶠ[𝓝 G] fun _ => 0 := ((cone_open.eventually_mem a).and
      (((by fun_prop : Continuous fun G : V3 => ∑ i, p.k i * G i).tendsto G).eventually_const_lt b)).mono fun G h => out G h.1 h.2
    --> this : g =ᶠ[𝓝 G] fun x => 0
    simp [Kin, grad, this.fderiv_eq, out G a b]
  have key := fun c : ℝ => box_le p ((i1.fun_add i2).const_mul c) (fun P z t v => c * (kj (pm P.1 p.k) (oo P) (A P) (B P) z t v +
      pot (pm P.1 p.k) (oo P) (ev p sig kap E) z t v * (j0 (A P) z t v * j0 (B P) z t v))) (fun P => by fun_prop) ok
    (fun P z hz t ht v hv d => le_of_eq (by rw [hA.kin hB P hz ht hv d.1 d.2, pot_eq p _ _ _ P hz ht hv, hA P z hz t ht v hv, hB P z hz t ht v hv]; ring)) fun G a b => by rw [z G a b, mul_zero]
  --> key : ∀ (c : ℝ), (4 * p.Rm ^ 4 * ∑ P, IB fun z t v => c * (kj ((pm P.1) p.k) (oo P) (A P) (B P) z t v + pot ((pm P.1) p.k) (oo P) (ev p sig kap E) z t v * (j0 (A P) z t v * j0 (B P) z t v))) ≤ ∫ (G : V3), c * (Kin p.k G (grad f G) (grad g G) + (Vr sig kap G - E) * (f G * g G)) ∂mu
  simp only [← IB_mul, ← Finset.mul_sum, integral_const_mul, integral_add i1 i2] at key
  --> key : ∀ (c : ℝ), 4 * p.Rm ^ 4 * (c * ∑ i, IB fun z t v => kj ((pm i.1) p.k) (oo i) (A i) (B i) z t v + pot ((pm i.1) p.k) (oo i) (ev p sig kap E) z t v * (j0 (A i) z t v * j0 (B i) z t v)) ≤ c * (∫ (a : V3), Kin p.k a (grad f a) (grad g a) ∂mu + ∫ (a : V3), (Vr sig kap a - E) * (f a * g a) ∂mu)
  unfold QQ TT PP QB qb; /-> ⊢ ∫ (G : V3), Kin p.k G (grad f G) (grad g G) ∂mu + ∫ (G : V3), (fun G => Vr sig kap G - E) G * (f G * g G) ∂mu = 4 * p.Rm ^ 4 * ∑ P, IB fun z t v => kj ((pm P.1) p.k) (oo P) (A P) (B P) z t v + pot ((pm P.1) p.k) (oo P) (ev p sig kap E) z t v * (j0 (A P) z t v * j0 (B P) z t v) -/ linarith [key 1, key (-1)]

def Par.Ct : ℝ := 2.475 * p.Hm ^ 2 / p.km + p.Hm / 8
def fw (m : ℕ) : ℝ := if m = 0 then 1 else 16
lemma Par.Hm0 : 0 < p.Hm := by linarith [p.top 1, p.km0, p.kmin ((1 : S3) 0), p.kmin ((1 : S3) 1), p.kmin ((1 : S3) 2)]
lemma trace_le {f : V3 → ℝ} {A : Pt → Jet} (hf : Lip f) (hA : Rep p f A) :
    4 * p.Rm ^ 4 * ∑ P, ∑ m ∈ Finset.range 4, IB (fun z t v => face (oo P) m (j0 (A P) z) t v ^ 2) / fw m ≤ p.Ct * TT p.k f f := by
  have i1 := (intT p.k hf hf).const_mul (p.Hm / 8); have i2 := (intP li_Hd hf hf).const_mul (1.375 * 0.45 * p.Hm ^ 2)
  --> i1 : Integrable (fun x => p.Hm / 8 * Kin p.k x (grad f x) (grad f x)) mu
  --> i2 : Integrable (fun x => 1.375 * 0.45 * p.Hm ^ 2 * (Hd x * (f x * f x))) mu
  have := p.Hm0; have := p.Rm0; have := p.km0
  --> this✝¹ : 0 < p.Hm;  this✝ : 0 < p.Rm;  this : 0 < p.km
  have key := box_le p (i1.fun_add i2) (fun P z t v => 1.375 * j0 (A P) z t v ^ 2 + p.Hm / 8 * kj (pm P.1 p.k) (oo P) (A P) (A P) z t v)
    (fun P => by fun_prop) hf.1.choose_spec.ae_differentiableAt (fun P z hz t ht v hv d => by
      --> P : Pt;  z : ℝ;  hz : z ∈ OO;  t : ℝ;  ht : t ∈ OO;  v : ℝ;  hv : v ∈ OO
      --> d : DifferentiableAt ℝ f (Ph p P z t v)
      --> ⊢ 1.375 * j0 (A P) z t v ^ 2 + p.Hm / 8 * kj ((pm P.1) p.k) (oo P) (A P) (A P) z t v ≤ p.Rm ^ 2 * z ^ 2 * nW ((pm P.1) p.k) (oo P) t v * (p.Hm / 8 * Kin p.k (Ph p P z t v) (grad f (Ph p P z t v)) (grad f (Ph p P z t v)) + 1.375 * 0.45 * p.Hm ^ 2 * (Hd (Ph p P z t v) * (f (Ph p P z t v) * f (Ph p P z t v))))
      have g := p.geo P
      --> g : Geo ((pm P.1) p.k) (oo P)
      have c := cone_pos (g.cone p.Rm0 hz.1 ht hv)
      --> c : ∀ (i : Fin 3), 0 < Ph0 p.Rm ((pm P.1) p.k) (oo P) z t v i
      have n := g.nW ht v; have := hz.1; have := ht.1
      --> n : 0 < nW ((pm P.1) p.k) (oo P) t v;  this✝ : 0 < z;  this : 0 < t
      have a : Hd (Ph p P z t v) = Hd (Ph0 p.Rm (pm P.1 p.k) (oo P) z t v) := by
        rcases perm_cases P.1.symm with e | e | e | e | e | e <;> simp only [Hd, Ph, pm_apply, e] <;> ring
      have b : 1 ≤ 0.45 * p.Hm ^ 2 * (p.Rm ^ 2 * z ^ 2 * nW (pm P.1 p.k) (oo P) t v) * Hd (Ph p P z t v) := by
        obtain ⟨H, H'⟩ := g.H (oi ht) (oi hv)
        --> H : 1 ≤ HH ((pm P.1) p.k) (oo P) t v
        --> H' : HH ((pm P.1) p.k) (oo P) t v ≤ (pm P.1) p.k 0 + (pm P.1) p.k 1 + 4 * (pm P.1) p.k 2
        have H0 := one_pos.trans_le H
        --> H0 : 0 < HH ((pm P.1) p.k) (oo P) t v
        obtain ⟨C1, C4⟩ := g.C (oi ht) (oi hv)
        --> C1 : 1 ≤ CC (oo P) t v;  C4 : CC (oo P) t v ≤ 4
        have C0 := one_pos.trans_le C1
        --> C0 : 0 < CC (oo P) t v
        have l : HH (pm P.1 p.k) (oo P) t v ≤ p.Hm * (0.4 + 0.6 * t) := by
          have x : CC (oo P) t v ≤ 1 + 3 * t := by
            have := mul_pos ht.1 hv.1
            --> this : 0 < t * v
            unfold CC; /-> ⊢ 1 + t ^ 2 + t - (2 * oo P - 1) * v * t * (1 + oo P * t) ≤ 1 + 3 * t -/ rcases g.ho with e | e <;> rw [e] <;> nlinarith [ht.2, hv.2, mul_pos ht.1 this]
          have y : p.k (P.1 0) + p.k (P.1 2) + 4 * p.k (P.1 1) ≤ p.Hm := p.top (P.1 * Equiv.swap 1 2)
          have k0 : 0 < p.k (P.1 0) := g.pos 0
          have k2 : 0 < p.k (P.1 2) := g.pos 2
          have := sub_pos.2 ht.2
          --> this : 0 < 1 - t
          simp only [HH, pm_apply]
          --> ⊢ p.k (P.1 0) * t ^ 2 + p.k (P.1 1) + p.k (P.1 2) * CC (oo P) t v ≤ p.Hm * (0.4 + 0.6 * t)
          linear_combination p.k (P.1 2) * x + t * p.top P.1 + (1 - t) * ((y + p.top P.1) / 5 + (0.4 + t) * k0.le)
        have q : HH (pm P.1 p.k) (oo P) t v ^ 2 ≤ 0.45 * p.Hm ^ 2 * (1 + oo P * t) * (1 + t ^ 2 + t ^ 2 / CC (oo P) t v) := by
          grw [l, ← (g.J (oi ht)).1, C4]
          --> ⊢ (p.Hm * (0.4 + 0.6 * t)) ^ 2 ≤ 0.45 * p.Hm ^ 2 * 1 * (1 + t ^ 2 + t ^ 2 / 4)
          linear_combination p.Hm ^ 2 * 0.2025 * sq_nonneg (t - 32 / 27) + sq_nonneg p.Hm / 180
        refine ((one_le_div (by positivity)).2 q).trans (le_of_eq ?_)
        --> ⊢ 0.45 * p.Hm ^ 2 * (1 + oo P * t) * (1 + t ^ 2 + t ^ 2 / CC (oo P) t v) / HH ((pm P.1) p.k) (oo P) t v ^ 2 = …
        rw [a]; simp only [Hd, Ph0, Matrix.cons_val, nW, iH, ci_eq H]; /-> ⊢ … = 0.45 * p.Hm ^ 2 * (p.Rm ^ 2 * z ^ 2 * ((1 + oo P * t) * t ^ 2 * (HH ((pm P.1) p.k) (oo P) t v)⁻¹ ^ 3)) * (1 / (p.Rm ^ 2 * z ^ 2 * (HH ((pm P.1) p.k) (oo P) t v)⁻¹ * t ^ 2) + 1 / (p.Rm ^ 2 * z ^ 2 * (HH ((pm P.1) p.k) (oo P) t v)⁻¹) + 1 / (p.Rm ^ 2 * z ^ 2 * (HH ((pm P.1) p.k) (oo P) t v)⁻¹ * CC (oo P) t v)) -/ field_simp
      rw [hA.kin hA P hz ht hv d d, hA P z hz t ht v hv]
      --> ⊢ 1.375 * j0 (A P) z t v ^ 2 + p.Hm / 8 * (… * …) ≤ p.Rm ^ 2 * z ^ 2 * nW ((pm P.1) p.k) (oo P) t v * (p.Hm / 8 * Kin p.k (Ph p P z t v) (grad f (Ph p P z t v)) (grad f (Ph p P z t v)) + 1.375 * 0.45 * p.Hm ^ 2 * (Hd (Ph p P z t v) * (j0 (A P) z t v * j0 (A P) z t v)))
      linear_combination 1.375 * j0 (A P) z t v ^ 2 * b) fun G a _ => by
      --> G : V3;  a : G ∈ cone;  x✝ : p.Rm ^ 2 < ∑ i, p.k i * G i
      --> ⊢ 0 ≤ p.Hm / 8 * Kin p.k G (grad f G) (grad f G) + 1.375 * 0.45 * p.Hm ^ 2 * (Hd G * (f G * f G))
      have := Kin_nonneg (fun i => p.km0.le.trans (p.kmin i)) a (grad f G)
      --> this : 0 ≤ Kin p.k G (grad f G) (grad f G)
      have := cone_pos a 0; have := cone_pos a 1; have := cone_pos a 2; have := mul_self_nonneg (f G)
      --> this✝² : 0 < G 0;  this✝¹ : 0 < G 1;  this✝ : 0 < G 2;  this : 0 ≤ f G * f G
      unfold Hd; /-> ⊢ 0 ≤ … + 1.375 * 0.45 * p.Hm ^ 2 * ((1 / G 0 + 1 / G 1 + 1 / G 2) * (f G * f G)) -/ positivity
  --> key : (4 * p.Rm ^ 4 * ∑ P, IB fun z t v => 1.375 * j0 (A P) z t v ^ 2 + p.Hm / 8 * kj ((pm P.1) p.k) (oo P) (A P) (A P) z t v) ≤ ∫ (G : V3), p.Hm / 8 * Kin p.k G (grad f G) (grad f G) + 1.375 * 0.45 * p.Hm ^ 2 * (Hd G * (f G * f G)) ∂mu
  rw [integral_add i1 i2, integral_const_mul, integral_const_mul, ← TT, ← PP] at key
  --> key : … ≤ p.Hm / 8 * TT p.k f f + 1.375 * 0.45 * p.Hm ^ 2 * PP Hd f f
  refine (mul_le_mul_of_nonneg_left (Finset.sum_le_sum fun P _ => ?_) (by positivity)).trans (key.trans ?_)
  --> P : Pt;  x✝ : P ∈ Finset.univ
  --> ⊢ … ≤ IB fun z t v => 1.375 * j0 (A P) z t v ^ 2 + p.Hm / 8 * kj ((pm P.1) p.k) (oo P) (A P) (A P) z t v
  · have x := trace (p.geo P) (p.top _) (A P)
    --> x : (∑ m ∈ Finset.range 4, IB fun z t v => face (oo P) m (j0 (A P) z) t v ^ 2) ≤ IB fun z t v => 7 * j0 (A P) z t v ^ 2 + 2 * p.Hm * kj ((pm P.1) p.k) (oo P) (A P) (A P) z t v
    rw [← IB_add (by fun_prop) (by fun_prop), ← IB_mul, ← IB_mul] at x ⊢
    --> x : … ≤ (7 * IB fun z t v => j0 (A P) z t v ^ 2) + 2 * p.Hm * IB (kj ((pm P.1) p.k) (oo P) (A P) (A P))
    --> ⊢ … ≤ (1.375 * IB fun z t v => j0 (A P) z t v ^ 2) + p.Hm / 8 * IB (kj ((pm P.1) p.k) (oo P) (A P) (A P))
    simp only [sum4, face, fw, Nat.reduceEqDiff, reduceIte] at x ⊢; /-> x : ((((IB fun z t v => j0 (A P) z t v ^ 2) + IB fun z t v => j0 (A P) z 1 v ^ 2) + IB fun z t v => j0 (A P) z t 0 ^ 2) + IB fun z t v => (oo P * j0 (A P) z t 1) ^ 2) ≤ …  ⊢ (IB fun z t v => j0 (A P) z t v ^ 2) / 1 + (IB fun z t v => j0 (A P) z 1 v ^ 2) / 16 + (IB fun z t v => j0 (A P) z t 0 ^ 2) / 16 + (IB fun z t v => (oo P * j0 (A P) z t 1) ^ 2) / 16 ≤ … -/ linarith
  --> ⊢ p.Hm / 8 * TT p.k f f + 1.375 * 0.45 * p.Hm ^ 2 * PP Hd f f ≤ p.Ct * TT p.k f f
  grw [(le_div_iff₀' (by positivity)).2 (hardy p.km0.le p.kmin hf)]
  --> ⊢ p.Hm / 8 * TT p.k f f + 1.375 * 0.45 * p.Hm ^ 2 * (TT p.k f f / (p.km / 4)) ≤ p.Ct * TT p.k f f
  exact le_of_eq (by unfold Par.Ct; field_simp; /-> ⊢ TT p.k f f * (p.km + p.Hm * 8 * 1.375 * 0.45 * 4) = TT p.k f f * (p.Hm * 8 * 2.475 + p.km) -/ ring)

def s01 : S3 := ⟨![1, 0, 2], ![1, 0, 2], by decide, by decide⟩
def s12 : S3 := ⟨![0, 2, 1], ![0, 2, 1], by decide, by decide⟩
structure Match (W : Pt → F3) : Prop where
  t1 : ∀ s o z v, W (s * s01, o) z 1 v = W (s, o) z 1 v
  v0 : ∀ s z t, W (s, 1) z t 0 = W (s, 0) z t 0
  v1 : ∀ s z t, W (s * s12, 1) z t 1 = W (s, 1) z t 1
lemma match_pb (f : V3 → ℝ) : Match fun P z t v => f (Ph p P z t v) := by
  have e : ∀ (s r : S3) (A B : V3), A = pm r B → pm (s * r).symm A = pm s.symm B := fun s r A B h => by
    --> s r : S3;  A B : V3;  h : A = (pm r) B  ⊢ (pm (Equiv.symm (s * r))) A = (pm (Equiv.symm s)) B
    ext i; /-> i : Fin 3  ⊢ (pm (Equiv.symm (s * r))) A i = (pm (Equiv.symm s)) B i -/ simp [h, Equiv.Perm.mul_def]
  refine ⟨fun s o z v => congrArg f (e _ _ _ _ ?_), fun s z t => by simp [Ph, Ph0, iH, HH, CC], fun s z t => congrArg f (e _ _ _ _ ?_)⟩
  --> s : S3;  o : Fin 2;  z v : ℝ
  --> ⊢ Ph0 p.Rm ((pm (s * s01, o).1) p.k) (oo (s * s01, o)) z 1 v = (pm s01) (Ph0 p.Rm ((pm (s, o).1) p.k) (oo (s, o)) z 1 v)
  · ext i; /-> i : Fin 3  ⊢ Ph0 p.Rm ((pm (s * s01, o).1) p.k) (oo (s * s01, o)) z 1 v i = (pm s01) … i -/ fin_cases i <;> simp [Ph0, iH, HH, oo, s01, add_comm]
  --> s : S3;  z t : ℝ
  --> ⊢ Ph0 p.Rm ((pm (s * s12, 1).1) p.k) (oo (s * s12, 1)) z t 1 = (pm s12) (Ph0 p.Rm ((pm (s, 1).1) p.k) (oo (s, 1)) z t 1)
  · have : CC 1 t 1 = 1 := by unfold CC; /-> ⊢ 1 + t ^ 2 + t - (2 * 1 - 1) * 1 * t * (1 + 1 * t) = 1 -/ ring
    ext i; /-> i : Fin 3  ⊢ Ph0 p.Rm ((pm (s * s12, 1).1) p.k) (oo (s * s12, 1)) z t 1 i = (pm s12) … i -/ fin_cases i <;> simp [Ph0, iH, HH, oo, s12, this, add_right_comm]

lemma ll_comp {E : Type} [NormedAddCommGroup E] [NormedSpace ℝ E] {g : V3 → E} {F : E → ℝ} (hg : LocallyLipschitz g)
    (h : ∀ G, ContDiffAt ℝ 1 F (g G)) : LocallyLipschitz fun G => F (g G) := fun G => by
  --> ⊢ ∃ K, ∃ t ∈ 𝓝 G, LipschitzOnWith K (fun G => F (g G)) t
  obtain ⟨K, s, hs, a⟩ := (h G).exists_lipschitzOnWith
  --> K : NNReal;  s : Set E;  hs : s ∈ 𝓝 (g G);  a : LipschitzOnWith K F s
  obtain ⟨L, t, ht, b⟩ := hg G
  --> L : NNReal;  t : Set V3;  ht : t ∈ 𝓝 G;  b : LipschitzOnWith L g t
  exact ⟨K * L, t ∩ g ⁻¹' s, inter_mem ht (hg.continuous.tendsto G hs), a.comp (b.mono inter_subset_left) fun _ h => h.2⟩
lemma ll_lip {f : V3 → ℝ} (h : LocallyLipschitz f) {R : ℝ} (z : ∀ G, R < ‖G‖ → f G = 0) : Lip f := by
  have s : HasCompactSupport f := .intro (isCompact_closedBall 0 R) fun G n => z G (by simpa using n)
  obtain ⟨K, hK⟩ := h.locallyLipschitzOn.exists_lipschitzOnWith_of_compact (isCompact_closedBall (0 : V3) (R + 1))
  --> K : NNReal;  hK : LipschitzOnWith K f (Metric.closedBall 0 (R + 1))
  obtain ⟨A, hA⟩ := s.exists_bound_of_continuous h.continuous
  --> A : ℝ;  hA : ∀ (x : V3), ‖f x‖ ≤ A
  have A0 := (norm_nonneg _).trans (hA 0)
  --> A0 : 0 ≤ A
  refine ⟨⟨_, LipschitzWith.of_dist_le' (K := K + 2 * A) fun x y => ?_⟩, s⟩
  --> x y : V3  ⊢ dist (f x) (f y) ≤ (↑K + 2 * A) * dist x y
  have d0 := dist_nonneg (x := x) (y := y)
  --> d0 : 0 ≤ dist x y
  by_cases d : 1 ≤ dist x y
  --> d : 1 ≤ dist x y
  · nlinarith [dist_le_norm_add_norm (f x) (f y), hA x, hA y, K.coe_nonneg]
  --> d : ¬1 ≤ dist x y
  by_cases c : R < ‖x‖ ∧ R < ‖y‖
  --> c : R < ‖x‖ ∧ R < ‖y‖
  · rw [z x c.1, z y c.2, dist_self]; /-> ⊢ 0 ≤ (↑K + 2 * A) * dist x y -/ positivity
  --> c : ¬(R < ‖x‖ ∧ R < ‖y‖)
  have := abs_le.1 (abs_norm_sub_norm_le x y); rw [← dist_eq_norm] at this
  --> this : -dist x y ≤ ‖x‖ - ‖y‖ ∧ ‖x‖ - ‖y‖ ≤ dist x y
  have := hK.dist_le_mul x (by rw [mem_closedBall_zero_iff]; /-> ⊢ ‖x‖ ≤ R + 1 -/ rcases not_and_or.1 c with c | c <;> linarith)
    y (by rw [mem_closedBall_zero_iff]; /-> ⊢ ‖y‖ ≤ R + 1 -/ rcases not_and_or.1 c with c | c <;> linarith)
  --> this : dist (f x) (f y) ≤ ↑K * dist x y
  nlinarith

lemma glue6 (S : S3 → F3) (m1 : ∀ s a c, 0 < a → S (s * s01) a a c = S s a a c) (m2 : ∀ s a b, 0 < a → 0 < b → S (s * s12) a b b = S s a b b)
    (ll : ∀ s (a b c : V3 → ℝ), LocallyLipschitz a → LocallyLipschitz b → LocallyLipschitz c → (∀ G, 0 < a G) → (∀ G, 0 < b G) →
      LocallyLipschitz fun G => S s (a G) (b G) (c G)) {η : ℝ} (hη : 0 < η) :
    ∃ u : V3 → ℝ, LocallyLipschitz u ∧ ∀ (G : V3) (s : S3), |G (s 0)| ≤ |G (s 1)| → |G (s 1)| ≤ |G (s 2)| →
      u G = S s (max |G (s 0)| η) (max |G (s 1)| η) (max |G (s 2)| η) := by
  let T := fun s (A B C : ℝ) => S s (min A (min B C)) (min B C) C + -1 / 2 * (S s (min A (min B C)) (min B C) (min B C) +
    S s (min A (min B C)) (min A (min B C)) C) + 1 / 6 * S s (min A (min B C)) (min A (min B C)) (min A (min B C))
  refine ⟨fun G => ∑ s : S3, T s (max |G (s 0)| η) (max |G (s 1)| η) (max |G (s 2)| η), ?_, fun G s h1 h2 => ?_⟩
  --> ⊢ LocallyLipschitz fun G => ∑ s, T s (max |G (s 0)| η) (max |G (s 1)| η) (max |G (s 2)| η)
  · rw [← Finset.sum_fn]
    --> ⊢ LocallyLipschitz (∑ c, fun G => T c (max |G (c 0)| η) (max |G (c 1)| η) (max |G (c 2)| η))
    refine Finset.sum_induction _ LocallyLipschitz (fun _ _ a b => a.add b) (.const 0) fun s _ => ?_
    --> s : S3;  x✝ : s ∈ Finset.univ
    --> ⊢ LocallyLipschitz fun G => T s (max |G (s 0)| η) (max |G (s 1)| η) (max |G (s 2)| η)
    have c : ∀ i, LocallyLipschitz fun G : V3 => max |G i| η := fun i => (((lipschitzWith_one_norm (E := ℝ)).comp (LipschitzWith.eval (α := fun _ : Fin 3 => ℝ) i)).max_const η).locallyLipschitz
    have m := (c (s 1)).min (c (s 2)); have a := (c (s 0)).min m
    --> m : LocallyLipschitz fun x => min (max |x (s 1)| η) (max |x (s 2)| η)
    --> a : LocallyLipschitz fun x => min (max |x (s 0)| η) (min (max |x (s 1)| η) (max |x (s 2)| η))
    have k : ∀ (x : ℝ) {f : V3 → ℝ}, LocallyLipschitz f → LocallyLipschitz fun G => x * f G := fun x f h => ll_comp h fun _ => by fun_prop
    refine ((ll s _ _ _ a m (c _) ?_ ?_).add (k _ ((ll s _ _ _ a m m ?_ ?_).add (ll s _ _ _ a a (c _) ?_ ?_)))).add (k _ (ll s _ _ _ a a a ?_ ?_)) <;>
      intro G <;> positivity
  --> G : V3;  s : S3;  h1 : |G (s 0)| ≤ |G (s 1)|;  h2 : |G (s 1)| ≤ |G (s 2)|
  --> ⊢ (fun G => ∑ s, T s (max |G (s 0)| η) (max |G (s 1)| η) (max |G (s 2)| η)) G = …
  dsimp only
  --> ⊢ ∑ s, T s (max |G (s 0)| η) (max |G (s 1)| η) (max |G (s 2)| η) = S s (max |G (s 0)| η) (max |G (s 1)| η) (max |G (s 2)| η)
  rw [← Equiv.sum_comp (Equiv.mulLeft s), show (Finset.univ : Finset S3) = {1, s01, s12, s12 * s01, s01 * s12, s01 * s12 * s01} by decide]
  --> ⊢ ∑ i ∈ {1, s01, s12, s12 * s01, s01 * s12, s01 * s12 * s01}, T ((Equiv.mulLeft s) i) (max |G (((Equiv.mulLeft s) i) 0)| η) (max |G (((Equiv.mulLeft s) i) 1)| η) (max |G (((Equiv.mulLeft s) i) 2)| η) = …
  repeat rw [Finset.sum_insert (by decide)]
  simp only [Finset.sum_singleton, Equiv.coe_mulLeft, mul_one, Equiv.Perm.mul_apply, ← mul_assoc,
    show s01 0 = 1 ∧ s01 1 = 0 ∧ s01 2 = 2 ∧ s12 0 = 0 ∧ s12 1 = 2 ∧ s12 2 = 1 by decide]
  replace h1 := max_le_max h1 (le_refl η); replace h2 := max_le_max h2 (le_refl η)
  --> h1 : max |G (s 0)| η ≤ max |G (s 1)| η;  h2 : max |G (s 1)| η ≤ max |G (s 2)| η  ⊢ (long)
  have a0 : 0 < max |G (s 0)| η := by positivity
  generalize max |G (s 0)| η = a at *; generalize max |G (s 1)| η = b at *; generalize max |G (s 2)| η = c at *
  --> a : ℝ;  a0 : 0 < a;  b : ℝ;  h1 : a ≤ b;  c : ℝ;  h2 : b ≤ c
  --> ⊢ T s a b c + (T (s * s01) b a c + (T (s * s12) a c b + (T (s * s12 * s01) c a b + (T (s * s01 * s12) b c a + T (s * s01 * s12 * s01) c b a)))) = S s a b c
  simp only [T, min_eq_left, min_eq_right, h1, h2, h1.trans h2, m1, m2, a0, a0.trans_le h1]; ring

lemma glue {W : Pt → F3} (m : Match W) (sm : ∀ P, ContDiff ℝ 1 fun q : ℝ × ℝ × ℝ => W P q.1 q.2.1 q.2.2) (z1 : ∀ P t v, W P 1 t v = 0)
    {δ : ℝ} (hδ : 0 < δ) (z0 : ∀ P z t v, z ≤ δ ∨ t ≤ δ → W P z t v = 0) : ∃ u, Lip u ∧
    (∀ P, ∀ z ∈ OO, ∀ t ∈ OO, ∀ v ∈ OO, u (Ph p P z t v) = W P z t v) ∧ ∀ G, p.Rm ^ 2 < ∑ i, p.k i * G i → u G = 0 := by
  have R0 := p.Rm0; have H0 := p.Hm0; have k0 := fun i => p.km0.trans_le (p.kmin i)
  --> R0 : 0 < p.Rm;  H0 : 0 < p.Hm;  k0 : ∀ (i : Fin 3), 0 < p.k i
  let Z := fun (s : S3) (a b c : ℝ) => min (√(max (p.k (s 0) * a + p.k (s 1) * b + p.k (s 2) * c) ((p.Rm * δ) ^ 2)) / p.Rm) 1
  let U := fun s (z t x : ℝ) => W (s, 1) z t (max (x / (1 + t)) 0) + W (s, 0) z t (max (-x) 0) - W (s, 0) z t 0
  let S := fun s (a b c : ℝ) => U s (Z s a b c) √(a / b) ((a + b - c) / (b * √(a / b)) + 1)
  obtain ⟨η, hη⟩ : ∃ η, η = (p.Rm * δ) ^ 2 * δ ^ 2 / p.Hm := ⟨_, rfl⟩
  have η0 : 0 < η := by rw [hη]; /-> ⊢ 0 < (p.Rm * δ) ^ 2 * δ ^ 2 / p.Hm -/ positivity
  obtain ⟨u, ul, ue⟩ := glue6 S (fun s a c h => by
    --> s : S3;  a c : ℝ;  h : 0 < a  ⊢ S (s * s01) a a c = S s a a c
    have : Z (s * s01) a a c = Z s a a c := by simp [Z, s01, add_comm]
    simp only [S, U, this, div_self h.ne', Real.sqrt_one, m.t1]) (fun s a b ha hb => by
    --> s : S3;  a b : ℝ;  ha : 0 < a;  hb : 0 < b  ⊢ S (s * s12) a b b = S s a b b
    have : Z (s * s12) a b b = Z s a b b := by simp [Z, s12, add_right_comm]
    have e : a / (b * √(a / b)) + 1 = 1 + √(a / b) := by rw [← div_div, Real.div_sqrt, add_comm]
    have q : 0 < 1 + √(a / b) := by positivity
    simp only [S, U, this, e, div_self q.ne', max_eq_left zero_le_one, m.v1, max_eq_right (neg_nonpos.2 q.le), add_sub_cancel_right])
    (fun s a b c la lb lc ha hb => by
      --> s : S3;  a b c : V3 → ℝ;  la : LocallyLipschitz a;  lb : LocallyLipschitz b;  lc : LocallyLipschitz c
      --> ha : ∀ (G : V3), 0 < a G;  hb : ∀ (G : V3), 0 < b G
      --> ⊢ LocallyLipschitz fun G => S s (a G) (b G) (c G)
      have l := la.prodMk (lb.prodMk lc)
      --> l : LocallyLipschitz fun x => (a x, b x, c x)
      have ct : ∀ G, ContDiffAt ℝ 1 (fun q : ℝ × ℝ × ℝ => √(q.1 / q.2.1)) (a G, b G, c G) := fun G =>
        (contDiffAt_fst.div contDiffAt_snd.fst (hb G).ne').sqrt (div_pos (ha G) (hb G)).ne'
      have lt := ll_comp l ct
      --> lt : LocallyLipschitz fun G => √((a G, b G, c G).1 / (a G, b G, c G).2.1)
      have lx := ll_comp (F := fun q : ℝ × ℝ × ℝ => (q.1 + q.2.1 - q.2.2) / (q.2.1 * √(q.1 / q.2.1)) + 1) l fun G =>
        (ContDiffAt.div (by fun_prop) (contDiffAt_snd.fst.mul (ct G)) (by have := ha G; have := hb G; dsimp only; positivity)).add contDiffAt_const
      --> lx : LocallyLipschitz fun G => ((a G, b G, c G).1 + (a G, b G, c G).2.1 - (a G, b G, c G).2.2) / ((a G, b G, c G).2.1 * √((a G, b G, c G).1 / (a G, b G, c G).2.1)) + 1
      have lz : LocallyLipschitz fun G => Z s (a G) (b G) (c G) := (ll_comp (F := fun x => √x / p.Rm)
        ((ll_comp (F := fun q : ℝ × ℝ × ℝ => p.k (s 0) * q.1 + p.k (s 1) * q.2.1 + p.k (s 2) * q.2.2) l fun G => by fun_prop).max_const ((p.Rm * δ) ^ 2))
        fun G => (Real.contDiffAt_sqrt (by positivity)).div_const _).min_const 1
      have w := fun P {v : V3 → ℝ} (h : LocallyLipschitz v) => ll_comp (lz.prodMk (lt.prodMk h)) fun _ => (sm P).contDiffAt
      --> w : ∀ (P : Pt) {v : V3 → ℝ}, LocallyLipschitz v → LocallyLipschitz fun G => W P (Z s (a G) (b G) (c G), √((a G, b G, c G).1 / (a G, b G, c G).2.1), v G).1 (Z s (a G) (b G) (c G), √((a G, b G, c G).1 / (a G, b G, c G).2.1), v G).2.1 (Z s (a G) (b G) (c G), √((a G, b G, c G).1 / (a G, b G, c G).2.1), v G).2.2
      exact ((w _ ((ll_comp (F := fun q : ℝ × ℝ => q.1 / (1 + q.2)) (lx.prodMk lt) fun G =>
        ContDiffAt.div (by fun_prop) (by fun_prop) (by dsimp only; positivity)).max_const 0)).add (w _ (lx.neg.max_const 0))).sub (w _ (.const 0))) η0
  --> u : V3 → ℝ;  ul : LocallyLipschitz u
  --> ue : ∀ (G : V3) (s : S3), |G (s 0)| ≤ |G (s 1)| → |G (s 1)| ≤ |G (s 2)| → u G = S s (max |G (s 0)| η) (max |G (s 1)| η) (max |G (s 2)| η)
  have far : ∀ G, p.Rm ^ 2 < ∑ i, p.k i * |G i| → u G = 0 := fun G h => by
    --> G : V3;  h : p.Rm ^ 2 < ∑ i, p.k i * |G i|
    have s := Tuple.monotone_sort fun i => |G i|
    --> s : Monotone ((fun i => |G i|) ∘ ⇑(Tuple.sort fun i => |G i|))
    generalize Tuple.sort (fun i => |G i|) = r at s
    --> r : Equiv.Perm (Fin 3);  s : Monotone ((fun i => |G i|) ∘ ⇑r)
    rw [ue G r (s (by decide)) (s (by decide))]
    --> ⊢ S r (max |G (r 0)| η) (max |G (r 1)| η) (max |G (r 2)| η) = 0
    rw [← Equiv.sum_comp r, Fin.sum_univ_three] at h
    --> h : p.Rm ^ 2 < p.k (r 0) * |G (r 0)| + p.k (r 1) * |G (r 1)| + p.k (r 2) * |G (r 2)|
    have : Z r (max |G (r 0)| η) (max |G (r 1)| η) (max |G (r 2)| η) = 1 := min_eq_right ((one_le_div R0).2 (Real.le_sqrt_of_sq_le
      (le_max_of_le_left (h.le.trans (by gcongr <;> first | exact (k0 _).le | exact le_max_left _ _)))))
    simp only [S, U, this, z1]; /-> ⊢ 0 + 0 - 0 = 0 -/ ring
  refine ⟨u, ll_lip ul (R := p.Rm ^ 2 / p.km) fun G h => far G ?_, fun ⟨s, o⟩ z hz t ht v hv => ?_,
    fun G h => far G (h.trans_le (Finset.sum_le_sum fun i _ => mul_le_mul_of_nonneg_left (le_abs_self _) (k0 i).le))⟩
  --> G : V3;  h : p.Rm ^ 2 / p.km < ‖G‖  ⊢ p.Rm ^ 2 < ∑ i, p.k i * |G i|
  · contrapose! h
    --> h : ∑ i, p.k i * |G i| ≤ p.Rm ^ 2  ⊢ ‖G‖ ≤ p.Rm ^ 2 / p.km
    refine (pi_norm_le_iff_of_nonempty _).2 fun i => (le_div_iff₀' p.km0).2 ((mul_le_mul_of_nonneg_right (p.kmin i) (abs_nonneg (G i))).trans
      ((Finset.single_le_sum (f := fun i => p.k i * |G i|) (fun i _ => mul_nonneg (k0 i).le (abs_nonneg _)) (Finset.mem_univ i)).trans h))
  --> x✝ : Pt;  z : ℝ;  hz : z ∈ OO;  t : ℝ;  ht : t ∈ OO;  v : ℝ;  hv : v ∈ OO;  s : S3;  o : Fin 2
  --> ⊢ u (Ph p (s, o) z t v) = W (s, o) z t v
  have g := p.geo (s, o)
  --> g : Geo ((pm (s, o).1) p.k) (oo (s, o))
  have U0 : ∀ z t x, z ≤ δ ∨ t ≤ δ → U s z t x = 0 := fun z t x h => by simp only [U, z0 _ _ _ _ h]; /-> hz : z✝ ∈ OO;  ht : t✝ ∈ OO;  x : ℝ;  h : z ≤ δ ∨ t ≤ δ  ⊢ 0 + 0 - 0 = 0 -/ ring
  have small : ∀ a b c, a ≤ η → a ≤ b → 0 < b → c ≤ 4 * b → S s a b c = 0 := fun a b c h1 h2 b0 h3 => U0 _ _ _ (by
    --> a b c : ℝ;  h1 : a ≤ η;  h2 : a ≤ b;  b0 : 0 < b;  h3 : c ≤ 4 * b  ⊢ Z s a b c ≤ δ ∨ √(a / b) ≤ δ
    refine or_iff_not_imp_right.2 fun n => min_le_of_left_le ((div_le_iff₀' R0).2 (Real.sqrt_le_iff.2 ⟨by positivity, max_le ?_ le_rfl⟩))
    --> n : ¬√(a / b) ≤ δ  ⊢ p.k (s 0) * a + p.k (s 1) * b + p.k (s 2) * c ≤ (p.Rm * δ) ^ 2
    have := ((lt_div_iff₀ b0).1 ((Real.lt_sqrt hδ.le).1 (not_le.1 n))).trans_le h1
    --> this : δ ^ 2 * b < η
    rw [hη, lt_div_iff₀ H0] at this
    --> this : δ ^ 2 * b * p.Hm < (p.Rm * δ) ^ 2 * δ ^ 2
    have : p.Hm * b ≤ (p.Rm * δ) ^ 2 := le_of_mul_le_mul_right (by linarith) (pow_pos hδ 2)
    nlinarith [p.top s, k0 (s 0), k0 (s 2)])
  obtain ⟨C1, C4⟩ := g.C (oi ht) (oi hv)
  --> C1 : 1 ≤ CC (oo (s, o)) t v;  C4 : CC (oo (s, o)) t v ≤ 4
  have t0 := ht.1; have z0' := hz.1; have t1 := pow_le_one₀ (n := 2) t0.le ht.2.le
  --> t0 : 0 < t;  z0' : 0 < z;  t1 : t ^ 2 ≤ 1
  obtain ⟨b, hb⟩ : ∃ b, p.Rm ^ 2 * z ^ 2 * iH (pm s p.k) (oo (s, o)) t v = b := ⟨_, rfl⟩
  have b0 : 0 < b := hb ▸ mul_pos (by positivity) (ci_pos _)
  have o1 : b * t ^ 2 ≤ b := by nlinarith
  have o2 : b ≤ b * CC (oo (s, o)) t v := by nlinarith
  have o3 : b * CC (oo (s, o)) t v ≤ 4 * b := by nlinarith
  have := ue (Ph p (s, o) z t v) s
  --> this : |Ph p (s, o) z t v (s 0)| ≤ |Ph p (s, o) z t v (s 1)| → |Ph p (s, o) z t v (s 1)| ≤ |Ph p (s, o) z t v (s 2)| → u (Ph p (s, o) z t v) = S s (max |Ph p (s, o) z t v (s 0)| η) (max |Ph p (s, o) z t v (s 1)| η) (max |Ph p (s, o) z t v (s 2)| η)
  simp only [Ph, pm_apply, Equiv.symm_apply_apply, Ph0, Matrix.cons_val, hb, abs_of_pos b0, abs_of_pos (b0.trans_le o2), abs_of_pos (mul_pos b0 (pow_pos t0 2))] at this
  --> this : b * t ^ 2 ≤ b → b ≤ b * CC (oo (s, o)) t v → u ((pm (Equiv.symm s)) ![b * t ^ 2, b, b * CC (oo (s, o)) t v]) = S s (max (b * t ^ 2) η) (max b η) (max (b * CC (oo (s, o)) t v) η)
  rw [Ph, Ph0, hb, this o1 o2]
  --> ⊢ S s (max (b * t ^ 2) η) (max b η) (max (b * CC (oo (s, o)) t v) η) = W (s, o) z t v
  trans S s (b * t ^ 2) b (b * CC (oo (s, o)) t v)
  --> ⊢ … = S s (b * t ^ 2) b (b * CC (oo (s, o)) t v)
  · rcases le_total η (b * t ^ 2) with l | l
    --> l : η ≤ b * t ^ 2
    · rw [max_eq_left l, max_eq_left (l.trans o1), max_eq_left ((l.trans o1).trans o2)]
    --> l : b * t ^ 2 ≤ η
    · rw [small _ _ _ l o1 b0 o3, small _ _ _ (max_le l le_rfl) (max_le_max o1 le_rfl) (by positivity)]
      --> ⊢ max (b * CC (oo (s, o)) t v) η ≤ 4 * max b η
      apply max_le <;> linarith [le_max_left b η, le_max_right b η]
  --> ⊢ S s (b * t ^ 2) b (b * CC (oo (s, o)) t v) = W (s, o) z t v
  have e1 : p.k (s 0) * (b * t ^ 2) + p.k (s 1) * b + p.k (s 2) * (b * CC (oo (s, o)) t v) = (p.Rm * z) ^ 2 := by
    have := Ph_rad p (s, o) z (oi ht) (oi hv)
    --> this : ∑ i, p.k i * Ph p (s, o) z t v i = p.Rm ^ 2 * z ^ 2
    rw [← Equiv.sum_comp s, Fin.sum_univ_three] at this
    --> this : p.k (s 0) * Ph p (s, o) z t v (s 0) + p.k (s 1) * Ph p (s, o) z t v (s 1) + p.k (s 2) * Ph p (s, o) z t v (s 2) = p.Rm ^ 2 * z ^ 2
    simpa only [Ph, pm_apply, Equiv.symm_apply_apply, Ph0, Matrix.cons_val, hb, mul_pow] using this
  have e2 : √(b * t ^ 2 / b) = t := by rw [mul_div_cancel_left₀ _ b0.ne', Real.sqrt_sq t0.le]
  have e3 : (b * t ^ 2 + b - b * CC (oo (s, o)) t v) / (b * t) + 1 = (2 * oo (s, o) - 1) * v * (1 + oo (s, o) * t) := by unfold CC; field_simp; /-> ⊢ t ^ 2 + 1 - (1 + t ^ 2 + t - t * (2 * oo (s, o) - 1) * v * (1 + t * oo (s, o))) + t = t * (2 * oo (s, o) - 1) * v * (1 + t * oo (s, o)) -/ ring
  simp only [S, Z, e1, e2, e3]
  --> ⊢ U s (min (√(max ((p.Rm * z) ^ 2) ((p.Rm * δ) ^ 2)) / p.Rm) 1) t ((2 * oo (s, o) - 1) * v * (1 + oo (s, o) * t)) = W (s, o) z t v
  rcases le_total z δ with l | l
  --> l : z ≤ δ
  · rw [z0 _ _ _ _ (.inl l), max_eq_right (by gcongr), Real.sqrt_sq (by positivity), mul_div_cancel_left₀ _ R0.ne', U0 _ _ _ (.inl (min_le_left _ _))]
  --> l : δ ≤ z
  rw [max_eq_left (by gcongr), Real.sqrt_sq (by positivity), mul_div_cancel_left₀ _ R0.ne', min_eq_left hz.2.le]
  --> ⊢ U s z t ((2 * oo (s, o) - 1) * v * (1 + oo (s, o) * t)) = W (s, o) z t v
  have q : 0 < 1 + t := by positivity
  fin_cases o <;> norm_num [U, oo, hv.1.le, m.v0, q.ne', mul_nonneg hv.1.le q.le, neg_div, div_nonneg hv.1.le q.le]
end Y
end

/-! Temple's inequality, for a continuous trial function whose flux may jump between patches. -/
noncomputable section
namespace Y
open MeasureTheory Set Filter Topology
variable (p : Par)

/-- The residual in a patch, and half the jump of the flux on each of three faces. -/
def Res (e : V3) (U : Pt → ℕ → ℕ → ℕ → F3) (P : Pt) (m : ℕ) (z t v : ℝ) : ℝ :=
  if m = 0 then res (pm P.1 p.k) (oo P) e (U P) z t v
  else if m = 1 then (fX (pm P.1 p.k) (oo P) (U P) z 1 v + fX (pm (P.1 * s01) p.k) (oo P) (U (P.1 * s01, P.2)) z 1 v) / 2
  else if m = 2 then -(fY (pm P.1 p.k) 0 (U (P.1, 0)) z t 0 + fY (pm P.1 p.k) 1 (U (P.1, 1)) z t 0) / 2
  else oo P * (fY (pm P.1 p.k) 1 (U (P.1, 1)) z t 1 + fY (pm (P.1 * s12) p.k) 1 (U (P.1 * s12, 1)) z t 1) / 2
variable {U : Pt → ℕ → ℕ → ℕ → F3}
lemma Res_cont (e : V3) (h : ∀ P, Trial (U P)) (P : Pt) (m : ℕ) : Continuous fun q : ℝ × ℝ × ℝ => Res p e U P m q.1 q.2.1 q.2.2 := by
  have := fun P => (h P).c
  --> this : ∀ (P : Pt) (a b c : ℕ), Continuous fun p => U P a b c p.1 p.2.1 p.2.2
  unfold Res res lap fX fY; split_ifs <;> fun_prop
lemma symmetrize (n : Pt ≃ Pt) (w x r : Pt → F3) (cw : ∀ P, Continuous fun q : ℝ × ℝ × ℝ => w P q.1 q.2.1 q.2.2)
    (cx : ∀ P, Continuous fun q : ℝ × ℝ × ℝ => x P q.1 q.2.1 q.2.2)
    (h : ∀ P z t v, w P z t v * x P z t v + w (n P) z t v * x (n P) z t v = 2 * r P z t v) :
    ∑ P, IB (fun z t v => w P z t v * x P z t v) = ∑ P, IB (r P) := by
  have a := Equiv.sum_comp n fun P => IB fun z t v => w P z t v * x P z t v
  --> a : (∑ i, IB fun z t v => w (n i) z t v * x (n i) z t v) = ∑ i, IB fun z t v => w i z t v * x i z t v
  have b : ∑ P, (IB (fun z t v => w P z t v * x P z t v) + IB fun z t v => w (n P) z t v * x (n P) z t v) = ∑ P, 2 * IB (r P) :=
    Finset.sum_congr rfl fun P _ => by rw [IB_add (by fun_prop) (by fun_prop), IB_mul]; /-> P : Pt;  x✝ : P ∈ Finset.univ  ⊢ (IB fun z t v => w P z t v * x P z t v + w (n P) z t v * x (n P) z t v) = IB fun z t v => 2 * r P z t v -/ simp only [h]
  rw [Finset.sum_add_distrib, ← Finset.mul_sum] at b; /-> b : ((∑ x_1, IB fun z t v => w x_1 z t v * x x_1 z t v) + ∑ x_1, IB fun z t v => w (n x_1) z t v * x (n x_1) z t v) = 2 * ∑ i, IB (r i) -/ linarith
lemma green_sum (e : V3) (h : ∀ P, Trial (U P)) {W : Pt → Jet} (m : Match fun P => j0 (W P)) : QB p e (fun P => (h P).jet) W =
    ∑ P, ∑ m ∈ Finset.range 4, IB fun z t v => face (oo P) m (j0 (W P) z) t v * Res p e U P m z t v := by
  have := fun P => (h P).c
  --> this : ∀ (P : Pt) (a b c : ℕ), Continuous fun p => U P a b c p.1 p.2.1 p.2.2
  simp only [QB, green (p.geo _), sum4, Finset.sum_add_distrib]
  refine congrArg₂ _ (congrArg₂ _ (congrArg₂ _ (by simp [face, Res]) ?_) ?_) ?_
  --> ⊢ (∑ x, IB fun z x_1 v => j0 (W x) z 1 v * fX ((pm x.1) p.k) (oo x) (U x) z 1 v) = ∑ x, IB fun z t v => face (oo x) 1 (j0 (W x) z) t v * Res p e U x 1 z t v
  · refine symmetrize ((Equiv.mulRight s01).prodCongr 1) _ _ _ (fun P => by fun_prop) (fun P => by unfold fX; fun_prop) fun ⟨s, o⟩ z t v => ?_
    --> x✝ : Pt;  z t v : ℝ;  s : S3;  o : Fin 2
    --> ⊢ j0 (W (s, o)) z 1 v * fX ((pm (s, o).1) p.k) (oo (s, o)) (U (s, o)) z 1 v + j0 (W ((Equiv.prodCongr (Equiv.mulRight s01) 1) (s, o))) z 1 v * fX ((pm ((Equiv.prodCongr (Equiv.mulRight s01) 1) (s, o)).1) p.k) (oo ((Equiv.prodCongr (Equiv.mulRight s01) 1) (s, o))) (U ((Equiv.prodCongr (Equiv.mulRight s01) 1) (s, o))) z 1 v = 2 * (face (oo (s, o)) 1 (j0 (W (s, o)) z) t v * Res p e U (s, o) 1 z t v)
    simp [face, Res, m.t1, oo]; /-> ⊢ j0 (W (s, o)) z 1 v * fX ((pm s) p.k) (↑↑o) (U (s, o)) z 1 v + j0 (W (s, o)) z 1 v * fX ((pm (s * s01)) p.k) (↑↑o) (U (s * s01, o)) z 1 v = 2 * (j0 (W (s, o)) z 1 v * ((fX ((pm s) p.k) (↑↑o) (U (s, o)) z 1 v + fX ((pm (s * s01)) p.k) (↑↑o) (U (s * s01, o)) z 1 v) / 2)) -/ ring
  --> ⊢ (∑ x, IB fun z t x_1 => j0 (W x) z t 0 * -fY ((pm x.1) p.k) (oo x) (U x) z t 0) = ∑ x, IB fun z t v => face (oo x) 2 (j0 (W x) z) t v * Res p e U x 2 z t v
  · refine symmetrize (Equiv.prodCongr 1 (.swap 0 1)) _ _ _ (fun P => by fun_prop) (fun P => by unfold fY; fun_prop) fun ⟨s, o⟩ z t v => ?_
    --> x✝ : Pt;  z t v : ℝ;  s : S3;  o : Fin 2
    --> ⊢ j0 (W (s, o)) z t 0 * -fY ((pm (s, o).1) p.k) (oo (s, o)) (U (s, o)) z t 0 + j0 (W ((Equiv.prodCongr 1 (Equiv.swap 0 1)) (s, o))) z t 0 * -fY ((pm ((Equiv.prodCongr 1 (Equiv.swap 0 1)) (s, o)).1) p.k) (oo ((Equiv.prodCongr 1 (Equiv.swap 0 1)) (s, o))) (U ((Equiv.prodCongr 1 (Equiv.swap 0 1)) (s, o))) z t 0 = 2 * (face (oo (s, o)) 2 (j0 (W (s, o)) z) t v * Res p e U (s, o) 2 z t v)
    fin_cases o <;> simp [face, Res, m.v0, oo] <;> ring
  --> ⊢ (∑ x, IB fun z t x_1 => oo x * j0 (W x) z t 1 * fY ((pm x.1) p.k) (oo x) (U x) z t 1) = ∑ x, IB fun z t v => face (oo x) 3 (j0 (W x) z) t v * Res p e U x 3 z t v
  · refine symmetrize ((Equiv.mulRight s12).prodCongr 1) _ _ _ (fun P => by fun_prop) (fun P => by unfold fY; fun_prop) fun ⟨s, o⟩ z t v => ?_
    --> x✝ : Pt;  z t v : ℝ;  s : S3;  o : Fin 2  ⊢ (long)
    fin_cases o <;> simp [face, Res, m.v1, oo] <;> ring

lemma coercive {sig : ℝ} (hs : 0 ≤ sig) (kap : ℝ) {f : V3 → ℝ} (hf : Lip f) :
    TT p.k f f ≤ 2 * QQ p.k (Vr sig kap) f f + 12 * kap ^ 2 / p.km * NN f := by
  have k0 := p.km0
  --> k0 : 0 < p.km
  have i1 := (intP li_Hd hf hf).const_mul (-(p.km / 8)); have i2 := (intP (locallyIntegrable_const 1) hf hf).const_mul (6 * kap ^ 2 / p.km)
  --> i1 : Integrable (fun x => -(p.km / 8) * (Hd x * (f x * f x))) mu
  --> i2 : Integrable (fun x => 6 * kap ^ 2 / p.km * (1 * (f x * f x))) mu
  have := integral_mono_ae (i1.sub i2) (intP (li_Vr sig kap) hf hf) (ae_cone.mono fun G hG => by
    --> G : V3;  hG : G ∈ cone
    --> ⊢ ((fun x => -(p.km / 8) * (Hd x * (f x * f x))) - fun x => 6 * kap ^ 2 / p.km * (1 * (f x * f x))) G ≤ (fun G => Vr sig kap G * (f G * f G)) G
    have a : ∀ i, kap * (1 / √(G i)) ≤ p.km / 8 * (1 / G i) + 2 * kap ^ 2 / p.km := fun i => by
      --> i : Fin 3  ⊢ kap * (1 / √(G i)) ≤ p.km / 8 * (1 / G i) + 2 * kap ^ 2 / p.km
      rw [show 1 / G i = (1 / √(G i)) ^ 2 by rw [div_pow, Real.sq_sqrt (cone_pos hG i).le, one_pow]]
      --> ⊢ kap * (1 / √(G i)) ≤ p.km / 8 * (1 / √(G i)) ^ 2 + 2 * kap ^ 2 / p.km
      generalize 1 / √(G i) = x; field_simp; /-> x : ℝ  ⊢ kap * x * p.km * 8 ≤ x ^ 2 * p.km ^ 2 + kap ^ 2 * 8 * 2 -/ nlinarith [sq_nonneg (p.km * x - 4 * kap)]
    have b : 0 ≤ Ls G := le_trans (by positivity) (Ls_bounds hG).1
    simp only [Pi.sub_apply, Vr, Hd]; /-> ⊢ -(p.km / 8) * ((1 / G 0 + 1 / G 1 + 1 / G 2) * (f G * f G)) - 6 * kap ^ 2 / p.km * (1 * (f G * f G)) ≤ (sig * Ls G - kap * (1 / √(G 0) + 1 / √(G 1) + 1 / √(G 2))) * (f G * f G) -/ linear_combination f G ^ 2 * (a 0 + a 1 + a 2 + sig * b))
  --> this : ∫ (x : V3), ((fun x => -(p.km / 8) * (Hd x * (f x * f x))) - fun x => 6 * kap ^ 2 / p.km * (1 * (f x * f x))) x ∂mu ≤ ∫ (x : V3), Vr sig kap x * (f x * f x) ∂mu
  rw [integral_sub' i1 i2, integral_const_mul, integral_const_mul] at this
  --> this : -(p.km / 8) * ∫ (a : V3), Hd a * (f a * f a) ∂mu - 6 * kap ^ 2 / p.km * ∫ (a : V3), 1 * (f a * f a) ∂mu ≤ …
  have h := hardy k0.le p.kmin hf
  --> h : p.km / 4 * PP Hd f f ≤ TT p.k f f
  unfold QQ NN PP at *; /-> h : p.km / 4 * ∫ (G : V3), Hd G * (f G * f G) ∂mu ≤ TT p.k f f  ⊢ TT p.k f f ≤ 2 * (TT p.k f f + ∫ (G : V3), Vr sig kap G * (f G * f G) ∂mu) + 12 * kap ^ 2 / p.km * ∫ (G : V3), (fun x => 1) G * (f G * f G) ∂mu -/ linear_combination 2 * this + h

theorem temple {sig kap ρ E Δ κ err a1 N : ℝ} (hs : 0 ≤ sig)
    (gap : ∀ f g, Sm f → Sm g → QQ p.k (fun G => Vr sig kap G - ρ) g g < 0 →
      ∃ b : ℝ, 0 ≤ QQ p.k (fun G => Vr sig kap G - ρ) (fun G => f G + b * g G) (fun G => f G + b * g G))
    (h : ∀ P, Trial (U P)) (mt : Match fun P => U P 0 0 0) (hg : E < ρ) (κ0 : 0 ≤ κ) (hκ : 2 * E + 12 * kap ^ 2 / p.km ≤ κ * (ρ - E))
    (Δ0 : 0 ≤ Δ) (hΔ : 100 * Δ ≤ ρ - E)
    (neg : ∑ P, ∑ m ∈ Finset.range 4, IB (fun z t v => face (oo P) m (U P 0 0 0 z) t v * Res p (ev p sig kap E) U P m z t v) ∈ Ico (-a1) 0)
    (herr : ∑ P, ∑ m ∈ Finset.range 4, fw m * IB (fun z t v => Res p (ev p sig kap E) U P m z t v ^ 2) ≤ err)
    (hN : N ≤ ∑ P, IB fun z t v => nW (pm P.1 p.k) (oo P) t v * (z * U P 0 0 0 z t v) ^ 2)
    (fin : 1.1 * (p.Ct * (2 + κ) * err / 0.9 + a1) ≤ Δ * (p.Rm ^ 2 * N)) :
    (∀ f, Sm f → 0 ≤ QQ p.k (fun G => Vr sig kap G - (E - Δ)) f f) ∧ ¬ ∀ f, Sm f → 0 ≤ QQ p.k (fun G => Vr sig kap G - E) f f := by
  obtain ⟨c, hc⟩ : ∃ c, 4 * p.Rm ^ 4 = c := ⟨_, rfl⟩
  have c0 : 0 < c := by have := p.Rm0; rw [← hc]; /-> this : 0 < p.Rm  ⊢ 0 < 4 * p.Rm ^ 4 -/ positivity
  have Ct0 : 0 < p.Ct := by have := p.Hm0; have := p.km0; unfold Par.Ct; /-> this✝ : 0 < p.Hm;  this : 0 < p.km  ⊢ 0 < 2.475 * p.Hm ^ 2 / p.km + p.Hm / 8 -/ positivity
  have lv := li_sub (li_Vr sig kap)
  --> lv : ∀ (b : ℝ), LocallyIntegrable (fun G => Vr sig kap G - b) mu
  have gs := @green_sum p U (ev p sig kap E) h
  --> gs : ∀ {W : Pt → Jet}, (Match fun P => j0 (W P)) → QB p (ev p sig kap E) (fun P => ⋯.jet) W = ∑ P, ∑ m ∈ Finset.range 4, IB fun z t v => face (oo P) m (j0 (W P) z) t v * Res p (ev p sig kap E) U P m z t v
  obtain ⟨J, hJ, J0⟩ : ∃ J : Pt → Jet, (fun P => (h P).jet) = J ∧ ∀ P, U P 0 0 0 = j0 (J P) := ⟨_, rfl, fun _ => rfl⟩
  rw [hJ] at gs; simp only [J0] at neg mt hN; rw [← gs mt] at neg
  --> gs : ∀ {W : Pt → Jet}, (Match fun P => j0 (W P)) → QB p (ev p sig kap E) J W = …
  --> neg : QB p (ev p sig kap E) J J ∈ Ico (-a1) 0;  mt : Match fun P => j0 (J P)
  --> hN : N ≤ ∑ x, IB fun z t v => nW ((pm x.1) p.k) (oo x) t v * (z * j0 (J x) z t v) ^ 2
  let Jn := fun (n : ℝ) P => (J P).cut n
  have Jn0 : ∀ n P z t v, j0 (Jn n P) z t v = eta (n * z) * eta (n * t) * j0 (J P) z t v := fun _ _ _ _ _ => rfl
  have mn : ∀ n, Match fun P => j0 (Jn n P) := fun n => ⟨by simp [Jn0, mt.t1], by simp [Jn0, mt.v0], by simp [Jn0, mt.v1]⟩
  have ex : ∀ᶠ n in atTop, ∃ u, Lip u ∧ Rep p u (Jn n) ∧ ∀ X f A, Lip f → Rep p f A → QQ p.k (fun G => Vr sig kap G - X) f u = c * QB p (ev p sig kap X) A (Jn n) := by
    filter_upwards [eventually_gt_atTop 0] with n n0
    --> n : ℝ;  n0 : 0 < n
    have z0 : ∀ P z t v, z ≤ 1 / n ∨ t ≤ 1 / n → j0 (Jn n P) z t v = 0 := fun P z t v l => by
      --> P : Pt;  z t v : ℝ;  l : z ≤ 1 / n ∨ t ≤ 1 / n  ⊢ j0 (Jn n P) z t v = 0
      rcases l with l | l <;> simp [Jn0, eta0 ((le_div_iff₀' n0).1 l)]
    obtain ⟨u, a, b, d⟩ := glue p (mn n) (fun P => contDiff_iff_contDiffAt.2 fun q => by
      --> P : Pt;  q : ℝ × ℝ × ℝ  ⊢ ContDiffAt ℝ 1 (fun q => j0 (Jn n P) q.1 q.2.1 q.2.2) q
      by_cases! l : 0 < min q.1 q.2.1
      --> l : 0 < min q.1 q.2.1
      · simp only [Jn0, ← J0]; /-> ⊢ ContDiffAt ℝ 1 (fun q => eta (n * q.1) * eta (n * q.2.1) * U P 0 0 0 q.1 q.2.1 q.2.2) q -/ exact ContDiffAt.mul (by fun_prop) ((h P).sm q (lt_min_iff.1 l).1 (lt_min_iff.1 l).2)
      --> l : min q.1 q.2.1 ≤ 0
      exact contDiffAt_const.congr_of_eventuallyEq ((((continuous_fst.min continuous_snd.fst).tendsto q).eventually_lt_const
        (l.trans_lt (one_div_pos.2 n0))).mono fun q l => z0 _ _ _ _ (min_le_iff.1 l.le)))
      (fun P t v => by simp [Jn0, ← J0, (h P).zero]) (one_div_pos.2 n0) z0
    --> u : V3 → ℝ;  a : Lip u
    --> b : ∀ (P : Pt), ∀ z ∈ OO, ∀ t ∈ OO, ∀ v ∈ OO, u (Ph p P z t v) = j0 (Jn n P) z t v
    --> d : ∀ (G : V3), p.Rm ^ 2 < ∑ i, p.k i * G i → u G = 0
    exact ⟨u, a, b, fun X f A x y => hc ▸ QQ_box p _ _ _ x a y b fun G _ => d G⟩
  have l1 : ∀ e W, Tendsto (fun n => c * QB p e W (Jn n)) atTop (𝓝 (c * QB p e W J)) := fun e W => (tendsto_finset_sum _ fun P _ => qb_lim1 ..).const_mul c
  have l2 : ∀ e, Tendsto (fun n => c * QB p e (Jn n) (Jn n)) atTop (𝓝 (c * QB p e J J)) := fun e => (tendsto_finset_sum _ fun P _ => qb_lim2 ..).const_mul c
  refine ⟨fun f hf => ?_, fun H => (mul_neg_of_pos_of_neg c0 neg.2).not_ge (ge_of_tendsto (l2 _)
    (ex.mono fun n ⟨u, a, b, d⟩ => (dense_pos (lv E) H a).trans (d E u _ a b).le))⟩
  --> f : V3 → ℝ;  hf : Sm f  ⊢ 0 ≤ QQ p.k (fun G => Vr sig kap G - (E - Δ)) f f
  let F := pb p hf
  have rF : Rep p f F := fun _ _ _ _ _ _ _ => rfl
  have mF : Match fun P => j0 (F P) := match_pb p f
  clear_value F
  let q := fun (X b : ℝ) (W : Pt → Jet) => QQ p.k (fun G => Vr sig kap G - X) f f + 2 * b * (c * QB p (ev p sig kap X) F W) + b ^ 2 * (c * QB p (ev p sig kap X) W W)
  have lq : ∀ X b, Tendsto (fun n => q X b (Jn n)) atTop (𝓝 (q X b J)) := fun X b => (((l1 _ _).const_mul _).const_add _).add ((l2 _).const_mul _)
  have ev1 : ∀ b s, ∀ᶠ n in atTop, q ρ b (Jn n) ≤ q E b (Jn n) ∧ 2 * s * (c * QB p (ev p sig kap E) F J + b * (c * QB p (ev p sig kap E) J (Jn n))) ≤
      p.Ct * (2 * q E b (Jn n) + κ * (q E b (Jn n) - q ρ b (Jn n))) + s ^ 2 * (c * err) := fun b s => ex.mono fun n ⟨u, a, r, d⟩ => by
    --> b s n : ℝ
    --> x✝ : ∃ u, Lip u ∧ Rep p u (Jn n) ∧ ∀ (X : ℝ) (f : V3 → ℝ) (A : Pt → Jet), Lip f → Rep p f A → QQ p.k (fun G => Vr sig kap G - X) f u = c * QB p (ev p sig kap X) A (Jn n)
    --> u : V3 → ℝ;  a : Lip u;  r : Rep p u (Jn n)
    --> d : ∀ (X : ℝ) (f : V3 → ℝ) (A : Pt → Jet), Lip f → Rep p f A → QQ p.k (fun G => Vr sig kap G - X) f u = c * QB p (ev p sig kap X) A (Jn n)
    --> ⊢ q ρ b (Jn n) ≤ q E b (Jn n) ∧ 2 * s * (c * QB p (ev p sig kap E) F J + b * (c * QB p (ev p sig kap E) J (Jn n))) ≤ p.Ct * (2 * q E b (Jn n) + κ * (q E b (Jn n) - q ρ b (Jn n))) + s ^ 2 * (c * err)
    have w := hf.lip.comb a b
    --> w : Lip fun G => f G + b * u G
    have e : ∀ X, q X b (Jn n) = QQ p.k (Vr sig kap) (fun G => f G + b * u G) (fun G => f G + b * u G) - X * NN fun G => f G + b * u G := fun X => by
      --> X : ℝ
      --> ⊢ q X b (Jn n) = (QQ p.k (Vr sig kap) (fun G => f G + b * u G) fun G => f G + b * u G) - X * NN fun G => f G + b * u G
      rw [← QQ_shift _ (li_Vr sig kap) w, QQ_sq _ (lv X) hf.lip a, d X f F hf.lip rF, d X u _ a r]
    have n0 := NN_nonneg fun G => f G + b * u G
    --> n0 : 0 ≤ NN fun G => f G + b * u G
    rw [e, e]; refine ⟨by nlinarith, ?_⟩
    --> ⊢ … ≤ p.Ct * (2 * ((QQ p.k (Vr sig kap) (fun G => f G + b * u G) fun G => f G + b * u G) - E * NN fun G => f G + b * u G) + κ * (((QQ p.k (Vr sig kap) (fun G => f G + b * u G) fun G => f G + b * u G) - E * NN fun G => f G + b * u G) - ((QQ p.k (Vr sig kap) (fun G => f G + b * u G) fun G => f G + b * u G) - ρ * NN fun G => f G + b * u G))) + s ^ 2 * (c * err)
    let W := fun P => (F P).comb (Jn n P) b
    have W0 : ∀ P z t v, j0 (W P) z t v = j0 (F P) z t v + b * j0 (Jn n P) z t v := fun _ _ _ _ => rfl
    have t1 := trace_le p (A := W) w fun P z x t y v w => by rw [W0, ← rF P z x t y v w, ← r P z x t y v w]
    --> t1 : 4 * p.Rm ^ 4 * ∑ P, ∑ m ∈ Finset.range 4, (IB fun z t v => face (oo P) m (j0 (W P) z) t v ^ 2) / fw m ≤ p.Ct * TT p.k (fun G => f G + b * u G) fun G => f G + b * u G
    have t2 : QB p (ev p sig kap E) J W = QB p (ev p sig kap E) F J + b * QB p (ev p sig kap E) J (Jn n) := by
      simp only [QB, W, qb_comb, Finset.sum_add_distrib, Finset.mul_sum, qb_symm _ _ _ (F _)]
    clear_value W
    have t3 : 2 * s * QB p (ev p sig kap E) J W ≤ ∑ P, ∑ m ∈ Finset.range 4, IB (fun z t v => face (oo P) m (j0 (W P) z) t v ^ 2) / fw m + s ^ 2 * err := by
      rw [gs ⟨by simp [W0, mF.t1, (mn n).t1], by simp [W0, mF.v0, (mn n).v0], by simp [W0, mF.v1, (mn n).v1]⟩]
      --> ⊢ (2 * s * ∑ P, ∑ m ∈ Finset.range 4, IB fun z t v => face (oo P) m (j0 (W P) z) t v * Res p (ev p sig kap E) U P m z t v) ≤ …
      grw [← herr]; simp only [Finset.mul_sum, ← Finset.sum_add_distrib]
      --> ⊢ (∑ x, ∑ i ∈ Finset.range 4, 2 * s * IB fun z t v => face (oo x) i (j0 (W x) z) t v * Res p (ev p sig kap E) U x i z t v) ≤ ∑ x, ∑ x_1 ∈ Finset.range 4, ((IB fun z t v => face (oo x) x_1 (j0 (W x) z) t v ^ 2) / fw x_1 + s ^ 2 * (fw x_1 * IB fun z t v => Res p (ev p sig kap E) U x x_1 z t v ^ 2))
      refine Finset.sum_le_sum fun P _ => Finset.sum_le_sum fun m _ => sub_nonneg.1 ?_
      --> P : Pt;  x✝¹ : P ∈ Finset.univ;  m : ℕ;  x✝ : m ∈ Finset.range 4
      --> ⊢ 0 ≤ (IB fun z t v => face (oo P) m (j0 (W P) z) t v ^ 2) / fw m + s ^ 2 * (fw m * IB fun z t v => Res p (ev p sig kap E) U P m z t v ^ 2) - 2 * s * IB fun z t v => face (oo P) m (j0 (W P) z) t v * Res p (ev p sig kap E) U P m z t v
      have x := Res_cont p (ev p sig kap E) h P m; have y := face_cont (oo P) m (j0_cont (W P))
      --> x : Continuous fun q => Res p (ev p sig kap E) U P m q.1 q.2.1 q.2.2
      --> y : Continuous fun p => face (oo P) m (j0 (W P) p.1) p.2.1 p.2.2
      rw [div_eq_inv_mul, ← mul_assoc, IB_mul, IB_mul, IB_mul, IB_add ((y.fun_pow 2).const_mul _) ((x.fun_pow 2).const_mul _),
        IB_sub (((y.fun_pow 2).const_mul _).fun_add ((x.fun_pow 2).const_mul _)) ((y.fun_mul x).const_mul _)]
      --> ⊢ 0 ≤ IB fun z t v => (fw m)⁻¹ * face (oo P) m (j0 (W P) z) t v ^ 2 + s ^ 2 * fw m * … - 2 * s * (face (oo P) m (j0 (W P) z) t v * Res p (ev p sig kap E) U P m z t v)
      exact IB_nonneg fun z t _ v _ => by
        --> z t : ℝ;  x✝¹ : t ∈ II;  v : ℝ;  x✝ : v ∈ II
        --> ⊢ 0 ≤ (fw m)⁻¹ * face (oo P) m (j0 (W P) z) t v ^ 2 + s ^ 2 * fw m * Res p (ev p sig kap E) U P m z t v ^ 2 - 2 * s * (face (oo P) m (j0 (W P) z) t v * Res p (ev p sig kap E) U P m z t v)
        have := sq_nonneg (face (oo P) m (j0 (W P) z) t v - fw m * s * Res p (ev p sig kap E) U P m z t v)
        --> this : 0 ≤ (face (oo P) m (j0 (W P) z) t v - fw m * s * Res p (ev p sig kap E) U P m z t v) ^ 2
        unfold fw at this ⊢; /-> this : 0 ≤ (face (oo P) m (j0 (W P) z) t v - (if m = 0 then 1 else 16) * s * Res p (ev p sig kap E) U P m z t v) ^ 2  ⊢ 0 ≤ (if m = 0 then 1 else 16)⁻¹ * face (oo P) m (j0 (W P) z) t v ^ 2 + (s ^ 2 * if m = 0 then 1 else 16) * … - … -/ split_ifs at this ⊢ <;> linarith only [this]
    rw [hc] at t1; rw [t2] at t3
    --> t1 : c * ∑ P, ∑ m ∈ Finset.range 4, (IB fun z t v => face (oo P) m (j0 (W P) z) t v ^ 2) / fw m ≤ p.Ct * TT p.k (fun G => f G + b * u G) fun G => f G + b * u G
    --> t3 : 2 * s * (QB p (ev p sig kap E) F J + b * QB p (ev p sig kap E) J (Jn n)) ≤ …
    linear_combination c * t3 + t1 + p.Ct * (coercive p hs kap w + NN (fun G => f G + b * u G) * hκ)
  have f1 := fun b => le_of_tendsto_of_tendsto (lq ρ b) (lq E b) ((ev1 b 0).mono fun _ h => h.1)
  --> f1 : ∀ (b : ℝ), q ρ b J ≤ q E b J
  have f2 := fun b s => le_of_tendsto_of_tendsto ((((l1 _ _).const_mul _).const_add _).const_mul _)
    (((((lq E b).const_mul _).add (((lq E b).sub (lq ρ b)).const_mul _)).const_mul _).add_const _) ((ev1 b s).mono fun _ h => h.2)
  --> f2 : ∀ (b s : ℝ), 2 * s * (c * QB p (ev p sig kap E) F J + b * (c * QB p (ev p sig kap E) J J)) ≤ p.Ct * (2 * q E b J + κ * (q E b J - q ρ b J)) + s ^ 2 * (c * err)
  have g0 := sub_pos.2 hg
  --> g0 : 0 < ρ - E
  have f3 : (ρ - E) * (p.Rm ^ 2 * ∑ P, IB fun z t v => nW (pm P.1 p.k) (oo P) t v * (z * j0 (J P) z t v) ^ 2) = QB p (ev p sig kap E) J J - QB p (ev p sig kap ρ) J J := by
    simp (disch := fun_prop) only [QB, qb, Finset.mul_sum, ← Finset.sum_sub_distrib, IB_mul, IB_sub]
    --> ⊢ (∑ x, IB fun z t v => (ρ - E) * (p.Rm ^ 2 * (nW ((pm x.1) p.k) (oo x) t v * (z * j0 (J x) z t v) ^ 2))) = ∑ x, IB fun z t v => kj ((pm x.1) p.k) (oo x) (J x) (J x) z t v + pot ((pm x.1) p.k) (oo x) (ev p sig kap E) z t v * (j0 (J x) z t v * j0 (J x) z t v) - (kj ((pm x.1) p.k) (oo x) (J x) (J x) z t v + pot ((pm x.1) p.k) (oo x) (ev p sig kap ρ) z t v * (j0 (J x) z t v * j0 (J x) z t v))
    exact Finset.sum_congr rfl fun P _ => IB_congr fun z t _ v _ => by simp only [pot, ev, Matrix.cons_val]; /-> P : Pt;  x✝² : P ∈ Finset.univ;  z t : ℝ;  x✝¹ : t ∈ II;  v : ℝ;  x✝ : v ∈ II  ⊢ (long) -/ ring
  have f4 : c * QB p (ev p sig kap ρ) J J < 0 := mul_neg_of_pos_of_neg c0 (lt_of_le_of_lt (sub_nonneg.1 (f3 ▸ mul_nonneg g0.le (mul_nonneg (sq_nonneg _)
    (Finset.sum_nonneg fun P _ => IB_nonneg fun z t ht v _ => by
      --> P : Pt;  x✝¹ : P ∈ Finset.univ;  z t : ℝ;  ht : t ∈ II;  v : ℝ;  x✝ : v ∈ II
      --> ⊢ 0 ≤ nW ((pm P.1) p.k) (oo P) t v * (z * j0 (J P) z t v) ^ 2
      have := one_pos.trans_le ((p.geo P).J ht).1; have := ci_pos (HH (pm P.1 p.k) (oo P) t v); unfold nW iH; positivity)))) neg.2)
  have f5 : QQ p.k (fun G => Vr sig kap G - ρ) f f * (c * QB p (ev p sig kap ρ) J J) ≤ (c * QB p (ev p sig kap ρ) F J) ^ 2 := by
    refine le_of_tendsto_of_tendsto ((l2 _).const_mul _) ((l1 _ _).pow 2) ?_
    --> ⊢ (fun x => … * (c * QB p (ev p sig kap ρ) (Jn x) (Jn x))) ≤ᶠ[atTop] fun x => (c * QB p (ev p sig kap ρ) F (Jn x)) ^ 2
    filter_upwards [ex, (l2 _).eventually_lt_const f4] with n ⟨u, a, r, d⟩
    --> n : ℝ;  u : V3 → ℝ;  a : Lip u;  r : Rep p u (Jn n)
    --> d : ∀ (X : ℝ) (f : V3 → ℝ) (A : Pt → Jet), Lip f → Rep p f A → QQ p.k (fun G => Vr sig kap G - X) f u = c * QB p (ev p sig kap X) A (Jn n)
    --> ⊢ c * QB p (ev p sig kap ρ) (Jn n) (Jn n) < 0 → … * (c * QB p (ev p sig kap ρ) (Jn n) (Jn n)) ≤ (c * QB p (ev p sig kap ρ) F (Jn n)) ^ 2
    rw [← d ρ f F hf.lip rF, ← d ρ u _ a r]; /-> ⊢ QQ p.k (fun G => Vr sig kap G - ρ) u u < 0 → … * QQ p.k (fun G => Vr sig kap G - ρ) u u ≤ QQ p.k (fun G => Vr sig kap G - ρ) f u ^ 2 -/ exact dense_gap (lv ρ) gap hf.lip a
  obtain ⟨b, hb⟩ : ∃ b, 0 ≤ q ρ b J := by
    simp only [q]; generalize c * QB p (ev p sig kap ρ) J J = x at f4 f5; generalize c * QB p (ev p sig kap ρ) F J = y at f5
    --> x : ℝ;  f4 : x < 0;  y : ℝ;  f5 : QQ p.k (fun G => Vr sig kap G - ρ) f f * x ≤ y ^ 2
    --> ⊢ ∃ b, 0 ≤ QQ p.k (fun G => Vr sig kap G - ρ) f f + 2 * b * y + b ^ 2 * x
    refine ⟨-y / x, (div_nonneg_of_nonpos (sub_nonpos.2 f5) f4.le).trans (le_of_eq ?_)⟩
    --> ⊢ (… * x - y ^ 2) / x = QQ p.k (fun G => Vr sig kap G - ρ) f f + 2 * (-y / x) * y + (-y / x) ^ 2 * x
    have := f4.ne; field_simp; /-> this : x ≠ 0  ⊢ … - y ^ 2 = … * x + -(y ^ 2 * 2) + y ^ 2 -/ ring
  have f6 : 2 * b * (c * QB p (ev p sig kap E) F J + b * (c * QB p (ev p sig kap E) J J)) ≤ 0.9 * q E b J + b ^ 2 * c * (p.Ct * (2 + κ) * err / 0.9) :=
    le_of_mul_le_mul_left (a := p.Ct * (2 + κ) / 0.9) (by linear_combination f2 b (b * (p.Ct * (2 + κ) / 0.9)) + p.Ct * κ * hb) (by positivity)
  have f7 := hb.trans (f1 b)
  --> f7 : 0 ≤ q E b J
  have f8 := f1 (b / 1.1)
  --> f8 : q ρ (b / 1.1) J ≤ q E (b / 1.1) J
  have f9 := mul_le_mul_of_nonneg_right hΔ f7
  --> f9 : 100 * Δ * q E b J ≤ (ρ - E) * q E b J
  simp only [q, QQ_shift _ (li_Vr sig kap) hf.lip] at f6 f8 f9 hb ⊢
  --> f6 : … ≤ 0.9 * (QQ p.k (Vr sig kap) f f - E * NN f + 2 * b * (c * QB p (ev p sig kap E) F J) + b ^ 2 * (c * QB p (ev p sig kap E) J J)) + …
  --> f8 : QQ p.k (Vr sig kap) f f - ρ * NN f + 2 * (b / 1.1) * (c * QB p (ev p sig kap ρ) F J) + (b / 1.1) ^ 2 * (c * QB p (ev p sig kap ρ) J J) ≤ QQ p.k (Vr sig kap) f f - E * NN f + 2 * (b / 1.1) * (c * QB p (ev p sig kap E) F J) + (b / 1.1) ^ 2 * (c * QB p (ev p sig kap E) J J)
  --> f9 : 100 * Δ * (QQ p.k (Vr sig kap) f f - E * NN f + 2 * b * (c * QB p (ev p sig kap E) F J) + b ^ 2 * (c * QB p (ev p sig kap E) J J)) ≤ (ρ - E) * (QQ p.k (Vr sig kap) f f - E * NN f + 2 * b * (c * QB p (ev p sig kap E) F J) + b ^ 2 * (c * QB p (ev p sig kap E) J J))
  --> hb : 0 ≤ QQ p.k (Vr sig kap) f f - ρ * NN f + 2 * b * (c * QB p (ev p sig kap ρ) F J) + b ^ 2 * (c * QB p (ev p sig kap ρ) J J)
  --> ⊢ 0 ≤ QQ p.k (Vr sig kap) f f - (E - Δ) * NN f
  refine nonneg_of_mul_nonneg_right ?_ g0
  --> ⊢ 0 ≤ (ρ - E) * (QQ p.k (Vr sig kap) f f - (E - Δ) * NN f)
  linear_combination (ρ - E) * (f6 + b ^ 2 * c * (neg.1 + (fin + Δ * p.Rm ^ 2 * hN) / 1.1)) + b ^ 2 * c * Δ / 1.1 * f3 + 11 * Δ * f8 + 10 * Δ * hb + f9 / 10
end Y
end

/-! Quadrature on a patch, the algebraic coefficients of the Hamiltonian, and the nearly orthonormal radial functions. -/
noncomputable section
namespace Y
open MeasureTheory Filter Topology Finset Real

abbrev F2 := ℝ → ℝ → ℝ
def AA (p : ℕ) (σ τ : ℝ) (f : F2) (M : ℝ) : Prop := (∀ v ∈ II, An σ (fun s => f (s ^ p) v) M) ∧ ∀ s ∈ II, An τ (fun v => f (s ^ p) v) M
lemma pow_mem {s : ℝ} (h : s ∈ II) (p : ℕ) : s ^ p ∈ II := ⟨pow_nonneg h.1 p, pow_le_one₀ h.1 h.2⟩
variable {p : ℕ} {σ τ : ℝ}
section
variable {f g : F2} {a b : ℝ}
lemma AA.of (h : AA p σ τ g a) (e : ∀ t ∈ II, ∀ v ∈ II, f t v = g t v) (l : a ≤ b) : AA p σ τ f b :=
  ⟨fun v m => (h.1 v m).of (fun _ n => e _ (pow_mem n p) v m) l, fun s n => (h.2 s n).of (e _ (pow_mem n p)) l⟩
lemma AA.mono (h : AA p σ τ f a) (l : a ≤ b) : AA p σ τ f b := h.of (fun _ _ _ _ => rfl) l
lemma AA.nonneg (h : AA p σ τ f a) : 0 ≤ a := (h.1 0 (by simp)).nonneg
lemma AA.const (c : ℝ) : AA p σ τ (fun _ _ => c) |c| := ⟨fun _ _ => .const c, fun _ _ => .const c⟩
lemma AA.t : AA p σ τ (fun t _ => t) (((1 + cosh σ) / 2) ^ p) := ⟨fun _ _ => An.id.pow p, fun _ m => (An.const _).mono ((An.id.pow p).le m)⟩
lemma AA.v : AA p σ τ (fun _ v => v) ((1 + cosh τ) / 2) := ⟨fun _ m => (An.const _).mono (An.id.le m), fun _ _ => An.id⟩
lemma AA.add (h : AA p σ τ f a) (k : AA p σ τ g b) : AA p σ τ (fun t v => f t v + g t v) (a + b) :=
  ⟨fun v m => (h.1 v m).add (k.1 v m), fun v m => (h.2 v m).add (k.2 v m)⟩
lemma AA.sub (h : AA p σ τ f a) (k : AA p σ τ g b) : AA p σ τ (fun t v => f t v - g t v) (a + b) :=
  ⟨fun v m => (h.1 v m).sub (k.1 v m), fun v m => (h.2 v m).sub (k.2 v m)⟩
lemma AA.mul (h : AA p σ τ f a) (k : AA p σ τ g b) : AA p σ τ (fun t v => f t v * g t v) (a * b) :=
  ⟨fun v m => (h.1 v m).mul (k.1 v m), fun v m => (h.2 v m).mul (k.2 v m)⟩
lemma AA.pow (h : AA p σ τ f a) (n : ℕ) : AA p σ τ (fun t v => f t v ^ n) (a ^ n) := ⟨fun v m => (h.1 v m).pow n, fun v m => (h.2 v m).pow n⟩
lemma AA.half (h : AA p σ τ f a) : AA p σ τ (fun t v => f t v / 2) (a / 2) := (h.mul (.const (1 / 2))).of (by intros; ring) (by norm_num; /-> ⊢ a * (1 / 2) ≤ a / 2 -/ linarith)
lemma AA.neg (h : AA p σ τ f a) : AA p σ τ (fun t v => -f t v) a := (h.mul (.const (-1))).of (by simp) (by simp)
lemma AA.sum {n : ℕ} {f : ℕ → F2} {a : ℕ → ℝ} (h : ∀ i < n, AA p σ τ (f i) (a i)) : AA p σ τ (fun t v => ∑ i ∈ range n, f i t v) (∑ i ∈ range n, a i) := by
  induction n with
  --> h : ∀ i < 0, AA p σ τ (f i) (a i)
  --> ⊢ AA p σ τ (fun t v => ∑ i ∈ range 0, f i t v) (∑ i ∈ range 0, a i)
  | zero => simpa using AA.const 0
  --> ih : (∀ i < n, AA p σ τ (f i) (a i)) → AA p σ τ (fun t v => ∑ i ∈ range n, f i t v) (∑ i ∈ range n, a i)
  --> h : ∀ i < n + 1, AA p σ τ (f i) (a i)
  --> ⊢ AA p σ τ (fun t v => ∑ i ∈ range (n + 1), f i t v) (∑ i ∈ range (n + 1), a i)
  | succ n ih => simpa only [sum_range_succ] using (ih fun i _ => h i (by omega)).add (h n (by omega))
lemma AA.at_t (h : AA p σ τ f a) : AA p σ τ (fun _ v => f 1 v) a := by
  have := h.2 1 (by simp); rw [one_pow] at this
  --> this : An τ (fun v => f 1 v) a
  exact ⟨fun _ m => (An.const _).mono (this.le m), fun _ _ => this⟩
lemma AA.at_v (h : AA p σ τ f a) {τ' : ℝ} (v : ℝ) (m : v ∈ II) : AA p σ τ' (fun t _ => f t v) a :=
  ⟨fun _ _ => h.1 v m, fun _ n => (An.const _).mono ((h.1 v m).le n)⟩
lemma AA.tensor {n : ℕ} {m : ℕ → ℕ} (c : ℕ → ℕ → ℝ) {f g : ℕ → ℝ → ℝ} {A B : ℝ → ℕ → ℝ}
    (hf : ∀ τ i, An τ (fun s => f i (s ^ p)) (A τ i)) (hg : ∀ τ j, An τ (g j) (B τ j)) :
    AA p σ τ (fun t v => ∑ j ∈ range n, (∑ i ∈ range (m j), c j i * f i t) * g j v)
      (∑ j ∈ range n, max ((∑ i ∈ range (m j), |c j i| * A σ i) * B 0 j) ((∑ i ∈ range (m j), |c j i| * A 0 i) * B τ j)) :=
  AA.sum fun j _ =>
    have a := fun τ => An.sum (n := m j) fun i => (hf τ i).smul (c j i)
    ⟨fun _ h => ((a σ).mul ((An.const _).mono ((hg 0 j).le h))).mono (le_max_left _ _),
      fun _ h => (((An.const _).mono ((a 0).le h)).mul (hg τ j)).mono (le_max_right _ _)⟩
end
macro "acalc" : tactic => `(tactic| with_reducible repeat' first
  | (show AA _ _ _ _ _; assumption) | exact AA.const _ | apply AA.add | apply AA.sub | apply AA.mul | apply AA.pow | apply AA.half | apply AA.neg)

def ap (c : ℕ → ℕ → ℝ) (n m : ℕ) (s v : ℝ) : ℝ := ch 0 (fun j => ch 0 (c j) n s) m v
def nr2 (σ τ : ℝ) (c : ℕ → ℕ → ℝ) (n m : ℕ) : ℝ :=
  ∑ j ∈ range m, max (∑ i ∈ range n, |c j i| * cosh (i * σ)) ((∑ i ∈ range n, |c j i|) * cosh (j * τ))
lemma AA.ap (hp : 0 < p) (c : ℕ → ℕ → ℝ) (n m : ℕ) : AA p σ τ (fun t v => ap c n m (rt p t) v) (nr2 σ τ c n m) :=
  (AA.tensor (m := fun _ => n) c (f := fun i t => Tb 0 i (rt p t)) (fun τ i => (An.base (τ := τ) i).of (fun s h => by rw [rt_pow hp h]) le_rfl)
    fun τ => An.base (τ := τ)).mono (by simp [nr2])
lemma ap_s (c : ℕ → ℕ → ℝ) (n m : ℕ) (v : ℝ) : Pol (fun s => ap c n m s v) n := Pol.sum fun j _ => (Pol.ch (c j) n).mul (.const _)
lemma ap_v (c : ℕ → ℕ → ℝ) (n m : ℕ) (s : ℝ) : Pol (fun v => ap c n m s v) m := Pol.ch _ _
def dnorm (σ τ : ℝ) (y : F2) (n m : ℕ) : ℝ := nr2 σ τ (fun j => dct n fun a => dct m (fun b => y (cn n a) (cn m b)) j) n m
lemma AA.dct (hp : 0 < p) {y : F2} {n m : ℕ} (hs : ∀ v, Pol (fun s => y s v) n) (hv : ∀ s, Pol (fun v => y s v) m) :
    AA p σ τ (fun t v => y (rt p t) v) (dnorm σ τ y (n + 1) (m + 1)) := by
  refine (AA.ap hp _ _ _).of (fun t _ v _ => ?_) le_rfl
  --> t : ℝ;  x✝¹ : t ∈ II;  v : ℝ;  x✝ : v ∈ II
  --> ⊢ y (rt p t) v = Y.ap (fun j => Y.dct (n + 1) fun a => Y.dct (m + 1) (fun b => y (cn (n + 1) a) (cn (m + 1) b)) j) (n + 1) (m + 1) (rt p t) v
  rw [(hv _).dct m.lt_add_one v, Y.ap]; congr 1; ext j
  --> j : ℕ
  --> ⊢ Y.dct (m + 1) (fun j => y (rt p t) (cn (m + 1) j)) j = ch 0 (Y.dct (n + 1) …) (n + 1) (rt p t)
  exact Pol.dct (f := fun s => Y.dct (m + 1) (fun b => y s (cn (m + 1) b)) j) ((Pol.const _).mul (Pol.sum fun b _ => (hs _).mul (.const _))) (by omega) _
lemma atom (hp : 0 < p) {c : ℕ → ℕ → ℝ} {n m : ℕ} {Q : F2} {θ : ℝ} (h : AA p σ τ (fun t v => 1 - ap c n m (rt p t) v ^ 2 * Q t v) θ) (l : θ ≤ 1 / 4)
    (pos : 0 < ∑ j ∈ range m, ∑ i ∈ range n, c j i) : AA p σ τ (fun t v => (√(Q t v))⁻¹ - ap c n m (rt p t) v) (nr2 σ τ c n m * θ) := by
  have nz : ∀ s ∈ II, ∀ v ∈ II, 0 < ap c n m s v ^ 2 * Q (s ^ p) v := fun s a v b => by
    --> s : ℝ;  a : s ∈ II;  v : ℝ;  b : v ∈ II  ⊢ 0 < ap c n m s v ^ 2 * Q (s ^ p) v
    have := (abs_le.1 ((h.1 v b).le a)).2; simp only [rt_pow hp a] at this; /-> this : 1 - ap c n m s v ^ 2 * Q (s ^ p) v ≤ θ -/ linarith
  have A : ∀ s ∈ II, ∀ v ∈ II, 0 < ap c n m s v := fun s a v b => by
    --> s : ℝ;  a : s ∈ II;  v : ℝ;  b : v ∈ II  ⊢ 0 < ap c n m s v
    by_contra! neg
    --> neg : ap c n m s v ≤ 0  ⊢ False
    obtain ⟨x, hx, e⟩ := (isPreconnected_Icc.prod isPreconnected_Icc).intermediate_value (f := fun x : ℝ × ℝ => ap c n m x.1 x.2) (a := (s, v)) (b := (1, 1))
      ⟨a, b⟩ (by simp) (Continuous.continuousOn (by unfold ap ch; fun_prop)) ⟨neg, by simpa [ap, ch, Tb_one] using pos.le⟩
    --> x : ℝ × ℝ;  hx : x ∈ Set.Icc 0 1 ×ˢ Set.Icc 0 1;  e : (fun x => ap c n m x.1 x.2) x = 0
    simpa [e] using nz _ hx.1 _ hx.2
  have e : ∀ s ∈ II, ∀ v ∈ II, 0 ≤ 1 + ((√(Q (s ^ p) v))⁻¹ / ap c n m s v - 1) ∧
      (1 + ((√(Q (s ^ p) v))⁻¹ / ap c n m s v - 1)) ^ 2 * (1 - (1 - ap c n m (rt p (s ^ p)) v ^ 2 * Q (s ^ p) v)) = 1 := fun s a v b => by
    --> s : ℝ;  a : s ∈ II;  v : ℝ;  b : v ∈ II
    --> ⊢ 0 ≤ 1 + ((√(Q (s ^ p) v))⁻¹ / ap c n m s v - 1) ∧ (1 + ((√(Q (s ^ p) v))⁻¹ / ap c n m s v - 1)) ^ 2 * (1 - (1 - ap c n m (rt p (s ^ p)) v ^ 2 * Q (s ^ p) v)) = 1
    have := A s a v b; have q := pos_of_mul_pos_right (nz s a v b) (sq_nonneg _)
    --> this : 0 < ap c n m s v;  q : 0 < Q (s ^ p) v
    rw [add_sub_cancel, sub_sub_cancel, rt_pow hp a, div_pow, inv_pow, sq_sqrt q.le]; /-> ⊢ 0 ≤ (√(Q (s ^ p) v))⁻¹ / ap c n m s v ∧ (Q (s ^ p) v)⁻¹ / ap c n m s v ^ 2 * (ap c n m s v ^ 2 * Q (s ^ p) v) = 1 -/ exact ⟨by positivity, by field_simp⟩
  have k := AA.ap (σ := σ) (τ := τ) hp c n m
  --> k : AA p σ τ (fun t v => ap c n m (rt p t) v) (nr2 σ τ c n m)
  exact ⟨fun v b => ((k.1 v b).mul ((h.1 v b).rsqrt l fun s a => e s a v b)).of (fun s a => by have := A s a v b; simp only [rt_pow hp a]; field_simp) le_rfl,
    fun s a => ((k.2 s a).mul ((h.2 s a).rsqrt l (e s a))).of (fun v b => by have := A s a v b; simp only [rt_pow hp a]; field_simp) le_rfl⟩

def Qa (k : V3) (o : ℝ) (i : ℕ) (t v w : ℝ) : ℝ := if i = 0 then HH k o t v else if i = 1 then CC o t v else if i = 2 then 1 + o * t
  else if i = 3 then 3 * (1 - xl o t v ^ 2) else 1 + t ^ 2 + t * (3 * (1 - xl o t v ^ 2) * w - xl o t v)
def co (k : V3) (o : ℝ) (i : ℕ) (t v : ℝ) : ℝ := if i = 0 then lW k o t v else if i = 1 then cW k o t v else if i = 2 then nW k o t v
  else if i = 3 then A22 k o t v else if i = 4 then A23 k o t v else if i = 5 then A33 k o t v else if i = 6 then A2 k o t v else A3 k o t v
@[fun_prop] lemma co_cont (k : V3) (o : ℝ) (i : ℕ) : Continuous fun p : ℝ × ℝ => co k o i p.1 p.2 := by unfold co; /-> ⊢ Continuous fun p => if i = 0 then lW k o p.1 p.2 else if i = 1 then cW k o p.1 p.2 else if i = 2 then nW k o p.1 p.2 else if i = 3 then A22 k o p.1 p.2 else if i = 4 then A23 k o p.1 p.2 else if i = 5 then A33 k o p.1 p.2 else if i = 6 then A2 k o p.1 p.2 else A3 k o p.1 p.2 -/ split_ifs <;> fun_prop
def coB (k : V3) (o T V : ℝ) (B : ℕ → ℝ) : ℝ :=
  let J := 1 + o * T; let X := (V * J + 1) / 2; let L := (o * V * J + 1) / 2; let Y := 4 * (1 + X ^ 2); let S := o * T * V; let H := B 0 ^ 2
  let N := J * T ^ 2 * H ^ 3; let W := (k 1 + k 2 + (k 0 + k 2) * T ^ 2) * H ^ 2
  max (max (max (N * (1 + T ^ 2 + T * (3 * (1 + L ^ 2) * B 3 + L)) * B 4 * B 0) (J * T * (1 + T + T * B 1) * H ^ 2 * B 0)) (max N (J * H)))
    (max (max (S * H) ((S ^ 2 + Y) * H * B 2 ^ 2)) (max (J * W) ((k 2 * T * Y * H + 4 * X) * H + S * (J * H * B 2 ^ 2 + W))))
lemma co_bound (hp : 0 < p) {k : V3} {o T V : ℝ} (g : Geo k o) (hT : T = ((1 + cosh σ) / 2) ^ p) (hV : V = (1 + cosh τ) / 2)
    (c : ℕ → ℕ → ℕ → ℝ) (n m : ℕ → ℕ) (θ B : ℕ → ℝ)
    (h : ∀ i < 5, dnorm σ τ (fun s v => 1 - ap (c i) (n i) (m i) s v ^ 2 * Qa k o i (s ^ p) v (ap (c 3) (n 3) (m 3) s v))
      (2 * n i + 3 * p + (if i = 4 then n 3 else 0) + 1) (2 * m i + 2 + (if i = 4 then m 3 else 0) + 1) +
      (if i = 4 then nr2 σ τ (c 4) (n 4) (m 4) ^ 2 * T * (3 * (1 + ((o * V * (1 + o * T) + 1) / 2) ^ 2)) * (nr2 σ τ (c 3) (n 3) (m 3) * θ 3) else 0) ≤ θ i ∧
      θ i ≤ 1 / 4 ∧ 0 < ∑ j ∈ range (m i), ∑ l ∈ range (n i), c i j l ∧ nr2 σ τ (c i) (n i) (m i) * (1 + θ i) ≤ B i) :
    ∀ i < 8, AA p σ τ (co k o i) (coB k o T V B) := by
  have t : AA p σ τ (fun t _ => t) T := hT ▸ AA.t
  --> t : AA p σ τ (fun t x => t) T
  have v : AA p σ τ (fun _ v => v) V := hV ▸ AA.v
  --> v : AA p σ τ (fun x v => v) V
  have ao : |o| = o ∧ |2 * o - 1| = 1 := by rcases g.ho with rfl | rfl <;> norm_num
  have d := fun i (l : i < 5) => AA.dct (σ := σ) (τ := τ) hp (y := fun s v => 1 - ap (c i) (n i) (m i) s v ^ 2 * Qa k o i (s ^ p) v (ap (c 3) (n 3) (m 3) s v))
    (n := 2 * n i + 3 * p + (if i = 4 then n 3 else 0)) (m := 2 * m i + 2 + (if i = 4 then m 3 else 0))
    (fun v => by have := ap_s; /-> i : ℕ;  l : i < 5;  v : ℝ;  this : ∀ (c : ℕ → ℕ → ℝ) (n m : ℕ) (v : ℝ), Pol (fun s => ap c n m s v) n  ⊢ Pol (fun s => 1 - ap (c i) (n i) (m i) s v ^ 2 * Qa k o i (s ^ p) v (ap (c 3) (n 3) (m 3) s v)) (2 * n i + 3 * p + if i = 4 then n 3 else 0) -/ interval_cases i <;> simp only [Qa, HH, CC, xl, Nat.reduceEqDiff, reduceIte] <;> (apply Pol.mono'; (· pcalc); omega))
    (fun v => by have := ap_v; /-> i : ℕ;  l : i < 5;  v : ℝ;  this : ∀ (c : ℕ → ℕ → ℝ) (n m : ℕ) (s : ℝ), Pol (fun v => ap c n m s v) m  ⊢ Pol (fun v_1 => 1 - ap (c i) (n i) (m i) v v_1 ^ 2 * Qa k o i (v ^ p) v_1 (ap (c 3) (n 3) (m 3) v v_1)) (2 * m i + 2 + if i = 4 then m 3 else 0) -/ interval_cases i <;> simp only [Qa, HH, CC, xl, Nat.reduceEqDiff, reduceIte] <;> (apply Pol.mono'; (· pcalc); omega))
  --> d : ∀ i < 5, AA p σ τ (fun t v => 1 - ap (c i) (n i) (m i) (rt p t) v ^ 2 * Qa k o i (rt p t ^ p) v (ap (c 3) (n 3) (m 3) (rt p t) v)) (dnorm σ τ (fun s v => 1 - ap (c i) (n i) (m i) s v ^ 2 * Qa k o i (s ^ p) v (ap (c 3) (n 3) (m 3) s v)) ((2 * n i + 3 * p + if i = 4 then n 3 else 0) + 1) ((2 * m i + 2 + if i = 4 then m 3 else 0) + 1))
  have a : ∀ i < 4, AA p σ τ (fun t v => (√(Qa k o i t v 0))⁻¹ - ap (c i) (n i) (m i) (rt p t) v) (nr2 σ τ (c i) (n i) (m i) * θ i) := fun i l => by
    --> i : ℕ;  l : i < 4
    --> ⊢ AA p σ τ (fun t v => (√(Qa k o i t v 0))⁻¹ - ap (c i) (n i) (m i) (rt p t) v) (nr2 σ τ (c i) (n i) (m i) * θ i)
    obtain ⟨x, y, z, -⟩ := h i (by omega)
    --> x : (dnorm σ τ (fun s v => 1 - ap (c i) (n i) (m i) s v ^ 2 * Qa k o i (s ^ p) v (ap (c 3) (n 3) (m 3) s v)) ((2 * n i + 3 * p + if i = 4 then n 3 else 0) + 1) ((2 * m i + 2 + if i = 4 then m 3 else 0) + 1) + if i = 4 then nr2 σ τ (c 4) (n 4) (m 4) ^ 2 * T * (3 * (1 + ((o * V * (1 + o * T) + 1) / 2) ^ 2)) * (nr2 σ τ (c 3) (n 3) (m 3) * θ 3) else 0) ≤ θ i
    --> y : θ i ≤ 1 / 4;  z : 0 < ∑ j ∈ range (m i), ∑ l ∈ range (n i), c i j l
    refine atom hp ((d i (by omega)).of (fun t a v _ => ?_) (le_trans (by simp [l.ne]) x)) y z
    --> t : ℝ;  a : t ∈ II;  v : ℝ;  x✝ : v ∈ II
    --> ⊢ 1 - ap (c i) (n i) (m i) (rt p t) v ^ 2 * Qa k o i t v 0 = 1 - ap (c i) (n i) (m i) (rt p t) v ^ 2 * Qa k o i (rt p t ^ p) v (ap (c 3) (n 3) (m 3) (rt p t) v)
    rw [show rt p t ^ p = t from rpow_inv_natCast_pow a.1 hp.ne']; /-> ⊢ … = 1 - ap (c i) (n i) (m i) (rt p t) v ^ 2 * Qa k o i t v (ap (c 3) (n 3) (m 3) (rt p t) v) -/ interval_cases i <;> simp [Qa]
  have a4 : AA p σ τ (fun t v => (√(L2 o t v))⁻¹ - ap (c 4) (n 4) (m 4) (rt p t) v) (nr2 σ τ (c 4) (n 4) (m 4) * θ 4) := by
    obtain ⟨x, y, z, -⟩ := h 4 (by omega)
    --> x : (dnorm σ τ (fun s v => 1 - ap (c 4) (n 4) (m 4) s v ^ 2 * Qa k o 4 (s ^ p) v (ap (c 3) (n 3) (m 3) s v)) ((2 * n 4 + 3 * p + if 4 = 4 then n 3 else 0) + 1) ((2 * m 4 + 2 + if 4 = 4 then m 3 else 0) + 1) + if 4 = 4 then nr2 σ τ (c 4) (n 4) (m 4) ^ 2 * T * (3 * (1 + ((o * V * (1 + o * T) + 1) / 2) ^ 2)) * (nr2 σ τ (c 3) (n 3) (m 3) * θ 3) else 0) ≤ θ 4
    --> y : θ 4 ≤ 1 / 4;  z : 0 < ∑ j ∈ range (m 4), ∑ l ∈ range (n 4), c 4 j l
    have q : AA p σ τ (fun t v => 3 * (1 - xl o t v ^ 2)) (3 * (1 + ((o * V * (1 + o * T) + 1) / 2) ^ 2)) := by
      unfold xl; apply AA.mono; (· acalc); /-> ⊢ |3| * (|1| + ((|o| * V * (|1| + |o| * T) + |1|) / 2) ^ 2) ≤ 3 * (1 + ((o * V * (1 + o * T) + 1) / 2) ^ 2) -/ simp [ao]
    refine atom hp (((d 4 (by omega)).sub (((((AA.ap hp (c 4) (n 4) (m 4)).pow 2).mul t).mul q).mul (a 3 (by omega)))).of (fun t a v _ => ?_) x) y z
    --> t : ℝ;  a : t ∈ II;  v : ℝ;  x✝ : v ∈ II
    --> ⊢ 1 - ap (c 4) (n 4) (m 4) (rt p t) v ^ 2 * L2 o t v = 1 - ap (c 4) (n 4) (m 4) (rt p t) v ^ 2 * Qa k o 4 (rt p t ^ p) v (ap (c 3) (n 3) (m 3) (rt p t) v) - ap (c 4) (n 4) (m 4) (rt p t) v ^ 2 * t * (3 * (1 - xl o t v ^ 2)) * ((√(Qa k o 3 t v 0))⁻¹ - ap (c 3) (n 3) (m 3) (rt p t) v)
    rw [show rt p t ^ p = t from rpow_inv_natCast_pow a.1 hp.ne', L2, ← div_sqrt]; simp only [Qa, Nat.reduceEqDiff, reduceIte]; /-> ⊢ 1 - ap (c 4) (n 4) (m 4) (rt p t) v ^ 2 * (1 + t ^ 2 + t * (3 * (1 - xl o t v ^ 2) / √(3 * (1 - xl o t v ^ 2)) - xl o t v)) = 1 - ap (c 4) (n 4) (m 4) (rt p t) v ^ 2 * (1 + t ^ 2 + t * (3 * (1 - xl o t v ^ 2) * ap (c 3) (n 3) (m 3) (rt p t) v - xl o t v)) - … * ((√(3 * (1 - xl o t v ^ 2)))⁻¹ - ap (c 3) (n 3) (m 3) (rt p t) v) -/ ring
  have fin : ∀ {f : F2} {i}, AA p σ τ (fun t v => f t v - ap (c i) (n i) (m i) (rt p t) v) (nr2 σ τ (c i) (n i) (m i) * θ i) → i < 5 → AA p σ τ f (B i) :=
    fun {f i} a l => (a.add (AA.ap hp (c i) (n i) (m i))).of (by simp) (by linarith [(h i l).2.2.2])
  have b0 : AA p σ τ (fun t v => √(iH k o t v)) (B 0) := (fin (a 0 (by omega)) (by omega)).of (fun t x v y => by simp [Qa, iH, ci_eq (g.H x y).1]) le_rfl
  have bH : AA p σ τ (fun t v => iH k o t v) (B 0 ^ 2) := (b0.pow 2).of (fun _ _ _ _ => (sq_sqrt (ci_pos _).le).symm) le_rfl
  have b1 : AA p σ τ (fun t v => √(ci (CC o t v))) (B 1) := (fin (a 1 (by omega)) (by omega)).of (fun t x v y => by simp [Qa, ci_eq (g.C x y).1]) le_rfl
  have b2 : AA p σ τ (fun t v => ci (1 + o * t)) (B 2 ^ 2) := ((fin (a 2 (by omega)) (by omega)).pow 2).of
    (fun t x v y => by simp [Qa, ci_eq (g.J x).1, zero_le_one.trans (g.J x).1]) le_rfl
  have b3 : AA p σ τ (fun t v => (√(3 * (1 - xl o t v ^ 2)))⁻¹) (B 3) := fin (a 3 (by omega)) (by omega)
  have bx : AA p σ τ (fun t v => xl o t v) ((o * V * (1 + o * T) + 1) / 2) := by unfold xl; apply AA.mono; (· acalc); /-> ⊢ (|o| * V * (|1| + |o| * T) + |1|) / 2 ≤ (o * V * (1 + o * T) + 1) / 2 -/ simp [ao]
  have s : ∀ {f : F2} {a b}, AA p σ τ f a → AA p σ τ (fun t v => (√(f t v))⁻¹) b → AA p σ τ (fun t v => √(f t v)) (a * b) :=
    fun a b => (a.mul b).of (fun _ _ _ _ => div_sqrt.symm) le_rfl
  have bL := s (f := L2 o) (((AA.const 1).add (t.pow 2)).add (t.mul ((s ((AA.const 3).mul ((AA.const 1).sub (bx.pow 2))) b3).sub bx))) (fin a4 (by omega))
  --> bL : AA p σ τ (fun t v => √(L2 o t v)) ((|1| + T ^ 2 + T * (|3| * (|1| + ((o * V * (1 + o * T) + 1) / 2) ^ 2) * B 3 + (o * V * (1 + o * T) + 1) / 2)) * B 4)
  clear h d a a4 fin s b3 bx
  have M := le_refl (coB k o T V B)
  --> M : coB k o T V B ≤ coB k o T V B
  nth_rw 1 [coB] at M; simp only [max_le_iff] at M
  obtain ⟨⟨⟨m0, m1⟩, m2, m3⟩, ⟨m4, m5⟩, m6, m7⟩ := M
  --> m0 : (1 + o * T) * T ^ 2 * (B 0 ^ 2) ^ 3 * (1 + T ^ 2 + T * (3 * (1 + ((o * V * (1 + o * T) + 1) / 2) ^ 2) * B 3 + (o * V * (1 + o * T) + 1) / 2)) * B 4 * B 0 ≤ coB k o T V B
  --> m1 : (1 + o * T) * T * (1 + T + T * B 1) * (B 0 ^ 2) ^ 2 * B 0 ≤ coB k o T V B
  --> m2 : (1 + o * T) * T ^ 2 * (B 0 ^ 2) ^ 3 ≤ coB k o T V B;  m3 : (1 + o * T) * B 0 ^ 2 ≤ coB k o T V B
  --> m4 : o * T * V * B 0 ^ 2 ≤ coB k o T V B
  --> m5 : ((o * T * V) ^ 2 + 4 * (1 + ((V * (1 + o * T) + 1) / 2) ^ 2)) * B 0 ^ 2 * B 2 ^ 2 ≤ coB k o T V B
  --> m6 : (1 + o * T) * ((k 1 + k 2 + (k 0 + k 2) * T ^ 2) * (B 0 ^ 2) ^ 2) ≤ coB k o T V B
  --> m7 : (k 2 * T * (4 * (1 + ((V * (1 + o * T) + 1) / 2) ^ 2)) * B 0 ^ 2 + 4 * ((V * (1 + o * T) + 1) / 2)) * B 0 ^ 2 + o * T * V * ((1 + o * T) * B 0 ^ 2 * B 2 ^ 2 + (k 1 + k 2 + (k 0 + k 2) * T ^ 2) * (B 0 ^ 2) ^ 2) ≤ coB k o T V B
  have ak : ∀ i j, |k i + k j| = k i + k j := fun i j => abs_of_pos (add_pos (g.pos i) (g.pos j))
  intro i l; unfold co
  --> i : ℕ;  l : i < 8
  --> ⊢ AA p σ τ (fun t v => if i = 0 then lW k o t v else if i = 1 then cW k o t v else if i = 2 then nW k o t v else if i = 3 then A22 k o t v else if i = 4 then A23 k o t v else if i = 5 then A33 k o t v else if i = 6 then A2 k o t v else A3 k o t v) (coB k o T V B)
  interval_cases i <;> simp only [Nat.reduceEqDiff, reduceIte, lW, cW, nW, A22, A23, A33, A2, A3, mW, Y4, xx] <;> (apply AA.mono; (· acalc)) <;>
    simp only [ao, ak, abs_of_pos (g.pos _), abs_one, Nat.abs_ofNat]
  --> l : 0 < 8
  --> ⊢ (1 + o * T) * T ^ 2 * (B 0 ^ 2) ^ 3 * ((1 + T ^ 2 + T * (3 * (1 + ((o * V * (1 + o * T) + 1) / 2) ^ 2) * B 3 + (o * V * (1 + o * T) + 1) / 2)) * B 4) * B 0 ≤ coB k o T V B
  exacts [by linear_combination m0, m1, m2, m3, m4, by linear_combination m5, m6, by linear_combination m7]

lemma co_le {k : V3} {o t v : ℝ} (g : Geo k o) (ht : t ∈ II) (hv : v ∈ II) : |co k o 0 t v| ≤ 4 ∧ |co k o 1 t v| ≤ 6 ∧ |co k o 2 t v| ≤ 2 := by
  have c1 : ∀ {x : ℝ}, 1 ≤ x → ci x ≤ 1 := fun h => by rw [ci_eq h]; /-> h : 1 ≤ x✝  ⊢ x✝⁻¹ ≤ 1 -/ exact inv_le_one_of_one_le₀ h
  have H : iH k o t v ≤ 1 := c1 (g.H ht hv).1
  have H0 : 0 < iH k o t v := ci_pos _
  have C := c1 (g.C ht hv).1; have J := (g.J ht).2; have J0 := one_pos.trans_le (g.J ht).1
  --> C : ci (CC o t v) ≤ 1;  J : 1 + o * t ≤ 2;  J0 : 0 < 1 + o * t
  obtain ⟨t0, t1⟩ := ht
  --> t0 : 0 ≤ t;  t1 : t ≤ 1
  have L : √(L2 o t v) ≤ 2 := sqrt_le_iff.2 ⟨two_pos.le, by
    --> ⊢ L2 o t v ≤ 2 ^ 2
    have : -1 / 2 ≤ xl o t v := by unfold xl; /-> ⊢ -1 / 2 ≤ (o * v * (1 + o * t) - 1) / 2 -/ rcases g.ho with rfl | rfl <;> nlinarith [hv.1]
    have : √(3 * (1 - xl o t v ^ 2)) ≤ 2 + xl o t v := sqrt_le_iff.2 ⟨by linarith, by linarith [sq_nonneg (2 * xl o t v + 1)]⟩
    unfold L2; /-> ⊢ 1 + t ^ 2 + t * (√(3 * (1 - xl o t v ^ 2)) - xl o t v) ≤ 2 ^ 2 -/ nlinarith⟩
  simp only [co, Nat.reduceEqDiff, reduceIte, lW, cW, nW]
  --> ⊢ |(1 + o * t) * t ^ 2 * iH k o t v ^ 3 * √(L2 o t v) * √(iH k o t v)| ≤ 4 ∧ |(1 + o * t) * t * (1 + t + t * √(ci (CC o t v))) * iH k o t v ^ 2 * √(iH k o t v)| ≤ 6 ∧ |(1 + o * t) * t ^ 2 * iH k o t v ^ 3| ≤ 2
  generalize 1 + o * t = j at *
  --> j : ℝ;  J : j ≤ 2;  J0 : 0 < j
  --> ⊢ |j * t ^ 2 * iH k o t v ^ 3 * √(L2 o t v) * √(iH k o t v)| ≤ 4 ∧ |j * t * (1 + t + t * √(ci (CC o t v))) * iH k o t v ^ 2 * √(iH k o t v)| ≤ 6 ∧ |j * t ^ 2 * iH k o t v ^ 3| ≤ 2
  refine ⟨?_, ?_, ?_⟩ <;> rw [abs_of_nonneg (by positivity)]
  --> ⊢ j * t ^ 2 * iH k o t v ^ 3 * √(L2 o t v) * √(iH k o t v) ≤ 4
  · grw [L, sqrt_le_one.2 H, H, J, t1]; /-> ⊢ 2 * 1 ^ 2 * 1 ^ 3 * 2 * 1 ≤ 4 -/ norm_num
  --> ⊢ j * t * (1 + t + t * √(ci (CC o t v))) * iH k o t v ^ 2 * √(iH k o t v) ≤ 6
  · grw [sqrt_le_one.2 C, sqrt_le_one.2 H, H, J]; /-> ⊢ 2 * t * (1 + t + t * 1) * 1 ^ 2 * 1 ≤ 6 -/ nlinarith
  --> ⊢ j * t ^ 2 * iH k o t v ^ 3 ≤ 2
  · grw [H, J, t1]; /-> ⊢ 2 * 1 ^ 2 * 1 ^ 3 ≤ 2 -/ norm_num

def I2 (f : F2) : ℝ := ∫ t in 0..1, ∫ v in 0..1, f t v
lemma rule2 {n m : ℕ} {x w y u : ℕ → ℝ} {e d : ℝ} (R : Rule p σ e n x w) (S : Rule 1 τ d m y u) {f : F2} {M : ℝ}
    (c : Continuous fun q : ℝ × ℝ => f q.1 q.2) (h : AA p σ τ f M) :
    |I2 f - ∑ a ∈ range n, w a * ∑ b ∈ range m, u b * f (x a ^ p) (y b)| ≤ (e + 2 * d) * M := by
  have a := intervalIntegral.norm_integral_le_of_norm_le_const (a := 0) (b := 1) (f := fun v => (∫ t in 0..1, f t v) - ∑ a ∈ range n, w a * f (x a ^ p) v)
    fun v hv => R.err (f · v) M (by fun_prop) (h.1 v (Set.Ioc_subset_Icc_self (by simpa using hv)))
  --> a : ‖∫ (x_1 : ℝ) in 0..1, (∫ (t : ℝ) in 0..1, f t x_1) - ∑ a ∈ range n, w a * f (x a ^ p) x_1‖ ≤ e * M * |1 - 0|
  rw [isub (by fun_prop) (by fun_prop), ← iswap f c, intervalIntegral.integral_finset_sum fun _ _ => Continuous.intervalIntegrable (by fun_prop) _ _] at a
  --> a : ‖(∫ (x : ℝ) (y : ℝ) in 0..1, f x y) - ∑ i ∈ range n, ∫ (x_1 : ℝ) in 0..1, w i * f (x i ^ p) x_1‖ ≤ e * M * |1 - 0|
  have t := (abs_le.1 (R.err (fun _ => 1) _ continuous_const (.const 1))).1
  --> t : -(e * |1|) ≤ (∫ (t : ℝ) in 0..1, 1) - ∑ j ∈ range n, w j * 1
  have b : |∑ a ∈ range n, w a * ((∫ v in 0..1, f (x a ^ p) v) - ∑ b ∈ range m, u b * f (x a ^ p) (y b))| ≤ (∑ a ∈ range n, w a) * (d * M) := by
    rw [sum_mul]; refine (abs_sum_le_sum_abs _ _).trans (sum_le_sum fun a ha => ?_)
    --> a : ℕ;  ha : a ∈ range n
    --> ⊢ |w a * ((∫ (v : ℝ) in 0..1, f (x a ^ p) v) - ∑ b ∈ range m, u b * f (x a ^ p) (y b))| ≤ w a * (d * M)
    have w0 := R.pos a (mem_range.1 ha)
    --> w0 : 0 ≤ w a
    rw [abs_mul, abs_of_nonneg w0]
    --> ⊢ w a * |(∫ (v : ℝ) in 0..1, f (x a ^ p) v) - ∑ b ∈ range m, u b * f (x a ^ p) (y b)| ≤ w a * (d * M)
    exact mul_le_mul_of_nonneg_left (by simpa using S.err (f (x a ^ p)) M (by fun_prop) (by simpa using h.2 _ (R.mem a))) w0
  simp only [mul_sub, sum_sub_distrib] at b; norm_num at a t
  --> b : |(∑ x_1 ∈ range n, w x_1 * ∫ (v : ℝ) in 0..1, f (x x_1 ^ p) v) - ∑ x_1 ∈ range n, w x_1 * ∑ b ∈ range m, u b * f (x x_1 ^ p) (y b)| ≤ (∑ a ∈ range n, w a) * (d * M)
  --> a : |(∫ (x : ℝ) (y : ℝ) in 0..1, f x y) - ∑ x_1 ∈ range n, w x_1 * ∫ (x_2 : ℝ) in 0..1, f (x x_1 ^ p) x_2| ≤ e * M
  --> t : ∑ x ∈ range n, w x ≤ 1 + e
  refine (abs_sub_le _ _ _).trans ((add_le_add a b).trans ?_)
  --> ⊢ e * M + (∑ a ∈ range n, w a) * (d * M) ≤ (e + 2 * d) * M
  nlinarith [mul_nonneg S.small.1 h.nonneg, R.small.2]

def rp (f g : ℝ → ℝ) : ℝ := ∫ z in 0..1, z ^ 3 * (f z * g z)
lemma isum {n : ℕ} {f : ℕ → ℝ → ℝ} (h : ∀ i, Continuous (f i)) : ∫ z in 0..1, ∑ i ∈ range n, f i z = ∑ i ∈ range n, ∫ z in 0..1, f i z :=
  intervalIntegral.integral_finset_sum fun i _ => (h i).intervalIntegrable _ _
lemma rp_sum {f g : ℕ → ℝ → ℝ} (cf : ∀ i, Continuous (f i)) (cg : ∀ i, Continuous (g i)) (a b : ℕ → ℝ) (n m : ℕ) :
    ∫ z in 0..1, z ^ 3 * ((∑ l ∈ range n, a l * f l z) * ∑ k ∈ range m, b k * g k z) = ∑ l ∈ range n, ∑ k ∈ range m, a l * b k * rp (f l) (g k) := by
  simp only [sum_mul_sum]; simp only [mul_sum]
  --> ⊢ ∫ (z : ℝ) in 0..1, ∑ x ∈ range n, ∑ i ∈ range m, z ^ 3 * (a x * f x z * (b i * g i z)) = …
  rw [isum (by fun_prop)]; refine sum_congr rfl fun l _ => ?_
  --> l : ℕ;  x✝ : l ∈ range n
  --> ⊢ ∫ (z : ℝ) in 0..1, ∑ i ∈ range m, z ^ 3 * (a l * f l z * (b i * g i z)) = …
  rw [isum (by fun_prop)]; refine sum_congr rfl fun k _ => ?_
  --> k : ℕ;  x✝ : k ∈ range m
  --> ⊢ ∫ (z : ℝ) in 0..1, z ^ 3 * (a l * f l z * (b k * g k z)) = a l * b k * rp (f l) (g k)
  rw [rp, ← imul]; congr 1; ext; /-> x✝ : ℝ  ⊢ x✝ ^ 3 * (a l * f l x✝ * (b k * g k x✝)) = a l * b k * (x✝ ^ 3 * (f l x✝ * g k x✝)) -/ ring
lemma schur {K : ℕ} (K0 : 0 < K) {A : ℕ → ℕ → ℝ} (a b x y : ℕ → ℝ) {c : ℝ} (c0 : 0 ≤ c) (h : ∀ l < K, ∀ k < K, K * |A l k| ≤ c * (a l * b k)) :
    |∑ l ∈ range K, ∑ k ∈ range K, x l * y k * A l k| ≤ c / 2 * (∑ k ∈ range K, (a k * x k) ^ 2 + ∑ k ∈ range K, (b k * y k) ^ 2) := by
  trans ∑ l ∈ range K, ∑ k ∈ range K, c / 2 / K * ((a l * x l) ^ 2 + (b k * y k) ^ 2)
  --> ⊢ … ≤ ∑ l ∈ range K, ∑ k ∈ range K, c / 2 / ↑K * ((a l * x l) ^ 2 + (b k * y k) ^ 2)
  · refine (abs_sum_le_sum_abs _ _).trans (sum_le_sum fun l hl => (abs_sum_le_sum_abs _ _).trans (sum_le_sum fun k hk => ?_))
    --> l : ℕ;  hl : l ∈ range K;  k : ℕ;  hk : k ∈ range K
    --> ⊢ |x l * y k * A l k| ≤ c / 2 / ↑K * ((a l * x l) ^ 2 + (b k * y k) ^ 2)
    rw [abs_mul, abs_mul, mul_pow, mul_pow, ← sq_abs (x l), ← sq_abs (y k), div_mul_eq_mul_div, le_div_iff₀ (by positivity)]
    --> ⊢ |x l| * |y k| * |A l k| * ↑K ≤ c / 2 * (a l ^ 2 * |x l| ^ 2 + b k ^ 2 * |y k| ^ 2)
    linear_combination |x l| * |y k| * h l (mem_range.1 hl) k (mem_range.1 hk) + c / 2 * sq_nonneg (a l * |x l| - b k * |y k|)
  --> ⊢ ∑ l ∈ range K, ∑ k ∈ range K, c / 2 / ↑K * ((a l * x l) ^ 2 + (b k * y k) ^ 2) ≤ …
  · simp only [← mul_sum, sum_add_distrib, sum_const, card_range, nsmul_eq_mul]; /-> ⊢ c / 2 / ↑K * (↑K * ∑ i ∈ range K, (a i * x i) ^ 2 + ↑K * ∑ x ∈ range K, (b x * y x) ^ 2) ≤ c / 2 * (∑ i ∈ range K, (a i * x i) ^ 2 + ∑ x ∈ range K, (b x * y x) ^ 2) -/ exact le_of_eq (by field_simp)
structure Rad (K : ℕ) (f : ℕ → ℝ → ℝ) (r : ℕ → ℕ → ℝ → ℝ) (m : ℕ → ℝ) (ν : ℝ) : Prop where
  cf : ∀ k, Continuous (f k)
  cr : ∀ i k, Continuous (r i k)
  K0 : 0 < K
  m0 : ∀ k < K, 0 < m k
  orth : ∀ l < K, ∀ k < K, K * |rp (f l) (f k) - if l = k then 1 else 0| ≤ min (m l) 1 / 10
  perp : ∀ i < 3, ∀ l < K, ∀ k < K, K * |rp (f l) (r i k)| ≤ m l * m k / 24
  small : ∑ k ∈ range K, ∑ i ∈ range 3, rp (r i k) (r i k) / m k ^ 2 ≤ 1 / 280
  ν0 : 0 ≤ ν
  low : ν * ∫ z in 0..1, z * f 0 z ^ 2 ≤ 1
variable {K : ℕ} {f : ℕ → ℝ → ℝ} {r : ℕ → ℕ → ℝ → ℝ} {m : ℕ → ℝ} {ν : ℝ}
lemma sum3 (f : ℕ → ℝ) : ∑ m ∈ range 3, f m = f 0 + f 1 + f 2 := by simp [sum_range_succ]
lemma Rad.gram (R : Rad K f r m ν) (a x y : ℕ → ℝ) (h : ∀ l, min (m l) 1 ≤ a l) :
    |(∫ z in 0..1, z ^ 3 * ((∑ l ∈ range K, x l * f l z) * ∑ k ∈ range K, y k * f k z)) - ∑ k ∈ range K, x k * y k| ≤
    (∑ k ∈ range K, (a k * x k) ^ 2 + ∑ k ∈ range K, y k ^ 2) / 20 := by
  have := schur R.K0 a (fun _ => 1) x y (c := 1 / 10) (by norm_num) fun l p k q => (R.orth l p k q).trans (by linarith [h l])
  --> this : |∑ l ∈ range K, ∑ k ∈ range K, x l * y k * (rp (f l) (f k) - if l = k then 1 else 0)| ≤ 1 / 10 / 2 * (∑ k ∈ range K, (a k * x k) ^ 2 + ∑ k ∈ range K, (1 * y k) ^ 2)
  simp only [mul_sub, sum_sub_distrib, one_mul] at this
  --> this : |∑ x_1 ∈ range K, ∑ x_2 ∈ range K, x x_1 * y x_2 * rp (f x_1) (f x_2) - ∑ x_1 ∈ range K, ∑ x_2 ∈ range K, x x_1 * y x_2 * if x_1 = x_2 then 1 else 0| ≤ 1 / 10 / 2 * (∑ k ∈ range K, (a k * x k) ^ 2 + ∑ x ∈ range K, y x ^ 2)
  rw [rp_sum R.cf R.cf, sum_congr rfl (f := fun k => x k * y k) (g := fun l => ∑ k ∈ range K, x l * y k * if l = k then 1 else 0) (by simp +contextual)]
  --> ⊢ |∑ l ∈ range K, ∑ k ∈ range K, x l * y k * rp (f l) (f k) - ∑ l ∈ range K, ∑ k ∈ range K, x l * y k * if l = k then 1 else 0| ≤ …
  linarith
lemma Rad.point (R : Rad K f r m ν) (g y α : ℕ → ℝ) (h : |α 0| ≤ 4 ∧ |α 1| ≤ 6 ∧ |α 2| ≤ 2) :
    (∫ z in 0..1, z ^ 3 * (∑ k ∈ range K, y k * f k z + ∑ k ∈ range K, g k * ∑ i ∈ range 3, α i * r i k z) ^ 2) ≤ 1.4 * ∑ k ∈ range K, (y k ^ 2 + (m k * g k) ^ 2) ∧
    |(∫ z in 0..1, z ^ 3 * ((∑ k ∈ range K, g k * f k z) * (∑ k ∈ range K, y k * f k z + ∑ k ∈ range K, g k * ∑ i ∈ range 3, α i * r i k z))) -
      ∑ k ∈ range K, g k * y k| ≤ ∑ k ∈ range K, (y k ^ 2 + (m k * g k) ^ 2) := by
  have cf := R.cf; have cr := R.cr
  --> cf : ∀ (k : ℕ), Continuous (f k);  cr : ∀ (i k : ℕ), Continuous (r i k)
  obtain ⟨h0, h1, h2⟩ := h
  --> h0 : |α 0| ≤ 4;  h1 : |α 1| ≤ 6;  h2 : |α 2| ≤ 2
  have p1 : 0 ≤ ∑ k ∈ range K, y k ^ 2 := by positivity
  have p2 : 0 ≤ ∑ k ∈ range K, (m k * g k) ^ 2 := by positivity
  rw [sum_add_distrib]
  --> ⊢ … ≤ 1.4 * (∑ x ∈ range K, y x ^ 2 + ∑ x ∈ range K, (m x * g x) ^ 2) ∧ … ≤ ∑ x ∈ range K, y x ^ 2 + ∑ x ∈ range K, (m x * g x) ^ 2
  constructor
  --> ⊢ ∫ (z : ℝ) in 0..1, z ^ 3 * (∑ k ∈ range K, y k * f k z + ∑ k ∈ range K, g k * ∑ i ∈ range 3, α i * r i k z) ^ 2 ≤ 1.4 * (∑ x ∈ range K, y x ^ 2 + ∑ x ∈ range K, (m x * g x) ^ 2)
  · have a := (abs_le.1 (R.gram (fun _ => 1) y y fun _ => min_le_right _ _)).2
    --> a : (∫ (z : ℝ) in 0..1, z ^ 3 * ((∑ l ∈ range K, y l * f l z) * ∑ k ∈ range K, y k * f k z)) - ∑ k ∈ range K, y k * y k ≤ (∑ k ∈ range K, (1 * y k) ^ 2 + ∑ k ∈ range K, y k ^ 2) / 20
    refine le_trans (imono (g := fun z => 1.2 * (z ^ 3 * ((∑ k ∈ range K, y k * f k z) * ∑ k ∈ range K, y k * f k z)) +
      (336 * ∑ k ∈ range K, (m k * g k) ^ 2) * ∑ k ∈ range K, ∑ i ∈ range 3, z ^ 3 * (r i k z * r i k z) / m k ^ 2) zero_le_one fun z hz => ?_) ?_
    --> z : ℝ;  hz : z ∈ Set.Icc 0 1
    --> ⊢ … ≤ 1.2 * (z ^ 3 * ((∑ k ∈ range K, y k * f k z) * ∑ k ∈ range K, y k * f k z)) + (336 * ∑ k ∈ range K, (m k * g k) ^ 2) * ∑ k ∈ range K, ∑ i ∈ range 3, z ^ 3 * (r i k z * r i k z) / m k ^ 2
    · have z0 := hz.1
      --> z0 : 0 ≤ z
      have := sum_sq_le_sum_mul_sum_of_sq_le_mul (range K) (r := fun k => g k * ∑ i ∈ range 3, α i * r i k z) (f := fun k => (m k * g k) ^ 2)
        (g := fun k => 56 * ∑ i ∈ range 3, r i k z * (r i k z / m k ^ 2)) (fun _ _ => sq_nonneg _)
        (fun _ _ => by simp only [← mul_div_assoc, ← pow_two]; positivity) fun k hk => by
          --> k : ℕ;  hk : k ∈ range K
          --> ⊢ (g k * ∑ i ∈ range 3, α i * r i k z) ^ 2 ≤ (m k * g k) ^ 2 * (56 * ∑ i ∈ range 3, r i k z * (r i k z / m k ^ 2))
          have := R.m0 k (mem_range.1 hk)
          --> this : 0 < m k
          have s : ∑ i ∈ range 3, α i ^ 2 ≤ 56 := by simp only [sum3, ← sq_abs (α _)]; grw [h0, h1, h2]; /-> ⊢ 4 ^ 2 + 6 ^ 2 + 2 ^ 2 ≤ 56 -/ norm_num
          rw [mul_pow]; grw [sum_mul_sq_le_sq_mul_sq, s]; simp only [sum3]; /-> ⊢ g k ^ 2 * (56 * (r 0 k z ^ 2 + r 1 k z ^ 2 + r 2 k z ^ 2)) ≤ (m k * g k) ^ 2 * (56 * (r 0 k z * (r 0 k z / m k ^ 2) + r 1 k z * (r 1 k z / m k ^ 2) + r 2 k z * (r 2 k z / m k ^ 2))) -/ exact le_of_eq (by field_simp)
      --> this : (∑ i ∈ range K, g i * ∑ i_1 ∈ range 3, α i_1 * r i_1 i z) ^ 2 ≤ (∑ i ∈ range K, (m i * g i) ^ 2) * ∑ i ∈ range K, 56 * ∑ i_1 ∈ range 3, r i_1 i z * (r i_1 i z / m i ^ 2)
      simp only [mul_div_assoc, ← mul_sum] at this ⊢
      --> this : … ≤ (∑ i ∈ range K, (m i * g i) ^ 2) * (56 * ∑ i ∈ range K, …)
      --> ⊢ … ≤ … + … * (z ^ 3 * ∑ i ∈ range K, ∑ i_1 ∈ range 3, r i_1 i z * (r i_1 i z / m i ^ 2))
      linear_combination z ^ 3 * (6 * this + sq_nonneg (∑ k ∈ range K, y k * f k z - 5 * ∑ k ∈ range K, g k * ∑ i ∈ range 3, α i * r i k z) / 5)
    --> ⊢ ∫ (x : ℝ) in 0..1, 1.2 * (x ^ 3 * ((∑ k ∈ range K, y k * f k x) * ∑ k ∈ range K, y k * f k x)) + (336 * ∑ k ∈ range K, (m k * g k) ^ 2) * ∑ k ∈ range K, ∑ i ∈ range 3, x ^ 3 * (r i k x * r i k x) / m k ^ 2 ≤ …
    rw [iadd (by fun_prop) (by fun_prop), imul, imul, isum (by fun_prop), sum_congr rfl (g := fun k => ∑ i ∈ range 3, rp (r i k) (r i k) / m k ^ 2)
      (f := fun k => ∫ z in 0..1, _) fun k _ => by rw [isum (f := fun i z => z ^ 3 * (r i k z * r i k z) / m k ^ 2) (n := 3) (by fun_prop)]; /-> k : ℕ;  x✝ : k ∈ range K  ⊢ ∑ i ∈ range 3, ∫ (z : ℝ) in 0..1, z ^ 3 * (r i k z * r i k z) / m k ^ 2 = ∑ i ∈ range 3, rp (r i k) (r i k) / m k ^ 2 -/ simp only [rp, intervalIntegral.integral_div]]
    --> ⊢ (1.2 * ∫ (x : ℝ) in 0..1, x ^ 3 * …) + … * ∑ k ∈ range K, ∑ i ∈ range 3, rp (r i k) (r i k) / m k ^ 2 ≤ …
    simp only [one_mul] at a; simp only [← pow_two (y _)] at a; grw [R.small]; /-> a : (∫ (z : ℝ) in 0..1, z ^ 3 * ((∑ l ∈ range K, y l * f l z) * ∑ l ∈ range K, y l * f l z)) - ∑ x ∈ range K, y x ^ 2 ≤ (∑ x ∈ range K, y x ^ 2 + ∑ x ∈ range K, y x ^ 2) / 20  ⊢ … + … * (1 / 280) ≤ … -/ linarith
  --> ⊢ |(∫ (z : ℝ) in 0..1, z ^ 3 * ((∑ k ∈ range K, g k * f k z) * (∑ k ∈ range K, y k * f k z + ∑ k ∈ range K, g k * ∑ i ∈ range 3, α i * r i k z))) - ∑ k ∈ range K, g k * y k| ≤ ∑ x ∈ range K, y x ^ 2 + ∑ x ∈ range K, (m x * g x) ^ 2
  have a := abs_le.1 (R.gram m g y fun _ => min_le_left _ _)
  --> a : -((∑ k ∈ range K, (m k * g k) ^ 2 + ∑ k ∈ range K, y k ^ 2) / 20) ≤ (∫ (z : ℝ) in 0..1, z ^ 3 * ((∑ l ∈ range K, g l * f l z) * ∑ k ∈ range K, y k * f k z)) - ∑ k ∈ range K, g k * y k ∧ (∫ (z : ℝ) in 0..1, z ^ 3 * ((∑ l ∈ range K, g l * f l z) * ∑ k ∈ range K, y k * f k z)) - ∑ k ∈ range K, g k * y k ≤ (∑ k ∈ range K, (m k * g k) ^ 2 + ∑ k ∈ range K, y k ^ 2) / 20
  have b := schur R.K0 (A := fun l k => rp (f l) fun z => ∑ i ∈ range 3, α i * r i k z) m m g g (c := 1 / 2) (by norm_num) fun l p k q => by
    --> l : ℕ;  p : l < K;  k : ℕ;  q : k < K
    --> ⊢ ↑K * |rp (f l) fun z => ∑ i ∈ range 3, α i * r i k z| ≤ 1 / 2 * (m l * m k)
    have e := rp_sum (f := fun _ => f l) (fun _ => cf l) (cr · k) 1 α 1 3
    --> e : ∫ (z : ℝ) in 0..1, z ^ 3 * ((∑ l_1 ∈ range 1, 1 l_1 * f l z) * ∑ k_1 ∈ range 3, α k_1 * r k_1 k z) = ∑ l_1 ∈ range 1, ∑ k_1 ∈ range 3, 1 l_1 * α k_1 * rp (f l) (r k_1 k)
    simp only [sum_range_one, Pi.one_apply, one_mul] at e
    --> e : ∫ (z : ℝ) in 0..1, z ^ 3 * (f l z * ∑ k_1 ∈ range 3, α k_1 * r k_1 k z) = ∑ x ∈ range 3, α x * rp (f l) (r x k)
    rw [rp, e, sum3]; grw [abs_add_three]; simp only [abs_mul]; grw [h0, h1, h2]
    --> ⊢ ↑K * (4 * |rp (f l) (r 0 k)| + 6 * |rp (f l) (r 1 k)| + 2 * |rp (f l) (r 2 k)|) ≤ 1 / 2 * (m l * m k)
    linarith [R.perp 0 (by omega) l p k q, R.perp 1 (by omega) l p k q, R.perp 2 (by omega) l p k q]
  --> b : |∑ l ∈ range K, ∑ k ∈ range K, g l * g k * rp (f l) fun z => ∑ i ∈ range 3, α i * r i k z| ≤ 1 / 2 / 2 * (∑ k ∈ range K, (m k * g k) ^ 2 + ∑ k ∈ range K, (m k * g k) ^ 2)
  rw [← rp_sum cf (by fun_prop), abs_le] at b
  --> b : -(1 / 2 / 2 * …) ≤ ∫ (z : ℝ) in 0..1, z ^ 3 * ((∑ l ∈ range K, g l * f l z) * ∑ k ∈ range K, g k * ∑ i ∈ range 3, α i * r i k z) ∧ ∫ (z : ℝ) in 0..1, z ^ 3 * ((∑ l ∈ range K, g l * f l z) * ∑ k ∈ range K, g k * ∑ i ∈ range 3, α i * r i k z) ≤ 1 / 2 / 2 * (∑ k ∈ range K, (m k * g k) ^ 2 + ∑ k ∈ range K, (m k * g k) ^ 2)
  simp only [mul_add]; rw [iadd (by fun_prop) (by fun_prop), abs_le]
  constructor <;> linarith [a.1, a.2, b.1, b.2]

lemma IB_eq {F : F3} (c : Continuous fun q : ℝ × ℝ × ℝ => F q.1 q.2.1 q.2.2) : IB F = I2 fun t v => ∫ z in 0..1, z ^ 3 * F z t v := by
  rw [IB, iswap3 _ (by fun_prop), iswap3 _ (by fun_prop), I2]
lemma I2_le (f g h : F2) (a b c : ℝ) (l : ∀ t ∈ II, ∀ v ∈ II, a * f t v + b * g t v ≤ c * h t v)
    (cf : Continuous (fun q : ℝ × ℝ => f q.1 q.2) := by fun_prop) (cg : Continuous (fun q : ℝ × ℝ => g q.1 q.2) := by fun_prop)
    (ch : Continuous (fun q : ℝ × ℝ => h q.1 q.2) := by fun_prop) : a * I2 f + b * I2 g ≤ c * I2 h := by
  simp (disch := fun_prop) only [I2, ← imul, ← iadd]
  --> ⊢ ∫ (x : ℝ) (x_1 : ℝ) in 0..1, a * f x x_1 + b * g x x_1 ≤ ∫ (x : ℝ) (x_1 : ℝ) in 0..1, c * h x x_1
  exact imono zero_le_one fun t ht => imono zero_le_one (l t ht)
lemma Rad.item (R : Rad K f r m ν) {A B : F3} {g y α : ℕ → F2} {e : ℝ} (cA : Continuous fun q : ℝ × ℝ × ℝ => A q.1 q.2.1 q.2.2)
    (cB : Continuous fun q : ℝ × ℝ × ℝ => B q.1 q.2.1 q.2.2) (cg : ∀ k, Continuous fun q : ℝ × ℝ => g k q.1 q.2) (cy : ∀ k, Continuous fun q : ℝ × ℝ => y k q.1 q.2)
    (hA : ∀ z t v, A z t v = ∑ k ∈ range K, g k t v * f k z)
    (hB : ∀ z t v, B z t v = ∑ k ∈ range K, y k t v * f k z + ∑ k ∈ range K, g k t v * ∑ i ∈ range 3, α i t v * r i k z)
    (hα : ∀ t ∈ II, ∀ v ∈ II, |α 0 t v| ≤ 4 ∧ |α 1 t v| ≤ 6 ∧ |α 2 t v| ≤ 2)
    (he : I2 (fun t v => ∑ k ∈ range K, (y k t v ^ 2 + (m k * g k t v) ^ 2)) ≤ e) :
    IB (fun z t v => B z t v ^ 2) ≤ 1.4 * e ∧ |IB (fun z t v => A z t v * B z t v) - I2 fun t v => ∑ k ∈ range K, g k t v * y k t v| ≤ e ∧
    ∀ k o, Geo k o → ν * (0.9 * I2 (fun t v => co k o 2 t v * g 0 t v ^ 2) - e) ≤ IB fun z t v => nW k o t v * (z * A z t v) ^ 2 := by
  have P := fun t a v b => R.point (g · t v) (y · t v) (α · t v) (hα t a v b)
  simp only [← hA, ← hB, abs_le] at P
  --> P : ∀ t ∈ II, ∀ v ∈ II, ∫ (z : ℝ) in 0..1, z ^ 3 * B z t v ^ 2 ≤ 1.4 * ∑ k ∈ range K, (y k t v ^ 2 + (m k * g k t v) ^ 2) ∧ -∑ k ∈ range K, (y k t v ^ 2 + (m k * g k t v) ^ 2) ≤ (∫ (z : ℝ) in 0..1, z ^ 3 * (A z t v * B z t v)) - ∑ k ∈ range K, g k t v * y k t v ∧ (∫ (z : ℝ) in 0..1, z ^ 3 * (A z t v * B z t v)) - ∑ k ∈ range K, g k t v * y k t v ≤ ∑ k ∈ range K, (y k t v ^ 2 + (m k * g k t v) ^ 2)
  refine ⟨?_, ?_, fun k o G => ?_⟩ <;> rw [IB_eq (by fun_prop)]
  --> ⊢ (I2 fun t v => ∫ (z : ℝ) in 0..1, z ^ 3 * B z t v ^ 2) ≤ 1.4 * e
  · linarith [I2_le (fun t v => ∫ z in 0..1, z ^ 3 * B z t v ^ 2) (fun _ _ => 0) (fun t v => ∑ k ∈ range K, (y k t v ^ 2 + (m k * g k t v) ^ 2)) 1 0 1.4
      fun t a v b => by linarith [(P t a v b).1]]
  --> ⊢ |(I2 fun t v => ∫ (z : ℝ) in 0..1, z ^ 3 * (A z t v * B z t v)) - …| ≤ e
  · have := fun c (h : c = 1 ∨ c = -1) => I2_le (fun t v => ∫ z in 0..1, z ^ 3 * (A z t v * B z t v)) (fun t v => ∑ k ∈ range K, g k t v * y k t v)
      (fun t v => ∑ k ∈ range K, (y k t v ^ 2 + (m k * g k t v) ^ 2)) c (-c) 1 fun t a v b => by
        --> c : ℝ;  h : c = 1 ∨ c = -1;  t : ℝ;  a : t ∈ II;  v : ℝ;  b : v ∈ II
        --> ⊢ (c * …) + -c * ∑ k ∈ range K, g k t v * y k t v ≤ 1 * ∑ k ∈ range K, (y k t v ^ 2 + (m k * g k t v) ^ 2)
        obtain ⟨-, _, _⟩ := P t a v b; /-> left✝ : -∑ k ∈ range K, (y k t v ^ 2 + (m k * g k t v) ^ 2) ≤ (∫ (z : ℝ) in 0..1, z ^ 3 * (A z t v * B z t v)) - ∑ k ∈ range K, g k t v * y k t v;  right✝ : (∫ (z : ℝ) in 0..1, z ^ 3 * (A z t v * B z t v)) - ∑ k ∈ range K, g k t v * y k t v ≤ ∑ k ∈ range K, (y k t v ^ 2 + (m k * g k t v) ^ 2) -/ rcases h with rfl | rfl <;> linarith
    --> this : ∀ (c : ℝ), c = 1 ∨ c = -1 → ((c * I2 fun t v => ∫ (z : ℝ) in 0..1, z ^ 3 * (A z t v * B z t v)) + -c * I2 fun t v => ∑ k ∈ range K, g k t v * y k t v) ≤ 1 * I2 fun t v => ∑ k ∈ range K, (y k t v ^ 2 + (m k * g k t v) ^ 2)
    rw [abs_le]; /-> ⊢ (-e ≤ …) ∧ ((I2 fun t v => ∫ (z : ℝ) in 0..1, z ^ 3 * (A z t v * B z t v)) - I2 fun t v => ∑ k ∈ range K, g k t v * y k t v) ≤ e -/ constructor <;> linarith [this 1 (.inl rfl), this (-1) (.inr rfl)]
  --> k : V3;  o : ℝ;  G : Geo k o
  --> ⊢ … ≤ I2 fun t v => ∫ (z : ℝ) in 0..1, z ^ 3 * (nW k o t v * (z * A z t v) ^ 2)
  have ν0 := R.ν0; have cf := R.cf
  --> ν0 : 0 ≤ ν;  cf : ∀ (k : ℕ), Continuous (f k)
  have := I2_le (fun t v => co k o 2 t v * g 0 t v ^ 2) (fun t v => ∑ k ∈ range K, (y k t v ^ 2 + (m k * g k t v) ^ 2))
    (fun t v => ∫ z in 0..1, z ^ 3 * (nW k o t v * (z * A z t v) ^ 2)) (0.9 * ν) (-ν) 1 fun t a v b => by
      --> t : ℝ;  a : t ∈ II;  v : ℝ;  b : v ∈ II
      --> ⊢ 0.9 * ν * (co k o 2 t v * g 0 t v ^ 2) + -ν * ∑ k ∈ range K, (y k t v ^ 2 + (m k * g k t v) ^ 2) ≤ 1 * …
      have n2 : nW k o t v ≤ 2 := (abs_le.1 (co_le G a b).2.2).2
      have n0 : 0 ≤ nW k o t v := by have := one_pos.trans_le (G.J a).1; have := ci_pos (HH k o t v); unfold nW iH; /-> this✝ : 0 < 1 + o * t;  this : 0 < ci (HH k o t v)  ⊢ 0 ≤ (1 + o * t) * t ^ 2 * ci (HH k o t v) ^ 3 -/ positivity
      have x := (abs_le.1 (R.gram m (g · t v) (fun k => if k = 0 then g 0 t v else 0) fun _ => min_le_left _ _)).1
      --> x : -((∑ k ∈ range K, (m k * g k t v) ^ 2 + ∑ k ∈ range K, (if k = 0 then g 0 t v else 0) ^ 2) / 20) ≤ (∫ (z : ℝ) in 0..1, z ^ 3 * ((∑ l ∈ range K, g l t v * f l z) * ∑ k ∈ range K, (if k = 0 then g 0 t v else 0) * f k z)) - ∑ k ∈ range K, g k t v * if k = 0 then g 0 t v else 0
      simp [← hA, R.K0] at x
      --> x : g 0 t v * g 0 t v ≤ (∫ (z : ℝ) in 0..1, z ^ 3 * (A z t v * (g 0 t v * f 0 z))) + (∑ k ∈ range K, (m k * g k t v) ^ 2 + g 0 t v ^ 2) / 20
      have w : ∫ z in 0..1, 2 * ν * (z ^ 3 * (A z t v * (g 0 t v * f 0 z))) - (ν * g 0 t v) ^ 2 * (z * f 0 z ^ 2) ≤ ∫ z in 0..1, z ^ 3 * (z * A z t v) ^ 2 :=
        imono zero_le_one fun z hz => by linarith [mul_nonneg hz.1 (sq_nonneg (z ^ 2 * A z t v - ν * g 0 t v * f 0 z))]
      rw [isub (by fun_prop) (by fun_prop), imul, imul] at w
      --> w : (2 * ν * ∫ (x : ℝ) in 0..1, x ^ 3 * (A x t v * (g 0 t v * f 0 x))) - (ν * g 0 t v) ^ 2 * ∫ (x : ℝ) in 0..1, x * f 0 x ^ 2 ≤ …
      simp only [mul_left_comm _ (nW k o t v), imul, sum_add_distrib, show co k o 2 t v = nW k o t v from rfl]
      --> ⊢ nW k o t v * (0.9 * ν * g 0 t v ^ 2) + -ν * (∑ x ∈ range K, y x t v ^ 2 + ∑ x ∈ range K, (m x * g x t v) ^ 2) ≤ nW k o t v * (1 * ∫ (x : ℝ) in 0..1, x ^ 3 * (x * A x t v) ^ 2)
      have p1 : 0 ≤ ∑ k ∈ range K, y k t v ^ 2 := by positivity
      have p2 : 0 ≤ ∑ k ∈ range K, (m k * g k t v) ^ 2 := by positivity
      linear_combination nW k o t v * (w + 2 * ν * x + ν * g 0 t v ^ 2 * R.low) + ν * (p1 + 0.8 * p2 + (∑ k ∈ range K, (m k * g k t v) ^ 2) / 10 * n2)
  --> this : ((0.9 * ν * I2 fun t v => co k o 2 t v * g 0 t v ^ 2) + -ν * I2 fun t v => ∑ k ∈ range K, (y k t v ^ 2 + (m k * g k t v) ^ 2)) ≤ 1 * I2 fun t v => ∫ (z : ℝ) in 0..1, z ^ 3 * (nW k o t v * (z * A z t v) ^ 2)
  linear_combination this + ν * he
end Y
end

/-! The facts of parts 2 to 6 of numerics.py give the hypotheses of Temple's inequality. -/
noncomputable section
namespace Y
open Finset
open Real hiding cot mk
open Numerics hiding ang cn

structure Consts : Prop where
  pz0 : 0 < pz
  pt0 : 0 < pt
  sym : nc = 3 ∨ nc = 1 ∧ kp = kt
  Rm0 : 0 < Rm
  km0 : 0 < km
  sig0 : 0 ≤ sig
  ks : km ≤ kp ∧ km ≤ kt ∧ 1 ≤ kp + kp ∧ 1 ≤ kp + kt ∧ 5 * kp + kt ≤ Hm ∧ 2 * kp + 4 * kt ≤ Hm
attribute [local irreducible] pz pt nc Rm km Hm kp kt sig kap upper lower core pre theta weight

lemma hc_eq : hc = cosh := funext fun _ => (cosh_eq _).symm
lemma node_mem (x a : ℕ) : node x a ∈ II := by
  unfold node; split_ifs with h
  --> h : a < 2  ⊢ ↑a ∈ II
  exacts [by interval_cases a <;> simp, cos_mem _]
lemma node_ends (x : ℕ) : node x 0 = 0 ∧ node x 1 = 1 := by simp [node]
def fz (d k : ℕ) : ℝ → ℝ := eu pz d (cf 0 k) (deg 0 + 2)
def ft (d k : ℕ) : ℝ → ℝ := eu pt d (cf 1 k) (deg 1 + 2)
def fv (o d k : ℕ) : ℝ → ℝ := ch d (cf (2 + o) k) (deg (2 + o) + 2)
@[fun_prop] lemma fz_cont (d k : ℕ) : Continuous (fz d k) := eu_cont ..
def GG (c o d e k : ℕ) (t v : ℝ) : ℝ := ∑ j ∈ range (nj c o k), (∑ i ∈ range (ni c o k j), core c o k j i * ft d i t) * fv o e j v
@[fun_prop] lemma GG_cont (c o d e k : ℕ) : Continuous fun q : ℝ × ℝ => GG c o d e k q.1 q.2 := by unfold GG ft fv; /-> ⊢ Continuous fun q => ∑ j ∈ range (nj c o k), (∑ i ∈ range (ni c o k j), core c o k j i * eu pt d (cf 1 i) (deg 1 + 2) q.1) * ch e (cf (2 + o) j) (deg (2 + o) + 2) q.2 -/ fun_prop
def UU (c o a d e : ℕ) (z t v : ℝ) : ℝ := ∑ k ∈ range K, GG c o d e k t v * fz a k z
lemma fz_one (k : ℕ) : fz 0 k 1 = 0 ∧ fz 1 k 1 = 0 := by
  have a : ch 0 (cf 0 k) (deg 0 + 2) 1 = 0 ∧ ch 1 (cf 0 k) (deg 0 + 2) 1 = 0 := by
    have : ∀ j, cf 0 k (j + 1 + 1) = pre 0 k (j + 2) := by simp [cf]
    simp only [ch, sum_range_succ', this]; simp only [cf, Nat.reduceAdd, Nat.reduceLT, and_self, if_true, sum_mul, ← sum_add_distrib]
    --> ⊢ ∑ x ∈ range (deg 0), (pre 0 k (x + 2) * Tb 0 (x + 1 + 1) 1 + (pre 0 k (x + 2) * if 1 = 0 then (↑x + 2) ^ 2 - 1 else -(↑x + 2) ^ 2) * Tb 0 1 1 + pre 0 k (x + 2) * ((↑x + 2) ^ 2 - 1) * Tb 0 0 1) = 0 ∧ ∑ x ∈ range (deg 0), (pre 0 k (x + 2) * Tb 1 (x + 1 + 1) 1 + (pre 0 k (x + 2) * if 1 = 0 then (↑x + 2) ^ 2 - 1 else -(↑x + 2) ^ 2) * Tb 1 1 1 + pre 0 k (x + 2) * ((↑x + 2) ^ 2 - 1) * Tb 1 0 1) = 0
    constructor <;> refine sum_eq_zero fun j _ => ?_ <;> simp [Tb_one] <;> ring
  simp [fz, eu, es, rt, a]
lemma trial (c o : ℕ) : Trial (UU c o) where
  c a b d := by unfold UU; /-> ⊢ Continuous fun p => ∑ k ∈ range K, GG c o b d k p.2.1 p.2.2 * fz a k p.1 -/ fun_prop
  dz a b d h z hz t _ v _ := (HasDerivAt.fun_sum fun k _ => (eu_deriv pz h (cf 0 k) (deg 0 + 2) hz.1).const_mul (GG c o b d k t v)).congr_deriv
    (by simp only [UU, fz, sum_div, mul_div_assoc])
  dt a b d h z _ t ht v _ := (HasDerivAt.fun_sum fun k _ => (HasDerivAt.fun_sum fun j _ => (HasDerivAt.fun_sum fun i _ =>
    (eu_deriv pt h (cf 1 i) (deg 1 + 2) ht.1).const_mul (core c o k j i)).mul_const (fv o d j v)).mul_const (fz a k z)).congr_deriv
    (by simp only [UU, GG, ft, ← mul_div_assoc, ← sum_div, div_mul_eq_mul_div])
  dv a b d z _ t _ v _ := HasDerivAt.fun_sum fun k _ => (HasDerivAt.fun_sum fun j _ => (ch_deriv d _ _ v).const_mul _).mul_const _
  zero t v := by simp [UU, fz_one]
  sm q a b := ContDiffAt.sum fun k _ => (ContDiffAt.sum fun j _ => (ContDiffAt.sum fun i _ => contDiffAt_const.mul
    (ContDiffAt.comp (f := fun q : ℝ × ℝ × ℝ => q.2.1) q (eu_sm _ _ _ b) (by fun_prop))).mul
    ((ch_sm ..).comp contDiff_snd.snd).contDiffAt).mul ((eu_sm _ _ _ a).comp q contDiffAt_fst)
lemma ch_an (x d k : ℕ) (τ : ℝ) (h : ¬ x < 2) : An τ (ch d (cf x k) (deg x + 2)) (wiener x d k τ) := by
  simpa only [wiener, h, if_false, hc_eq] using An.ch τ d (cf x k) (deg x + 2)
lemma eu_an (x d k : ℕ) (τ : ℝ) (h : x < 2) (p : 0 < pw x) : An τ (fun s => eu (pw x) d (cf x k) (deg x + 2) (s ^ pw x)) (wiener x d k τ) := by
  simpa only [wiener, h, if_true, hc_eq, euler, es] using An.eu τ p d (cf x k) (deg x + 2)
def Rr (i k : ℕ) (z : ℝ) : ℝ := radop i z (fz 0 k z) (fz 1 k z) (fz 2 k z) - ∑ l ∈ range K, Mx i l k * fz 0 l z
lemma Rr_cont (i k : ℕ) : Continuous (Rr i k) := by unfold Rr radop; /-> ⊢ Continuous fun z => (if i = 0 then sig * Rm ^ 3 * z ^ 3 * fz 0 k z else if i = 1 then -kap * Rm * z * fz 0 k z else -upper * Rm ^ 2 * z ^ 2 * fz 0 k z - (kp ^ 2 + 2 * kp * kt) * (4 * fz 1 k z + fz 2 k z)) - ∑ l ∈ range K, Mx i l k * fz 0 l z -/ split_ifs <;> fun_prop
def kc (c : ℕ) : V3 := fun i => kk c i
def Fl (c o i k : ℕ) (t v : ℝ) : ℝ := co (kc c) o i t v * GG c o 1 0 k t v + co (kc c) o (i + 1) t v * GG c o 0 1 k t v
def Lp (c o l : ℕ) (t v : ℝ) : ℝ := co (kc c) o 3 t v * GG c o 2 0 l t v + 2 * co (kc c) o 4 t v * GG c o 1 1 l t v + co (kc c) o 5 t v * GG c o 0 2 l t v +
  co (kc c) o 6 t v * GG c o 1 0 l t v + co (kc c) o 7 t v * GG c o 0 1 l t v
def ZZ (c o m l : ℕ) (t v : ℝ) : ℝ := if m = 0 then ∑ i ∈ range 3, co (kc c) o i t v * ∑ k ∈ range K, Mx i l k * GG c o 0 0 k t v - Lp c o l t v
  else if m = 1 then (Fl c o 3 l 1 v + Fl (n1 c) o 3 l 1 v) / 2 else if m = 2 then -(Fl c 0 4 l t 0 + Fl c 1 4 l t 0) / 2
  else o * ((Fl c 1 4 l t 1 + Fl (n2 c) 1 4 l t 1) / 2)
lemma ZZ_cont (c o m l : ℕ) : Continuous fun q : ℝ × ℝ => ZZ c o m l q.1 q.2 := by unfold ZZ Fl Lp; split_ifs <;> fun_prop
def Gm (c o m k : ℕ) : F2 := face o m (GG c o 0 0 k)
lemma Gm_cont (c o m l : ℕ) : Continuous fun q : ℝ × ℝ => Gm c o m l q.1 q.2 := by unfold Gm face; /-> ⊢ Continuous fun q => if m = 0 then GG c o 0 0 l q.1 q.2 else if m = 1 then GG c o 0 0 l 1 q.2 else if m = 2 then GG c o 0 0 l q.1 0 else ↑o * GG c o 0 0 l q.1 1 -/ split_ifs <;> fun_prop
def cls (s : S3) : ℕ := cl (s.symm 0)
def Uf (P : Pt) : ℕ → ℕ → ℕ → F3 := UU (cls P.1) P.2
lemma cls_n (s : S3) : cls (s * s01) = n1 (cls s) ∧ cls (s * s12) = n2 (cls s) := by
  simp only [cls, Equiv.Perm.mul_def, Equiv.symm_trans_apply, n1, n2, cl]
  generalize s.symm 0 = j
  --> j : Fin 3
  --> ⊢ ((if nc = 1 then 0 else ↑((Equiv.symm s01) j)) = if nc = 1 then 0 else if (if nc = 1 then 0 else ↑j) = 0 then 1 else if (if nc = 1 then 0 else ↑j) = 1 then 0 else 2) ∧ (if nc = 1 then 0 else ↑((Equiv.symm s12) j)) = if nc = 1 then 0 else if (if nc = 1 then 0 else ↑j) = 0 then 0 else if (if nc = 1 then 0 else ↑j) = 1 then 2 else 1
  by_cases h : nc = 1 <;> fin_cases j <;> simp [h, s01, s12]
lemma sum_cls (f : ℕ → ℕ → ℝ) : ∑ P : Pt, f (cls P.1) P.2 = 2 * ∑ j ∈ range 3, ∑ o ∈ range 2, f (cl j) o := by
  simp only [Fintype.sum_prod_type, sum_range, cls]
  --> ⊢ ∑ x, ∑ x_1, f (cl ↑((Equiv.symm x) 0)) ↑x_1 = 2 * ∑ i, ∑ i_1, f (cl ↑i) ↑i_1
  rw [← sum_fiberwise' univ (fun s : S3 => s.symm 0) fun j => ∑ o : Fin 2, f (cl j) o, mul_sum]
  --> ⊢ ∑ j, ∑ i with (Equiv.symm i) 0 = j, ∑ o, f (cl ↑j) ↑o = ∑ i, 2 * ∑ i_1, f (cl ↑i) ↑i_1
  simp [show ∀ j : Fin 3, #{s : S3 | s.symm 0 = j} = 2 by decide, -Fin.sum_univ_two]
lemma sum_pad {n N : ℕ} (h : n ≤ N) (f : ℕ → ℝ) : ∑ i ∈ range n, f i = ∑ i ∈ range N, if i < n then f i else 0 := by
  rw [← sum_filter]; congr 1; ext; simp; omega

section
variable (C : Consts)
include C
def par : Par where
  k := ![kt, kp, kp]
  Rm := Rm
  Hm := Hm
  km := km
  Rm0 := C.Rm0
  km0 := C.km0
  kmin i := by fin_cases i <;> simp [C.ks]
  one s := by obtain ⟨_, _, _, _, _, _⟩ := C.ks; /-> left✝⁴ : km ≤ kp;  left✝³ : km ≤ kt;  left✝² : 1 ≤ kp + kp;  left✝¹ : 1 ≤ kp + kt;  left✝ : 5 * kp + kt ≤ Hm;  right✝ : 2 * kp + 4 * kt ≤ Hm  ⊢ 1 ≤ ![kt, kp, kp] (s 1) + ![kt, kp, kp] (s 2) -/ rcases perm_cases s with e | e | e | e | e | e <;> simp only [e, Matrix.cons_val] <;> linarith
  top s := by obtain ⟨_, _, _, _, _, _⟩ := C.ks; /-> left✝⁴ : km ≤ kp;  left✝³ : km ≤ kt;  left✝² : 1 ≤ kp + kp;  left✝¹ : 1 ≤ kp + kt;  left✝ : 5 * kp + kt ≤ Hm;  right✝ : 2 * kp + 4 * kt ≤ Hm  ⊢ ![kt, kp, kp] (s 0) + ![kt, kp, kp] (s 1) + 4 * ![kt, kp, kp] (s 2) ≤ Hm -/ rcases perm_cases s with e | e | e | e | e | e <;> simp only [e, Matrix.cons_val] <;> linarith
lemma cl_lt {j : ℕ} (h : j < 3) : cl j < nc := by unfold cl; /-> ⊢ (if nc = 1 then 0 else j) < nc -/ rcases C.sym with e | e <;> simp [e, h]
lemma n_lt (c : ℕ) : n1 c < nc ∧ n2 c < nc := by constructor <;> apply cl_lt C <;> split_ifs <;> omega
lemma pm_k (s : S3) : pm s (par C).k = kc (cls s) := by
  ext i
  --> i : Fin 3  ⊢ (pm s) (par C).k i = kc (cls s) i
  have : (par C).k (s i) = kk (s.symm 0) i := by
    simp only [kk, Fin.val_inj, Equiv.eq_symm_apply]; generalize s i = j; /-> j : Fin 3  ⊢ (par C).k j = if j = 0 then kt else kp -/ fin_cases j <;> simp [par]
  rw [pm_apply, this]; /-> ⊢ kk ↑((Equiv.symm s) 0) ↑i = kc (cls s) i -/ rcases C.sym with e | e <;> simp [kc, cls, cl, e, kk]
lemma geo {o : ℕ} (c : ℕ) (ho : o < 2) : Geo (kc c) o := by
  obtain ⟨_, _, _, _, _, _⟩ := C.ks; have := C.km0
  --> left✝⁴ : km ≤ kp;  left✝³ : km ≤ kt;  left✝² : 1 ≤ kp + kp;  left✝¹ : 1 ≤ kp + kt
  --> left✝ : 5 * kp + kt ≤ Hm;  right✝ : 2 * kp + 4 * kt ≤ Hm;  this : 0 < km
  refine ⟨by interval_cases o <;> simp, fun i => ?_, ?_⟩ <;> simp only [kc, kk] <;> split_ifs <;> first | linarith | omega

variable (F : Facts)
include F
lemma Tf_eq {x a : ℕ} (hx : x < 4) (ha : a < nodes x) {d : ℕ} (hd : d < 3) (i : ℕ) : Tf x d a i = Tb d i (node x a) := by
  unfold Tf node
  --> ⊢ (if a < 2 then (if a = 0 then (-1) ^ (i + d) else 1) * ∏ l ∈ range d, 2 * (↑i ^ 2 - ↑l ^ 2) / (2 * ↑l + 1) else cheb d i (theta x a)) = Tb d i (if a < 2 then ↑a else (1 + cos (theta x a)) / 2)
  by_cases h : a < 2
  --> h : a < 2
  · have := Tb_flip d i 1
    --> this : Tb d i (1 - 1) = (-1) ^ (i + d) * Tb d i 1
    rw [sub_self] at this
    --> this : Tb d i 0 = (-1) ^ (i + d) * Tb d i 1
    interval_cases a <;> simp [Tb_one, this]
  --> h : ¬a < 2
  have s := Tb_sin i ((F.weights x hx a ha).2.resolve_left h)
  --> s : Tb 1 i ((1 + cos (theta x a)) / 2) = 2 * ↑i * sin (↑i * theta x a) / sin (theta x a) ∧ Tb 2 i ((1 + cos (theta x a)) / 2) = 4 * ↑i * (cos (theta x a) * sin (↑i * theta x a) / sin (theta x a) - ↑i * cos (↑i * theta x a)) / sin (theta x a) ^ 2
  interval_cases d <;> simp only [h, if_false, cheb, Nat.reduceEqDiff, reduceIte, s, Tb_cos]
lemma rules {x : ℕ} (hx : x < 4) : Rule (pw x) (tau x) (eps x) (nodes x) (node x) (wt x) := by
  obtain ⟨a, b, c, d⟩ := F.rules x hx
  --> a : 0 ≤ qe x;  b : ∑ a ∈ range (nodes x), weight x a ≤ 2;  c : 3 ≤ qe x * hc (↑(2 * nodes x) * tau x)
  --> d : eps x ≤ 1
  refine rule (e := qe x) (by have := C.pz0; have := C.pt0; unfold pw; split_ifs <;> omega) (node_mem x) (fun j h => (F.weights x hx j h).1) a b
    (hc_eq ▸ c) (fun i h => ?_) (by rw [eps, reach, hc_eq]) d
  --> i : ℕ;  h : i < 2 * nodes x
  --> ⊢ |(if i % 2 = 0 then 1 / (1 - ↑i ^ 2) else 0) - ∑ j ∈ range (nodes x), weight x j * Tb 0 i (node x j)| ≤ qe x * cosh (↑i * tau x)
  have := F.moments x hx i h
  --> this : |(if i % 2 = 0 then 1 / (1 - ↑i ^ 2) else 0) - ∑ a ∈ range (nodes x), weight x a * Tf x 0 a i| ≤ qe x * hc (↑i * tau x)
  rwa [hc_eq, sum_congr rfl fun a h => by rw [Tf_eq C F hx (mem_range.1 h) (by omega)]] at this
lemma plain_eq {x a d : ℕ} (hx : x < 4) (ha : a < nodes x) (hd : d < 3) (k : ℕ) : plain x d a k = ch d (cf x k) (deg x + 2) (node x a) := by
  rw [plain, if_pos ha]; /-> ⊢ ∑ i ∈ range (deg x + 2), cf x k i * Tn x d a i = ch d (cf x k) (deg x + 2) (node x a) -/ exact sum_congr rfl fun i h => by rw [Tn, if_pos ⟨ha, mem_range.1 h⟩, Tf_eq C F hx ha hd]
lemma bas_z {a : ℕ} (ha : a < nodes 0) (d k : ℕ) : bas 0 d a k = fz d k (node 0 a ^ pz) := by
  simp [bas, fz, eu, es, euler, rt_pow C.pz0 (node_mem ..), plain_eq C F _ ha, pw]
lemma bas_t {a : ℕ} (ha : a < nodes 1) (d k : ℕ) : bas 1 d a k = ft d k (node 1 a ^ pt) := by
  simp [bas, ft, eu, es, euler, rt_pow C.pt0 (node_mem ..), plain_eq C F _ ha, pw]
lemma bas_v {o a d : ℕ} (ho : o < 2) (ha : a < nodes (2 + o)) (hd : d < 3) (k : ℕ) : bas (2 + o) d a k = fv o d k (node (2 + o) a) := by
  rw [bas, if_neg (by omega), plain_eq C F (by omega) ha hd, fv]

lemma rad : Rad K (fz 0) Rr mk nu := by
  have R := (rules C F (x := 0) (by omega)).err
  --> R : ∀ (f : ℝ → ℝ) (M : ℝ), Continuous f → An (tau 0) (fun s => f (s ^ pw 0)) M → |(∫ (t : ℝ) in 0..1, f t) - ∑ j ∈ range (nodes 0), wt 0 j * f (node 0 j ^ pw 0)| ≤ eps 0 * M
  have an : ∀ d k, An (tau 0) (fun s => fz d k (s ^ pz)) (nrm 1 0 d k) := fun d k => eu_an 0 d k (tau 0) two_pos C.pz0
  have z : An (tau 0) (fun s => s ^ pz) ZB := by rw [ZB, reach, hc_eq]; /-> ⊢ An (tau 0) (fun s => s ^ pz) (((1 + cosh (tau 0)) / 2) ^ pz) -/ exact An.id.pow pz
  have ar : ∀ i k, An (tau 0) (fun s => Rr i k (s ^ pz)) (remB i k) := fun i k => by
    --> i k : ℕ  ⊢ An (tau 0) (fun s => Rr i k (s ^ pz)) (remB i k)
    refine An.sub ?_ (An.sum fun l => (an 0 l).smul _)
    --> ⊢ An (tau 0) (fun s => radop i (s ^ pz) (fz 0 k (s ^ pz)) (fz 1 k (s ^ pz)) (fz 2 k (s ^ pz))) (if i = 0 then |sig * Rm ^ 3| * ZB ^ 3 * nrm 1 0 0 k else if i = 1 then |-kap * Rm| * ZB * nrm 1 0 0 k else |-upper * Rm ^ 2| * ZB ^ 2 * nrm 1 0 0 k + |kp ^ 2 + 2 * kp * kt| * (4 * nrm 1 0 1 k + nrm 1 0 2 k))
    unfold radop; split_ifs
    --> h✝ : i = 0
    --> ⊢ An (tau 0) (fun s => sig * Rm ^ 3 * (s ^ pz) ^ 3 * fz 0 k (s ^ pz)) (|sig * Rm ^ 3| * ZB ^ 3 * nrm 1 0 0 k)
    exacts [((z.pow 3).smul _).mul (an 0 k), (z.smul _).mul (an 0 k),
      ((((z.pow 2).smul _).mul (an 0 k)).sub ((((an 1 k).smul 4).add (an 2 k)).smul _)).mono (by rw [Nat.abs_ofNat])]
  have re : ∀ a < nodes 0, ∀ i k, rem i k a = Rr i k (node 0 a ^ pz) := fun a h i k => by simp only [rem, Fv, Rr, bas_z C F h]
  have q : ∀ {f g : ℝ → ℝ} {A B : ℝ} (y : ℕ → ℝ), Continuous f → Continuous g → An (tau 0) (fun s => f (s ^ pz)) A → An (tau 0) (fun s => g (s ^ pz)) B →
      (∀ a < nodes 0, y a = wt 0 a * ((node 0 a ^ pz) ^ 3 * (f (node 0 a ^ pz) * g (node 0 a ^ pz)))) →
      |rp f g - ∑ a ∈ range (nodes 0), y a| ≤ eps 0 * (ZB ^ 3 * (A * B)) := fun {f g A B} y _ _ a b e => by
    --> f g : ℝ → ℝ;  A B : ℝ;  y : ℕ → ℝ;  x✝¹ : Continuous f;  x✝ : Continuous g
    --> a : An (tau 0) (fun s => f (s ^ pz)) A;  b : An (tau 0) (fun s => g (s ^ pz)) B
    --> e : ∀ a < nodes 0, y a = wt 0 a * ((node 0 a ^ pz) ^ 3 * (f (node 0 a ^ pz) * g (node 0 a ^ pz)))
    --> ⊢ |rp f g - ∑ a ∈ range (nodes 0), y a| ≤ eps 0 * (ZB ^ 3 * (A * B))
    rw [sum_congr rfl fun a h => e a (mem_range.1 h)]
    --> ⊢ |rp f g - ∑ a ∈ range (nodes 0), wt 0 a * ((node 0 a ^ pz) ^ 3 * (f (node 0 a ^ pz) * g (node 0 a ^ pz)))| ≤ eps 0 * (ZB ^ 3 * (A * B))
    exact R (fun z => z ^ 3 * (f z * g z)) _ (by fun_prop) ((z.pow 3).mul (a.mul b))
  refine ⟨fz_cont 0, Rr_cont, F.signs.1, F.signs.2.2, fun l a k b => ?_, fun i c l a k b => ?_, ?_, F.signs.2.1, ?_⟩
  --> l : ℕ;  a : l < K;  k : ℕ;  b : k < K
  --> ⊢ ↑K * |rp (fz 0 l) (fz 0 k) - if l = k then 1 else 0| ≤ min (Numerics.mk l) 1 / 10
  · refine le_trans (mul_le_mul_of_nonneg_left ?_ K.cast_nonneg) (F.orth l a k b)
    --> ⊢ … ≤ |Gx l k - if l = k then 1 else 0| + eps 0 * (ZB ^ 3 * (nrm 1 0 0 l * nrm 1 0 0 k))
    grw [← q (fun a => wf l a * bas 0 0 a k) (fz_cont 0 l) (fz_cont 0 k) (an 0 l) (an 0 k) fun a h => by simp only [wf, bas_z C F h, mul_assoc], add_comm]
    --> ⊢ … ≤ |rp (fz 0 l) (fz 0 k) - ∑ a ∈ range (nodes 0), wf l a * bas 0 0 a k| + |Gx l k - if l = k then 1 else 0|
    exact abs_sub_le ..
  --> i : ℕ;  c : i < 3;  l : ℕ;  a : l < K;  k : ℕ;  b : k < K
  --> ⊢ ↑K * |rp (fz 0 l) (Rr i k)| ≤ Numerics.mk l * Numerics.mk k / 24
  · refine le_trans (mul_le_mul_of_nonneg_left ?_ K.cast_nonneg) (F.perp i c l a k b)
    --> ⊢ |rp (fz 0 l) (Rr i k)| ≤ |Mx i l k - ∑ j ∈ range K, Mx i j k * Gx l j| + eps 0 * (ZB ^ 3 * (nrm 1 0 0 l * remB i k))
    have e : Mx i l k - ∑ j ∈ range K, Mx i j k * Gx l j = ∑ a ∈ range (nodes 0), wf l a * rem i k a := by
      simp only [rem, Gx, mul_sub, sum_sub_distrib, mul_sum, mul_left_comm (wf _ _)]; /-> ⊢ Mx i l k - ∑ j ∈ range K, ∑ i_1 ∈ range (nodes 0), Mx i j k * (wf l i_1 * bas 0 0 i_1 j) = ∑ x ∈ range (nodes 0), wf l x * Fv i k x - ∑ x ∈ range (nodes 0), ∑ x_1 ∈ range K, Mx i x_1 k * (wf l x * bas 0 0 x x_1) -/ rw [sum_comm, Mx]
    grw [e, ← q (fun a => wf l a * rem i k a) (fz_cont 0 l) (Rr_cont i k) (an 0 l) (ar i k) fun a h => by simp only [wf, bas_z C F h, re a h, mul_assoc]]
    --> ⊢ |rp (fz 0 l) (Rr i k)| ≤ |∑ a ∈ range (nodes 0), wf l a * rem i k a| + |rp (fz 0 l) (Rr i k) - ∑ a ∈ range (nodes 0), wf l a * rem i k a|
    exact sub_le_iff_le_add'.1 (abs_sub_abs_le_abs_sub ..)
  --> ⊢ ∑ k ∈ range K, ∑ i ∈ range 3, rp (Rr i k) (Rr i k) / Numerics.mk k ^ 2 ≤ 1 / 280
  · refine le_trans (sum_le_sum fun k _ => sum_le_sum fun i _ => div_le_div_of_nonneg_right ?_ (sq_nonneg _)) F.small
    --> k : ℕ;  x✝¹ : k ∈ range K;  i : ℕ;  x✝ : i ∈ range 3
    --> ⊢ rp (Rr i k) (Rr i k) ≤ ∑ a ∈ range (nodes 0), wt 0 a * ((node 0 a ^ pz) ^ 3 * (rem i k a * rem i k a)) + eps 0 * (ZB ^ 3 * (remB i k * remB i k))
    exact sub_le_iff_le_add'.1 (abs_le.1 (q _ (Rr_cont i k) (Rr_cont i k) (ar i k) (ar i k) fun a h => by rw [re a h])).2
  --> ⊢ nu * ∫ (z : ℝ) in 0..1, z * fz 0 0 z ^ 2 ≤ 1
  · refine le_trans (mul_le_mul_of_nonneg_left ?_ F.signs.2.1) F.low
    --> ⊢ ∫ (z : ℝ) in 0..1, z * fz 0 0 z ^ 2 ≤ ∑ a ∈ range (nodes 0), wt 0 a * (node 0 a ^ pz * bas 0 0 a 0 ^ 2) + eps 0 * (ZB * nrm 1 0 0 0 ^ 2)
    rw [sum_congr rfl fun a h => by rw [bas_z C F (mem_range.1 h)]]
    --> ⊢ ∫ (z : ℝ) in 0..1, z * fz 0 0 z ^ 2 ≤ ∑ a ∈ range (nodes 0), wt 0 a * (node 0 a ^ pz * fz 0 0 (node 0 a ^ pz) ^ 2) + eps 0 * (ZB * nrm 1 0 0 0 ^ 2)
    exact sub_le_iff_le_add'.1 (abs_le.1 (R (fun z => z * fz 0 0 z ^ 2) _ (by fun_prop) (z.mul ((an 0 0).pow 2)))).2

section
variable {c o : ℕ} (hc : c < nc) (ho : o < 2)
include hc ho
lemma co_aa {i : ℕ} (h : i < 8) : AA pt (tau 1) (tau (2 + o)) (co (kc c) o i) MA := by
  refine (co_bound (T := TB) (V := reach (2 + o)) C.pt0 (geo C c ho) (by rw [TB, reach, hc_eq]) (by rw [reach, hc_eq]) (ac c o) (an c o) (am c o) (ath c o) (aB c o)
    (fun i hi => ?_) i h).mono (F.coefficients c hc o ho)
  --> h : i✝ < 8;  hi : i < 5  ⊢ (long)
  have n : ∀ i, anorm c o i = nr2 (tau 1) (tau (2 + o)) (ac c o i) (an c o i) (am c o i) := fun i => by simp only [anorm, nr2, hc_eq]
  have d : ∀ n m, defect c o i n m = dnorm (tau 1) (tau (2 + o)) (fun s v => 1 - ap (ac c o i) (an c o i) (am c o i) s v ^ 2 *
      Qa (kc c) o i (s ^ pt) v (ap (ac c o 3) (an c o 3) (am c o 3) s v)) n m := fun n m => by
    --> n m : ℕ
    --> ⊢ defect c o i n m = dnorm (tau 1) (tau (2 + o)) (fun s v => 1 - ap (ac c o i) (an c o i) (am c o i) s v ^ 2 * Qa (kc c) (↑o) i (s ^ pt) v (ap (ac c o 3) (an c o 3) (am c o 3) s v)) n m
    have t : ∀ n a l : ℕ, Tb 0 l (cn n a) = cos (l * ang n a) := fun _ _ _ => Tb_cos ..
    have q : ∀ t v w, Qf c o i t v (if i = 4 then w else 0) = Qa (kc c) o i t v w := fun t v w => by interval_cases i <;> rfl
    simp only [defect, dnorm, nr2, dct, ap, ch, t, hc_eq, ang_eq, cn_eq, q]
  simpa only [n, d] using F.atoms c hc o ho i hi
lemma GG_aa {k : ℕ} (hk : k < K) (d e : ℕ) (h : d + e < 3 := by omega) : AA pt (tau 1) (tau (2 + o)) (GG c o d e k) (if d + e = 0 then MG k else MB k) :=
  (AA.tensor (p := pt) (f := ft d) (core c o k) (fun τ i => eu_an 1 d i τ one_lt_two C.pt0) fun τ j => ch_an (2 + o) e j τ (by omega)).mono
    (F.fields c hc o ho k hk d (by omega) e (by omega))
lemma Fl_aa {k : ℕ} (hk : k < K) (i : ℕ) (h : i < 7 := by omega) : AA pt (tau 1) (tau (2 + o)) (Fl c o i k) (MA * MB k + MA * MB k) :=
  ((co_aa C F hc ho (by omega)).mul (GG_aa C F hc ho hk 1 0)).add ((co_aa C F hc ho (by omega)).mul (GG_aa C F hc ho hk 0 1))
lemma Gm_aa {k : ℕ} (hk : k < K) (m : ℕ) : AA pt (tau 1) (tau (2 + o)) (Gm c o m k) (MG k) := by
  have a : AA _ _ _ _ (MG k) := GG_aa C F hc ho hk 0 0
  --> a : AA pt (tau 1) (tau (2 + o)) (GG c o 0 0 k) (MG k)
  unfold Gm face; split_ifs
  --> h✝ : m = 0  ⊢ AA pt (tau 1) (tau (2 + o)) (fun t v => GG c o 0 0 k t v) (MG k)
  exacts [a, a.at_t, a.at_v 0 (by simp), ((AA.const _).mul (a.at_v 1 (by simp))).mono (by have := a.nonneg; /-> h✝² : ¬m = 0;  h✝¹ : ¬m = 1;  h✝ : ¬m = 2;  this : 0 ≤ MG k  ⊢ |↑o| * MG k ≤ MG k -/ interval_cases o <;> simp [this])]
lemma ZZ_aa {l : ℕ} (hl : l < K) (m : ℕ) : AA pt (tau 1) (tau (2 + o)) (ZZ c o m l) (MZ l) := by
  have A := @co_aa C F c o hc ho; have G := @GG_aa C F c o hc ho l hl
  --> A : ∀ {i : ℕ}, i < 8 → AA pt (tau 1) (tau (2 + o)) (co (kc c) (↑o) i) MA
  --> G : ∀ (d e : ℕ), autoParam (d + e < 3) GG_aa._auto_1 → AA pt (tau 1) (tau (2 + o)) (GG c o d e l) (if d + e = 0 then MG l else MB l)
  have s : AA _ _ _ _ (∑ i ∈ range 3, MA * ∑ k ∈ range K, |Mx i l k| * MG k) := AA.sum (n := 3) fun i h =>
    (@A i (by omega)).mul (AA.sum fun k hk => (AA.const (Mx i l k)).mul (GG_aa C F hc ho hk 0 0))
  --> s : AA pt (tau 1) (tau (2 + o)) (fun t v => ∑ i ∈ range 3, co (kc c) (↑o) i t v * ∑ i_1 ∈ range K, Mx i l i_1 * GG c o 0 0 i_1 t v) (∑ i ∈ range 3, MA * ∑ k ∈ range K, |Mx i l k| * MG k)
  have s0 := s.nonneg; have f0 := (Fl_aa C F hc ho hl 0).nonneg
  --> s0 : 0 ≤ ∑ i ∈ range 3, MA * ∑ k ∈ range K, |Mx i l k| * MG k;  f0 : 0 ≤ MA * MB l + MA * MB l
  have f := fun c o a b => @Fl_aa C F c o a b l hl
  --> f : ∀ (c o : ℕ), c < nc → o < 2 → ∀ (i : ℕ), autoParam (i < 7) Fl_aa._auto_1 → AA pt (tau 1) (tau (2 + o)) (Fl c o i l) (MA * MB l + MA * MB l)
  unfold ZZ MZ; split_ifs
  --> h✝ : m = 0
  --> ⊢ AA pt (tau 1) (tau (2 + o)) (fun t v => ∑ i ∈ range 3, co (kc c) (↑o) i t v * ∑ k ∈ range K, Mx i l k * GG c o 0 0 k t v - Lp c o l t v) (∑ i ∈ range 3, MA * ∑ k ∈ range K, |Mx i l k| * MG k + 6 * (MA * MB l))
  · refine s.sub (AA.mono ((((((A (by omega)).mul (G 2 0)).add (((AA.const 2).mul (A (by omega))).mul (G 1 1))).add ((A (by omega)).mul (G 0 2))).add
      ((A (by omega)).mul (G 1 0))).add ((A (by omega)).mul (G 0 1))) (by norm_num; /-> ⊢ MA * MB l + 2 * MA * MB l + MA * MB l + MA * MB l + MA * MB l ≤ 6 * (MA * MB l) -/ linarith))
  --> h✝¹ : ¬m = 0;  h✝ : m = 1
  --> ⊢ AA pt (tau 1) (tau (2 + o)) (fun t v => (Fl c o 3 l 1 v + Fl (n1 c) o 3 l 1 v) / 2) (∑ i ∈ range 3, MA * ∑ k ∈ range K, |Mx i l k| * MG k + 6 * (MA * MB l))
  · exact ((f c o hc ho 3 (by omega)).at_t.add (f _ o (n_lt C c).1 ho 3 (by omega)).at_t).half.mono (by linarith)
  --> h✝² : ¬m = 0;  h✝¹ : ¬m = 1;  h✝ : m = 2
  --> ⊢ AA pt (tau 1) (tau (2 + o)) (fun t v => -(Fl c 0 4 l t 0 + Fl c 1 4 l t 0) / 2) (∑ i ∈ range 3, MA * ∑ k ∈ range K, |Mx i l k| * MG k + 6 * (MA * MB l))
  · exact (((f c 0 hc two_pos 4 (by omega)).at_v 0 (by simp)).add ((f c 1 hc one_lt_two 4 (by omega)).at_v 0 (by simp))).neg.half.mono (by linarith)
  --> h✝² : ¬m = 0;  h✝¹ : ¬m = 1;  h✝ : ¬m = 2
  --> ⊢ AA pt (tau 1) (tau (2 + o)) (fun t v => ↑o * ((Fl c 1 4 l t 1 + Fl (n2 c) 1 4 l t 1) / 2)) (∑ i ∈ range 3, MA * ∑ k ∈ range K, |Mx i l k| * MG k + 6 * (MA * MB l))
  · refine ((AA.const _).mul (((f c 1 hc one_lt_two 4 (by omega)).at_v 1 (by simp)).add ((f _ 1 (n_lt C c).2 one_lt_two 4 (by omega)).at_v 1 (by simp))).half).mono ?_
    --> ⊢ |↑o| * ((MA * MB l + MA * MB l + (MA * MB l + MA * MB l)) / 2) ≤ … + 6 * (MA * MB l)
    rcases (geo C c ho).ho with e | e <;> simp only [e, abs_zero, abs_one] <;> linarith
omit hc
lemma quad {f : F2} {M : ℝ} (h : AA pt (tau 1) (tau (2 + o)) f M) (cf : Continuous fun q : ℝ × ℝ => f q.1 q.2) (y : ℕ → ℕ → ℝ)
    (e : ∀ a < nodes 1, ∀ b < nodes (2 + o), y a b = f (node 1 a ^ pt) (node (2 + o) b)) :
    |I2 f - ∑ a ∈ range (nodes 1), wt 1 a * ∑ b ∈ range (nodes (2 + o)), wt (2 + o) b * y a b| ≤ eps2 o * M := by
  have S := rules C F (x := 2 + o) (by omega)
  --> S : Rule (pw (2 + o)) (tau (2 + o)) (eps (2 + o)) (nodes (2 + o)) (node (2 + o)) (wt (2 + o))
  rw [show pw (2 + o) = 1 by interval_cases o <;> rfl] at S
  --> S : Rule 1 (tau (2 + o)) (eps (2 + o)) (nodes (2 + o)) (node (2 + o)) (wt (2 + o))
  rw [sum_congr rfl fun a p => by rw [sum_congr rfl fun b q => by rw [e a (mem_range.1 p) b (mem_range.1 q)]]]
  --> ⊢ |I2 f - ∑ a ∈ range (nodes 1), wt 1 a * ∑ b ∈ range (nodes (2 + o)), wt (2 + o) b * f (node 1 a ^ pt) (node (2 + o) b)| ≤ eps2 o * M
  exact rule2 (p := pt) (rules C F (x := 1) (by omega)) S cf h
lemma cot_eq (c a b i : ℕ) : cot c o a b i = co (kc c) o i (node 1 a ^ pt) (node (2 + o) b) := by
  have g := geo C c ho; have t := pow_mem (node_mem 1 a) pt; have v := node_mem (2 + o) b
  --> g : Geo (kc c) ↑o;  t : node 1 a ^ pt ∈ II;  v : node (2 + o) b ∈ II
  simp only [cot, cof, co, lW, cW, nW, A22, A23, A33, A2, A3, mW, iH, ci_eq (g.H t v).1, ci_eq (g.C t v).1, ci_eq (g.J t).1, one_div]; rfl
variable {a b : ℕ} (ha : a < nodes 1) (hb : b < nodes (2 + o))
include ha hb
lemma fld_eq (c d k : ℕ) {e : ℕ} (he : e < 3) : fld c o d e a b k = GG c o d e k (node 1 a ^ pt) (node (2 + o) b) := by
  simp only [fld, st, GG, bas_t C F ha, bas_v C F ho hb he]
lemma gt_eq (c k : ℕ) : gt c o a b k = GG c o 0 0 k (node 1 a ^ pt) (node (2 + o) b) := by rw [gt, if_pos hb, fld_eq C F ho ha hb _ _ _ (by omega)]
lemma flux_eq (c i k : ℕ) : flux c o i a b k = Fl c o i k (node 1 a ^ pt) (node (2 + o) b) := by
  simp only [flux, Fl, cot_eq C F ho, fld_eq C F ho ha hb, Nat.reduceLT]
lemma item_eq (c m k : ℕ) : gi c o m a b k = Gm c o m k (node 1 a ^ pt) (node (2 + o) b) ∧ zi c o m a b k = ZZ c o m k (node 1 a ^ pt) (node (2 + o) b) := by
  have t1 := F.ends 1 (by omega)
  --> t1 : 1 < nodes 1
  have v1 : ∀ o < 2, 1 < nodes (2 + o) := fun o _ => F.ends _ (by omega)
  have v0 := fun o h => one_pos.trans (v1 o h)
  --> v0 : ∀ o < 2, 0 < nodes (2 + o)
  refine ⟨by simp only [gi, Gm, face, gt_eq C F ho ha hb, gt_eq C F ho t1 hb, gt_eq C F ho ha (v0 o ho), gt_eq C F ho ha (v1 o ho), node_ends, one_pow], ?_⟩
  --> ⊢ zi c o m a b k = ZZ c o m k (node 1 a ^ pt) (node (2 + o) b)
  unfold zi ZZ; split_ifs
  --> h✝ : m = 0
  --> ⊢ zt c o a b k = ∑ i ∈ range 3, co (kc c) (↑o) i (node 1 a ^ pt) (node (2 + o) b) * ∑ k_1 ∈ range K, Mx i k k_1 * GG c o 0 0 k_1 (node 1 a ^ pt) (node (2 + o) b) - Lp c o k (node 1 a ^ pt) (node (2 + o) b)
  · simp only [zt, if_pos hb, gt, Lp, ← fld_eq C F ho ha hb, Nat.reduceLT, ← cot_eq C F ho, sub_right_inj]
    --> ⊢ cot c o a b 3 * fld c o 2 0 a b k + ∑ j ∈ range (nj c o k), (st c o 1 a k j * beta1 c o a b j + st c o 0 a k j * beta0 c o a b j) = cot c o a b 3 * fld c o 2 0 a b k + 2 * cot c o a b 4 * fld c o 1 1 a b k + cot c o a b 5 * fld c o 0 2 a b k + cot c o a b 6 * fld c o 1 0 a b k + cot c o a b 7 * fld c o 0 1 a b k
    simp only [fld, beta0, beta1, mul_sum, ← sum_add_distrib]; exact sum_congr rfl fun j _ => by ring
  --> h✝¹ : ¬m = 0;  h✝ : m = 1
  --> ⊢ jumpT c o b k = (Fl c o 3 k 1 (node (2 + o) b) + Fl (n1 c) o 3 k 1 (node (2 + o) b)) / 2
  · simp only [jumpT, flux_eq C F ho t1 hb, node_ends, one_pow]
  --> h✝² : ¬m = 0;  h✝¹ : ¬m = 1;  h✝ : m = 2
  --> ⊢ jump0 c a k = -(Fl c 0 4 k (node 1 a ^ pt) 0 + Fl c 1 4 k (node 1 a ^ pt) 0) / 2
  · simp only [jump0, flux_eq C F two_pos ha (v0 0 two_pos), flux_eq C F one_lt_two ha (v0 1 one_lt_two), node_ends]
  --> h✝² : ¬m = 0;  h✝¹ : ¬m = 1;  h✝ : ¬m = 2
  --> ⊢ ↑o * jump1 c a k = ↑o * ((Fl c 1 4 k (node 1 a ^ pt) 1 + Fl (n2 c) 1 4 k (node 1 a ^ pt) 1) / 2)
  · simp only [jump1, flux_eq C F one_lt_two ha (v1 1 one_lt_two), node_ends]
end

lemma matching : Match fun P => Uf P 0 0 0 := by
  have eV : ∀ c < nc, ∀ o < 2, ∀ b < 2, ∀ k < K, ∀ t, GG c o 0 0 k t (node (2 + o) b) = ∑ i ∈ range RR, edgeV c o b k i * ft 0 i t := fun c hc o ho b hb k hk t => by
    --> c : ℕ;  hc : c < nc;  o : ℕ;  ho : o < 2;  b : ℕ;  hb : b < 2;  k : ℕ;  hk : k < K;  t : ℝ
    --> ⊢ GG c o 0 0 k t (node (2 + o) b) = ∑ i ∈ range RR, edgeV c o b k i * ft 0 i t
    have := F.ends (2 + o) (by omega)
    --> this : 1 < nodes (2 + o)
    simp only [GG, edgeV, sum_mul, bas_v C F ho (a := b) (by omega) three_pos]; rw [sum_comm (s := range RR)]
    --> ⊢ ∑ x ∈ range (nj c o k), ∑ i ∈ range (ni c o k x), core c o k x i * ft 0 i t * fv o 0 x (node (2 + o) b) = ∑ y ∈ range (nj c o k), ∑ x ∈ range RR, (if x < ni c o k y then core c o k y x * fv o 0 y (node (2 + o) b) else 0) * ft 0 x t
    refine sum_congr rfl fun j h => (sum_pad ((F.sizes c hc o ho k hk).2 j (mem_range.1 h)) _).trans (sum_congr rfl fun i _ => by split_ifs <;> ring)
  have eT : ∀ c < nc, ∀ o < 2, ∀ k < K, ∀ v, GG c o 0 0 k 1 v = ∑ j ∈ range RR, edgeT c o k j * fv o 0 j v := fun c hc o ho k hk v => by
    --> c : ℕ;  hc : c < nc;  o : ℕ;  ho : o < 2;  k : ℕ;  hk : k < K;  v : ℝ
    --> ⊢ GG c o 0 0 k 1 v = ∑ j ∈ range RR, edgeT c o k j * fv o 0 j v
    rw [GG, sum_pad (F.sizes c hc o ho k hk).1]; /-> ⊢ (∑ i ∈ range RR, if i < nj c o k then (∑ i_1 ∈ range (ni c o k i), core c o k i i_1 * ft 0 i_1 1) * fv o 0 i v else 0) = … -/ simp only [edgeT, bas_t C F (F.ends 1 (by omega)), node_ends, one_pow, ite_mul, zero_mul]
  have l : ∀ s, cls s < nc := fun s => cl_lt C (Fin.is_lt _)
  refine ⟨fun s o z v => ?_, fun s z t => ?_, fun s z t => ?_⟩ <;> unfold Uf UU <;> refine sum_congr rfl fun k hk => congrArg (· * fz 0 k z) ?_ <;> rw [mem_range] at hk <;>
    simp only [cls_n, Fin.val_zero, Fin.val_one]
  --> s : S3;  o : Fin 2;  z v : ℝ;  k : ℕ;  hk : k < K
  --> ⊢ GG (n1 (cls s)) (↑o) 0 0 k 1 v = GG (cls s) (↑o) 0 0 k 1 v
  · rw [eT _ (n_lt C _).1 o o.2 k hk, eT _ (l s) o o.2 k hk]
    --> ⊢ ∑ j ∈ range RR, edgeT (n1 (cls s)) (↑o) k j * fv (↑o) 0 j v = ∑ j ∈ range RR, edgeT (cls s) (↑o) k j * fv (↑o) 0 j v
    exact sum_congr rfl fun j h => by rcases F.joinT _ (l s) o o.2 k hk j (mem_range.1 h) with e | e <;> rw [e]
  --> s : S3;  z t : ℝ;  k : ℕ;  hk : k < K  ⊢ GG (cls s) 1 0 0 k t 0 = GG (cls s) 0 0 0 k t 0
  · have a := eV _ (l s) 1 one_lt_two 0 two_pos k hk t; have b := eV _ (l s) 0 two_pos 0 two_pos k hk t
    --> a : GG (cls s) 1 0 0 k t (node (2 + 1) 0) = ∑ i ∈ range RR, edgeV (cls s) 1 0 k i * ft 0 i t
    --> b : GG (cls s) 0 0 0 k t (node (2 + 0) 0) = ∑ i ∈ range RR, edgeV (cls s) 0 0 k i * ft 0 i t
    simp only [node_ends] at a b; rw [a, b]
    --> a : GG (cls s) 1 0 0 k t 0 = ∑ i ∈ range RR, edgeV (cls s) 1 0 k i * ft 0 i t
    --> b : GG (cls s) 0 0 0 k t 0 = ∑ i ∈ range RR, edgeV (cls s) 0 0 k i * ft 0 i t
    --> ⊢ ∑ i ∈ range RR, edgeV (cls s) 1 0 k i * ft 0 i t = ∑ i ∈ range RR, edgeV (cls s) 0 0 k i * ft 0 i t
    exact sum_congr rfl fun j h => by rw [(F.joinV _ (l s) k hk j (mem_range.1 h)).1]
  --> s : S3;  z t : ℝ;  k : ℕ;  hk : k < K  ⊢ GG (n2 (cls s)) 1 0 0 k t 1 = GG (cls s) 1 0 0 k t 1
  · have a := fun c h => eV c h 1 one_lt_two 1 one_lt_two k hk t
    --> a : ∀ c < nc, GG c 1 0 0 k t (node (2 + 1) 1) = ∑ i ∈ range RR, edgeV c 1 1 k i * ft 0 i t
    simp only [node_ends] at a; rw [a _ (n_lt C _).2, a _ (l s)]
    --> a : ∀ c < nc, GG c 1 0 0 k t 1 = ∑ i ∈ range RR, edgeV c 1 1 k i * ft 0 i t
    --> ⊢ ∑ i ∈ range RR, edgeV (n2 (cls s)) 1 1 k i * ft 0 i t = ∑ i ∈ range RR, edgeV (cls s) 1 1 k i * ft 0 i t
    exact sum_congr rfl fun j h => by rcases (F.joinV _ (l s) k hk j (mem_range.1 h)).2 with e | e <;> rw [e]

lemma Res_eq (P : Pt) (m : ℕ) (z t v : ℝ) : Res (par C) (ev (par C) sig kap upper) Uf P m z t v = ∑ k ∈ range K, ZZ (cls P.1) P.2 m k t v * fz 0 k z +
    ∑ k ∈ range K, Gm (cls P.1) P.2 m k t v * ∑ i ∈ range 3, (if m = 0 then co (kc (cls P.1)) (P.2 : ℕ) i t v else 0) * Rr i k z := by
  have D : DD (kc (cls P.1)) = kp ^ 2 + 2 * kp * kt := by
    rw [← pm_k C]; /-> ⊢ DD ((pm P.1) (par C).k) = kp ^ 2 + 2 * kp * kt -/ rcases perm_cases P.1 with e | e | e | e | e | e <;> simp only [DD, pm_apply, par, e, Matrix.cons_val] <;> ring
  simp only [Res, ZZ, Gm, face, pm_k, Uf, cls_n, oo, Fin.val_zero, Fin.val_one]
  generalize cls P.1 = c at *; generalize (P.2 : ℕ) = o
  --> c : ℕ;  D : DD (kc c) = kp ^ 2 + 2 * kp * kt;  o : ℕ  ⊢ (long)
  split_ifs
  --> h✝ : m = 0
  --> ⊢ res (kc c) (↑o) (ev (par C) sig kap upper) (UU c o) z t v = ∑ x ∈ range K, (∑ i ∈ range 3, co (kc c) (↑o) i t v * ∑ k ∈ range K, Mx i x k * GG c o 0 0 k t v - Lp c o x t v) * fz 0 x z + ∑ x ∈ range K, GG c o 0 0 x t v * ∑ x_1 ∈ range 3, co (kc c) (↑o) x_1 t v * Rr x_1 x z
  · have s : ∑ l ∈ range K, (∑ i ∈ range 3, co (kc c) o i t v * ∑ k ∈ range K, Mx i l k * GG c o 0 0 k t v) * fz 0 l z =
        ∑ k ∈ range K, GG c o 0 0 k t v * ∑ i ∈ range 3, co (kc c) o i t v * ∑ l ∈ range K, Mx i l k * fz 0 l z := by
      simp only [sum3, mul_sum, ← sum_add_distrib, sum_mul]; rw [sum_comm]
      --> ⊢ ∑ y ∈ range K, ∑ x ∈ range K, (co (kc c) (↑o) 0 t v * (Mx 0 x y * GG c o 0 0 y t v) + co (kc c) (↑o) 1 t v * (Mx 1 x y * GG c o 0 0 y t v) + co (kc c) (↑o) 2 t v * (Mx 2 x y * GG c o 0 0 y t v)) * fz 0 x z = ∑ x ∈ range K, ∑ i ∈ range K, GG c o 0 0 x t v * (co (kc c) (↑o) 0 t v * (Mx 0 i x * fz 0 i z) + co (kc c) (↑o) 1 t v * (Mx 1 i x * fz 0 i z) + co (kc c) (↑o) 2 t v * (Mx 2 i x * fz 0 i z))
      exact sum_congr rfl fun _ _ => sum_congr rfl fun _ _ => by ring
    simp only [sub_mul, sum_sub_distrib, s]
    --> ⊢ … = ∑ k ∈ range K, GG c o 0 0 k t v * ∑ i ∈ range 3, co (kc c) (↑o) i t v * ∑ l ∈ range K, Mx i l k * fz 0 l z - ∑ x ∈ range K, Lp c o x t v * fz 0 x z + …
    simp only [res, lap, UU, mul_sum (range K) (fun k => GG c o _ _ k t v * _), ← sum_add_distrib]
    rw [mul_sum]; simp only [← sum_sub_distrib, ← sum_add_distrib]
    refine sum_congr rfl fun k _ => ?_
    --> k : ℕ;  x✝ : k ∈ range K  ⊢ (long)
    simp only [sum3, Rr, radop, Lp, co, Nat.reduceEqDiff, reduceIte, pot, ev, par, Matrix.cons_val, D]; ring
  --> h✝¹ : ¬m = 0;  h✝ : m = 1
  --> ⊢ (fX (kc c) (↑o) (UU c o) z 1 v + fX (kc (n1 c)) (↑o) (UU (n1 c) o) z 1 v) / 2 = ∑ x ∈ range K, (Fl c o 3 x 1 v + Fl (n1 c) o 3 x 1 v) / 2 * fz 0 x z + ∑ x ∈ range K, GG c o 0 0 x 1 v * ∑ x_1 ∈ range 3, 0 * Rr x_1 x z
  all_goals
    simp only [zero_mul, sum_const_zero, mul_zero, add_zero]
    simp only [fX, fY, UU, mul_sum, ← sum_add_distrib, sum_div, ← sum_neg_distrib]
    refine sum_congr rfl fun k _ => ?_
    simp only [Fl, co, Nat.reduceAdd, Nat.reduceEqDiff, reduceIte, Nat.cast_zero, Nat.cast_one]; ring

lemma items (P : Pt) (m : ℕ) : IB (fun z t v => Res (par C) (ev (par C) sig kap upper) Uf P m z t v ^ 2) ≤ 1.4 * er (cls P.1) P.2 m ∧
    |IB (fun z t v => face (oo P) m (Uf P 0 0 0 z) t v * Res (par C) (ev (par C) sig kap upper) Uf P m z t v) - en (cls P.1) P.2 m| ≤ doubt (cls P.1) P.2 m ∧
    (m = 0 → mass (cls P.1) P.2 ≤ IB fun z t v => nW (pm P.1 (par C).k) (oo P) t v * (z * Uf P 0 0 0 z t v) ^ 2) := by
  have hc : cls P.1 < nc := cl_lt C (Fin.is_lt _)
  have ho := P.2.is_lt
  --> ho : ↑P.2 < 2
  have cg := Gm_cont (cls P.1) P.2 m; have cz := ZZ_cont (cls P.1) P.2 m
  --> cg : ∀ (l : ℕ), Continuous fun q => Gm (cls P.1) (↑P.2) m l q.1 q.2
  --> cz : ∀ (l : ℕ), Continuous fun q => ZZ (cls P.1) (↑P.2) m l q.1 q.2
  have G := fun k (h : k < K) => Gm_aa C F hc ho h m; have Z := fun k (h : k < K) => ZZ_aa C F hc ho h m
  --> G : ∀ k < K, AA pt (tau 1) (tau (2 + ↑P.2)) (Gm (cls P.1) (↑P.2) m k) (MG k)
  --> Z : ∀ k < K, AA pt (tau 1) (tau (2 + ↑P.2)) (ZZ (cls P.1) (↑P.2) m k) (MZ k)
  have q1 := quad C F ho (AA.sum fun k h => ((Z k h).pow 2).add (((AA.const (mk k)).mul (G k h)).pow 2)) (by fun_prop)
    (fun a b => ∑ k ∈ range K, (zi (cls P.1) P.2 m a b k ^ 2 + (mk k * gi (cls P.1) P.2 m a b k) ^ 2)) fun a x b y => by simp only [item_eq C F ho x y]
  --> q1 : |(I2 fun t v => ∑ i ∈ range K, (ZZ (cls P.1) (↑P.2) m i t v ^ 2 + (Numerics.mk i * Gm (cls P.1) (↑P.2) m i t v) ^ 2)) - ∑ a ∈ range (nodes 1), wt 1 a * ∑ b ∈ range (nodes (2 + ↑P.2)), wt (2 + ↑P.2) b * ∑ k ∈ range K, (zi (cls P.1) (↑P.2) m a b k ^ 2 + (Numerics.mk k * gi (cls P.1) (↑P.2) m a b k) ^ 2)| ≤ eps2 ↑P.2 * ∑ i ∈ range K, (MZ i ^ 2 + (|Numerics.mk i| * MG i) ^ 2)
  have q2 := quad C F ho (AA.sum fun k h => (G k h).mul (Z k h)) (by fun_prop)
    (fun a b => ∑ k ∈ range K, gi (cls P.1) P.2 m a b k * zi (cls P.1) P.2 m a b k) fun a x b y => by simp only [item_eq C F ho x y]
  --> q2 : |(I2 fun t v => ∑ i ∈ range K, Gm (cls P.1) (↑P.2) m i t v * ZZ (cls P.1) (↑P.2) m i t v) - ∑ a ∈ range (nodes 1), wt 1 a * ∑ b ∈ range (nodes (2 + ↑P.2)), wt (2 + ↑P.2) b * ∑ k ∈ range K, gi (cls P.1) (↑P.2) m a b k * zi (cls P.1) (↑P.2) m a b k| ≤ eps2 ↑P.2 * ∑ i ∈ range K, MG i * MZ i
  obtain ⟨a, b, c⟩ := (rad C F).item (A := fun z => face (oo P) m (Uf P 0 0 0 z)) (e := er (cls P.1) P.2 m) (face_cont _ m ((trial _ _).c 0 0 0))
    (Res_cont (U := Uf) (par C) (ev (par C) sig kap upper) (fun _ => trial _ _) P m) cg cz
    (fun z t v => by unfold Gm face Uf UU oo; split_ifs <;> simp only [mul_sum, mul_assoc]) (Res_eq C F P m)
    (fun t x v y => by split_ifs; exacts [co_le (geo C _ ho) x y, by simp]) (sub_le_iff_le_add'.1 (abs_le.1 q1).2)
  --> a : (IB fun z t v => Res (par C) (ev (par C) sig kap upper) Uf P m z t v ^ 2) ≤ 1.4 * er (cls P.1) (↑P.2) m
  --> b : |(IB fun z t v => face (oo P) m (Uf P 0 0 0 z) t v * Res (par C) (ev (par C) sig kap upper) Uf P m z t v) - I2 fun t v => ∑ k ∈ range K, Gm (cls P.1) (↑P.2) m k t v * ZZ (cls P.1) (↑P.2) m k t v| ≤ er (cls P.1) (↑P.2) m
  --> c : ∀ (k : V3) (o : ℝ), Geo k o → nu * ((0.9 * I2 fun t v => co k o 2 t v * Gm (cls P.1) (↑P.2) m 0 t v ^ 2) - er (cls P.1) (↑P.2) m) ≤ IB fun z t v => nW k o t v * (z * face (oo P) m (Uf P 0 0 0 z) t v) ^ 2
  refine ⟨a, (abs_sub_le ..).trans (add_le_add b q2), ?_⟩
  --> ⊢ m = 0 → mass (cls P.1) ↑P.2 ≤ IB fun z t v => nW ((pm P.1) (par C).k) (oo P) t v * (z * Uf P 0 0 0 z t v) ^ 2
  rintro rfl
  --> cg : ∀ (l : ℕ), Continuous fun q => Gm (cls P.1) (↑P.2) 0 l q.1 q.2
  --> cz : ∀ (l : ℕ), Continuous fun q => ZZ (cls P.1) (↑P.2) 0 l q.1 q.2
  --> G : ∀ k < K, AA pt (tau 1) (tau (2 + ↑P.2)) (Gm (cls P.1) (↑P.2) 0 k) (MG k)
  --> Z : ∀ k < K, AA pt (tau 1) (tau (2 + ↑P.2)) (ZZ (cls P.1) (↑P.2) 0 k) (MZ k)
  --> q1 : |(I2 fun t v => ∑ i ∈ range K, (ZZ (cls P.1) (↑P.2) 0 i t v ^ 2 + (Numerics.mk i * Gm (cls P.1) (↑P.2) 0 i t v) ^ 2)) - ∑ a ∈ range (nodes 1), wt 1 a * ∑ b ∈ range (nodes (2 + ↑P.2)), wt (2 + ↑P.2) b * ∑ k ∈ range K, (zi (cls P.1) (↑P.2) 0 a b k ^ 2 + (Numerics.mk k * gi (cls P.1) (↑P.2) 0 a b k) ^ 2)| ≤ …
  --> q2 : |(I2 fun t v => ∑ i ∈ range K, Gm (cls P.1) (↑P.2) 0 i t v * ZZ (cls P.1) (↑P.2) 0 i t v) - ∑ a ∈ range (nodes 1), wt 1 a * ∑ b ∈ range (nodes (2 + ↑P.2)), wt (2 + ↑P.2) b * ∑ k ∈ range K, gi (cls P.1) (↑P.2) 0 a b k * zi (cls P.1) (↑P.2) 0 a b k| ≤ …
  --> a : (IB fun z t v => Res (par C) (ev (par C) sig kap upper) Uf P 0 z t v ^ 2) ≤ 1.4 * er (cls P.1) (↑P.2) 0
  --> b : |(IB fun z t v => face (oo P) 0 (Uf P 0 0 0 z) t v * Res (par C) (ev (par C) sig kap upper) Uf P 0 z t v) - I2 fun t v => ∑ k ∈ range K, Gm (cls P.1) (↑P.2) 0 k t v * ZZ (cls P.1) (↑P.2) 0 k t v| ≤ er (cls P.1) (↑P.2) 0
  --> c : ∀ (k : V3) (o : ℝ), Geo k o → nu * ((0.9 * I2 fun t v => co k o 2 t v * Gm (cls P.1) (↑P.2) 0 0 t v ^ 2) - er (cls P.1) (↑P.2) 0) ≤ IB fun z t v => nW k o t v * (z * face (oo P) 0 (Uf P 0 0 0 z) t v) ^ 2
  have q3 := quad C F ho ((co_aa C F hc ho (i := 2) (by omega)).mul ((G 0 F.signs.1).pow 2)) (by fun_prop)
    (fun a b => cot (cls P.1) P.2 a b 2 * gt (cls P.1) P.2 a b 0 ^ 2) fun a x b y => by simp only [cot_eq C F ho, gt_eq C F ho x y, Gm, face, if_true]
  --> q3 : |(I2 fun t v => co (kc (cls P.1)) (↑↑P.2) 2 t v * Gm (cls P.1) (↑P.2) 0 0 t v ^ 2) - ∑ a ∈ range (nodes 1), wt 1 a * ∑ b ∈ range (nodes (2 + ↑P.2)), wt (2 + ↑P.2) b * (cot (cls P.1) (↑P.2) a b 2 * gt (cls P.1) (↑P.2) a b 0 ^ 2)| ≤ eps2 ↑P.2 * (MA * MG 0 ^ 2)
  rw [pm_k]; refine le_trans (mul_le_mul_of_nonneg_left ?_ F.signs.2.1) (c _ _ (geo C (cls P.1) ho))
  --> ⊢ 0.9 * (∑ a ∈ range (nodes 1), wt 1 a * ∑ b ∈ range (nodes (2 + ↑P.2)), wt (2 + ↑P.2) b * (cot (cls P.1) (↑P.2) a b 2 * gt (cls P.1) (↑P.2) a b 0 ^ 2) - eps2 ↑P.2 * (MA * MG 0 ^ 2)) - er (cls P.1) (↑P.2) 0 ≤ (0.9 * I2 fun t v => co (kc (cls P.1)) (oo P) 2 t v * Gm (cls P.1) (↑P.2) 0 0 t v ^ 2) - er (cls P.1) (↑P.2) 0
  unfold oo; /-> ⊢ … ≤ (0.9 * I2 fun t v => co (kc (cls P.1)) (↑↑P.2) 2 t v * Gm (cls P.1) (↑P.2) 0 0 t v ^ 2) - er (cls P.1) (↑P.2) 0 -/ linarith [(abs_le.1 q3).1]

theorem enclosure : (∀ f, Sm f → 0 ≤ QQ ![kt, kp, kp] (fun G => Vr sig kap G - lower) f f) ∧
    ¬ ∀ f, Sm f → 0 ≤ QQ ![kt, kp, kp] (fun G => Vr sig kap G - upper) f f := by
  obtain ⟨a, b, c, d, e⟩ := F.order
  --> a : upper < rho;  b : 0 ≤ stiff;  c : 2 * upper + 12 * kap ^ 2 / km ≤ stiff * (rho - upper)
  --> d : 0 ≤ upper - lower;  e : 100 * (upper - lower) ≤ rho - upper
  have I := items C F
  --> I : ∀ (P : Pt) (m : ℕ), (IB fun z t v => Res (par C) (ev (par C) sig kap upper) Uf P m z t v ^ 2) ≤ 1.4 * er (cls P.1) (↑P.2) m ∧ |(IB fun z t v => face (oo P) m (Uf P 0 0 0 z) t v * Res (par C) (ev (par C) sig kap upper) Uf P m z t v) - en (cls P.1) (↑P.2) m| ≤ doubt (cls P.1) (↑P.2) m ∧ (m = 0 → mass (cls P.1) ↑P.2 ≤ IB fun z t v => nW ((pm P.1) (par C).k) (oo P) t v * (z * Uf P 0 0 0 z t v) ^ 2)
  have x := (abs_sum_le_sum_abs _ univ).trans (sum_le_sum fun P _ => (abs_sum_le_sum_abs _ (range 4)).trans (sum_le_sum fun m _ => (I P m).2.1))
  --> x : |∑ i, ∑ i_1 ∈ range 4, ((IB fun z t v => face (oo i) i_1 (Uf i 0 0 0 z) t v * Res (par C) (ev (par C) sig kap upper) Uf i i_1 z t v) - en (cls i.1) (↑i.2) i_1)| ≤ ∑ i, ∑ i_1 ∈ range 4, doubt (cls i.1) (↑i.2) i_1
  simp only [sum_sub_distrib] at x
  --> x : |(∑ x, ∑ x_1 ∈ range 4, IB fun z t v => face (oo x) x_1 (Uf x 0 0 0 z) t v * Res (par C) (ev (par C) sig kap upper) Uf x x_1 z t v) - ∑ x, ∑ x_1 ∈ range 4, en (cls x.1) (↑x.2) x_1| ≤ …
  rw [sum_cls fun c o => ∑ m ∈ range 4, en c o m, sum_cls fun c o => ∑ m ∈ range 4, doubt c o m, ← totalE, ← totalD, abs_le] at x
  --> x : -totalD ≤ … - totalE ∧ (∑ x, ∑ x_1 ∈ range 4, IB fun z t v => face (oo x) x_1 (Uf x 0 0 0 z) t v * Res (par C) (ev (par C) sig kap upper) Uf x x_1 z t v) - totalE ≤ totalD
  rw [← sub_sub_cancel upper lower]
  --> ⊢ (∀ (f : V3 → ℝ), Sm f → 0 ≤ QQ ![kt, kp, kp] (fun G => Vr sig kap G - (upper - (upper - lower))) f f) ∧ …
  exact temple (U := Uf) (err := totalR) (a1 := totalD - totalE) (N := totalN) (par C) C.sig0 (gapCert F C.sig0).second (fun _ => trial _ _) (matching C F) a b c d e
    ⟨by linarith [x.1], by linarith [x.2, F.below]⟩
    ((sum_le_sum fun P _ => sum_le_sum fun m _ => mul_le_mul_of_nonneg_left (I P m).1 (by unfold fw; positivity)).trans
      (sum_cls fun c o => ∑ m ∈ range 4, fw m * (1.4 * er c o m)).le)
    ((sum_cls mass).ge.trans (sum_le_sum fun P _ => (I P 0).2.2 rfl)) F.temple
end
end Y
end

open Numerics in
lemma Y.consts : Y.Consts := by constructor <;> norm_num [pz, pt, nc, kp, kt, Rm, km, Hm, sig]
open Numerics in
lemma Y.reduced (E : ℝ) : Claim E ↔ ∀ f, Y.Sm f → 0 ≤ Y.QQ ![kt, kp, kp] (fun G => Y.Vr sig kap G - E / unit) f f := by
  rw [← Y.claim_iff (u := unit), mul_div_cancel₀] <;> norm_num [unit, kp, kt, sig, kap, pairMass, thirdMass, tension, coulomb]

theorem main : Facts → Claim (1.5915288453193138314435656187427606002237130820746307392435971919511156083279517872818888286595689487599575614220268846739979264857486366837454220373698084247006592857419901796947) ∧ ¬Claim (1.5915288453193138314435656187427606002237130820746307392435971919511156083279517872818888286595689487599575614220268846739979264857486366837454220373698084247006592857424685892251) := fun F => by
  rw [Y.reduced, Y.reduced]
  exact Y.enclosure Y.consts F
```
